# BeP⁺: spin 0: bounds proved in Lean

## Problem

I want rigorous lower and upper bounds on the lowest energy, in hartree, of BeP⁺ with its nuclei 3.857 bohr apart, among states with total spin 0. The Hamiltonian is the nonrelativistic Coulomb one, with fixed point nuclei, and the energy includes their repulsion. The Lean file below gives their positions in bohr.

## Result

The exact value is between -362.461 and -354.958. The bounds differ by 2.1% of the size of the lower one.

## The claim in Lean 4

```lean
import Mathlib

open MeasureTheory

abbrev Space := EuclideanSpace ℝ (Fin 3)

/-- `N` quantum particles: their masses, their potential energy, and a condition on their wave function. -/
structure Particles (N : ℕ) where
  mass : Fin N → ℝ
  potential : (Fin N → Space) → ℝ
  Allowed : ((Fin N → Space) → ℝ) → Prop

def Particles.IsState {N : ℕ} (S : Particles N) (ψ : (Fin N → Space) → ℝ) : Prop :=
  ContDiff ℝ (⊤ : ℕ∞) ψ ∧ HasCompactSupport ψ ∧ S.Allowed ψ ∧ ∫ x, ψ x ^ 2 = 1

noncomputable def kinetic {N : ℕ} (mass : Fin N → ℝ) (ψ : (Fin N → Space) → ℝ)
    (x : Fin N → Space) : ℝ :=
  ∑ i, ∑ k, fderiv ℝ ψ x (Pi.single i (EuclideanSpace.single k 1)) ^ 2 / (2 * mass i)

noncomputable def Particles.energy {N : ℕ} (S : Particles N) (ψ : (Fin N → Space) → ℝ) : ℝ :=
  ∫ x, (kinetic S.mass ψ x + S.potential x * ψ x ^ 2)

noncomputable def Particles.groundEnergy {N : ℕ} (S : Particles N) : ℝ :=
  sInf (S.energy '' {ψ | S.IsState ψ})

/-- The Pauli principle for electrons, of which the first `up` have spin up and the rest spin down. -/
def Pauli {N : ℕ} (up : ℕ) (ψ : (Fin N → Space) → ℝ) : Prop :=
  ∀ i j : Fin N, i ≠ j → (i.val < up ↔ j.val < up) → ∀ x, ψ (x ∘ Equiv.swap i j) = -ψ x

/-- The Coulomb energy of electrons at `x`, among nuclei given as (charge, position). -/
noncomputable def coulomb {N : ℕ} (nuclei : List (ℝ × Space)) (x : Fin N → Space) : ℝ :=
  ∑ i, ((∑ j ∈ Finset.Iio i, 1 / ‖x i - x j‖) - (nuclei.map fun n => n.1 / ‖x i - n.2‖).sum)

/-- The Coulomb repulsion of the nuclei, with each pair counted once. -/
noncomputable def nuclearRepulsion : List (ℝ × Space) → ℝ
  | [] => 0
  | n :: rest => (rest.map fun m => n.1 * m.1 / ‖n.2 - m.2‖).sum + nuclearRepulsion rest

/-- `N` electrons, `up` of them with spin up, among fixed nuclei. -/
noncomputable def molecule (N up : ℕ) (nuclei : List (ℝ × Space)) : Particles N where
  mass _ := 1
  potential x := coulomb nuclei x + nuclearRepulsion nuclei
  Allowed := Pauli up

/-- The same particles, with a further condition on their wave function. -/
def Particles.restrict {N : ℕ} (S : Particles N) (P : ((Fin N → Space) → ℝ) → Prop) : Particles N :=
  { S with Allowed := fun ψ => S.Allowed ψ ∧ P ψ }

/-- The same particles, with `V` added to their potential energy. -/
def Particles.perturb {N : ℕ} (S : Particles N) (V : (Fin N → Space) → ℝ) : Particles N :=
  { S with potential := fun x => S.potential x + V x }

/-- The energy levels, by the min-max principle. They are counted from 0, with multiplicity. -/
noncomputable def Particles.level {N : ℕ} (S : Particles N) (k : ℕ) : ℝ :=
  sInf {E | ∃ ψ : Fin (k + 1) → (Fin N → Space) → ℝ, ∀ c : Fin (k + 1) → ℝ, ∑ a, c a ^ 2 = 1 →
    S.IsState (∑ a, c a • ψ a) ∧ S.energy (∑ a, c a • ψ a) ≤ E}

noncomputable def mean {N : ℕ} (f ψ : (Fin N → Space) → ℝ) : ℝ :=
  ∫ x, f x * ψ x ^ 2

/-- The value of `A` in the ground state, or its least value if there are several: the lower limit of
`A ψ` as the energy of `ψ` tends to the lowest. -/
noncomputable def Particles.groundValue {N : ℕ} (S : Particles N) (A : ((Fin N → Space) → ℝ) → ℝ) : ℝ :=
  sSup {a | ∃ ε > 0, ∀ ψ, S.IsState ψ → S.energy ψ ≤ S.groundEnergy + ε → a ≤ A ψ}

/-- Fock's condition that the spin can't be raised. With `Pauli up`, it makes the total spin exactly `up - N / 2`. -/
def PureSpin {N : ℕ} (up : ℕ) (ψ : (Fin N → Space) → ℝ) : Prop :=
  ∀ j : Fin N, up ≤ j.val → ∀ x, ψ x = ∑ i : Fin N with i.val < up, ψ (x ∘ Equiv.swap i j)

noncomputable def nuclei : List (ℝ × Space) :=
  [(15, !₂[0, 0, -0.812]), (4, !₂[0, 0, 3.045])]

noncomputable def states : Particles 18 :=
  (molecule 18 9 nuclei).restrict fun ψ =>
    PureSpin 9 ψ

noncomputable def quantity : ℝ :=
  states.groundEnergy

def Claim (bound : ℝ) : Prop :=
  bound ≤ quantity
```

## Numerical facts

These assertions were checked in ball arithmetic. The proof assumes them, as the proposition `Facts` about exact real numbers, with their definitions in the namespace `Numerics`. A body of `...` stands for an array in the certificate.

```python
# Left out here: 6 repetitive lines, which define dg, hn, hs.

@table(64,10)
def hcode(a: Nat, t: Nat) -> Nat: return ((((((5120512 if a < 1 else 5120513) if a < 2 else (5120576 if a < 3 else 5120520)) if a < 4 else (((5119616 if t < 1 else (5119504 if t < 2 else 5121026)) if a < 5 else 5120577) if a < 6 else (5120521 if a < 7 else (5120640 if t < 1 else 5119504)))) if a < 8 else (((5120584 if a < 9 else (5118593 if t < 1 else (5118481 if t < 2 else 5121027))) if a < 10 else ((5119680 if t < 1 else (5119568 if t < 2 else 5122114)) if a < 11 else (5119624 if t < 1 else (5119512 if t < 2 else 5122058)))) if a < 12 else (((5120641 if t < 1 else 5119505) if a < 13 else 512 … (6055 more characters)
def kcode(l: Nat, n: Nat) -> Nat: return ((((((10016 if n < 1 else 10000) if n < 2 else (10000 if n < 3 else 10000)) if n < 4 else ((10000 if n < 5 else 10000) if n < 6 else (10000 if n < 7 else 10000))) if l < 1 else (((10000 if n < 1 else 10016) if n < 2 else (10000 if n < 3 else 10000)) if n < 4 else ((10000 if n < 5 else 10000) if n < 6 else (10000 if n < 7 else 10000)))) if l < 2 else ((((9992 if n < 1 else 10000) if n < 2 else (10024 if n < 3 else 10000)) if n < 4 else ((10000 if n < 5 else 10000) if n < 6 else (10000 if n < 7 else 10000))) if l < 3 else (((10000 if n < 1 else 9976) if n < 2 else (10000 if n < 3 else 10040)) if n < 4 else ((10000 if n < 5 else 10000) if n < 6 else (10000 if n < 7 else 10000))))) if l < 4 else (((((10006 if n < 1 else 10000) if n < 2 else (9940 if n < 3 else 10000)) if n < 4 else ((10070 if n < 5 else 10000) if n < 6 else (10000 if n < 7 else 10000))) if l < 5 else (((10000 if n < 1 else 10030) if n < 2 else (10000 if n < 3 else 9860)) if n < 4 else ((10000 if n < 5 else 10126) if n < 6 else (10000 if n < 7 else 10000)))) if l < 6 else ((((9995 if n < 1 else 10000) if n < 2 else (10105 if n < 3 else 10000)) if n < 4 else ((9685 if n < 5 else 10000) if n < 6 else (10231 if n < 7 else 10000))) if l < 7 else (((10000 if n < 1 else 9965) if n < 2 else (10000 if n < 3 else 10315)) if n < 4 else ((10000 if n < 5 else 9307) if n < 6 else (10000 if n < 7 else 10429))))))
# Spherical harmonics
@table(48)
def df(n: Nat) -> Real: return 1 if n == 0 else 0 if n == 1 else (real(n) - 1) * df(n - 2)
def hx(a: Nat, t: Nat) -> Nat: return hcode(a,t) // 64 % 8
def hy(a: Nat, t: Nat) -> Nat: return hcode(a,t) // 8 % 8
def hz(a: Nat, t: Nat) -> Nat: return hcode(a,t) % 8
@table(64,10)
def hc(a: Nat, t: Nat) -> Real: return real(hcode(a,t) // 512) - 10000
def kk(l: Nat, n: Nat) -> Real: return (2*real(l)+1) * (real(kcode(l,n)) - 10000) / 16
@table(8,8)
def kc(l: Nat, n: Nat) -> Real: return kk(l,n) / (4*pi)
@table(64)
def hv(a: Nat) -> Real: return sqrt(df(2*dg(a)+2) / hs(a) / (4*pi))
assert all(sum(hc(a,t)*hc(b,u)*(df(hx(a,t)+hx(b,u))*df(hy(a,t)+hy(b,u))*df(hz(a,t)+hz(b,u))) for t in range(hn(a)) for u in range(hn(b))) == (real(hs(a)) if a == b else real(0)) for a in range(64) for b in range(64))
def smom(i: Nat, j: Nat, k: Nat) -> Real: return 4*pi*(df(i)*df(j)*df(k))/df(i+j+k+2) if (i+j+k) % 2 == 0 else 0
@table(64,64,64)
def G3(a: Nat, b: Nat, c: Nat) -> Real: return hv(a)*hv(b)*hv(c)*sum(hc(a,t)*hc(b,u)*hc(c,v)*smom(hx(a,t)+hx(b,u)+hx(c,v),hy(a,t)+hy(b,u)+hy(c,v),hz(a,t)+hz(b,u)+hz(c,v)) for t in range(hn(a)) for u in range(hn(b)) for v in range(hn(c)))
@table(8,8,64)
def W3(j: Nat, l: Nat, c: Nat) -> Real: return sum((sum((G3(a,b,c)*G3(a,b,c) if dg(b) == l else 0) for b in range(64)) if dg(a) == j else 0) for a in range(64))
# Gaussian basis
def nid() -> Nat: ...
def off(A: Nat) -> Nat: ...
def cen(i: Nat) -> Nat: ...
def ex(i: Nat) -> Real: ...
def nb(A: Nat, l: Nat) -> Nat: ...
def nw(A: Nat, l: Nat) -> Nat: ...
def xi(A: Nat, l: Nat, e: Nat) -> Nat: ...
def nr(A: Nat, l: Nat, e: Nat) -> Real: ...
def nP() -> Nat: ...
def pA(p: Nat) -> Nat: ...
def pa(p: Nat) -> Nat: ...
def pe(p: Nat) -> Nat: ...
def idx(A: Nat, a: Nat, e: Nat) -> Nat: ...
def gid(A: Nat, l: Nat, e: Nat) -> Nat: return off(A) + xi(A,l,e)
def al(A: Nat, l: Nat, e: Nat) -> Real: return ex(gid(A,l,e))
assert all(nw(A,l) <= nb(A,l) and all(0 < al(A,l,e) and cen(gid(A,l,e)) == A for e in range(nb(A,l))) for A in range(2) for l in range(8))
assert all(pA(p) < 2 and pa(p) < 64 and pe(p) < nb(pA(p),dg(pa(p))) for p in range(nP()))
assert all(idx(A,a,e) < nP() and pA(idx(A,a,e)) == A and pa(idx(A,a,e)) == a and pe(idx(A,a,e)) == e for A in range(2) for a in range(64) for e in range(nb(A,dg(a))))
@table(2,8,46,2)
def yc(A: Nat, l: Nat, e: Nat, u: Nat) -> Real: return nr(A,l,e) * (al(A,l,e)*(2*real(l)+3) if u == 0 else -2*al(A,l,e)**2)
def hm(n: Nat, a: Real) -> Real: return sqrt(pi/a)/2 if n == 0 else 1/(2*a) if n == 1 else (real(n)-1)/(2*a)*hm(n-2,a)
def am(n: Nat, a: Real, r: Real) -> Real: return sqrt(pi)/2*erf(sqrt(a)*r)/sqrt(a) if n == 0 else -exp(-a*r**2)/(2*a) if n == 1 else ((real(n)-1)*am(n-2,a,r) - r**(n-1)*exp(-a*r**2))/(2*a)
@table(2,8,46,46)
def YY(A: Nat, l: Nat, e: Nat, f: Nat) -> Real: return sum(yc(A,l,e,u)*yc(A,l,f,v)*hm(2+(l+2*u)+(l+2*v),al(A,l,e)+al(A,l,f)) for u in range(2) for v in range(2))
@table(2,8,46,46)
def YX(A: Nat, l: Nat, e: Nat, f: Nat) -> Real: return sum(yc(A,l,e,u)*nr(A,l,f)*hm(2+(l+2*u)+l,al(A,l,e)+al(A,l,f)) for u in range(2))
# Long-range kernel
def nT() -> Nat: ...
def tu(t: Nat) -> Real: ...
def tw(t: Nat) -> Real: ...
def mb(t: Nat, A: Nat, s: Nat) -> Real: ...
def md(t: Nat, A: Nat, s: Nat) -> Real: ...
def epsK() -> Real: ...
def ov(a: Real, b: Real, s: Real) -> Real: return sqrt(pi/(a+b))**3 * exp(-(a*b/(a+b))*s)
@table(nT())
def tc(t: Nat) -> Real: return tw(t)*sqrt(pi/(tu(t)+tu(t)))**3
@table(nT())
def te(t: Nat) -> Real: return tu(t)*tu(t)/(tu(t)+tu(t))
def wval(s: Real) -> Real: return sum(tc(t)*exp(-te(t)*s) for t in range(nT()))
def dz(A: Nat, B: Nat) -> Real: return (real(A)-real(B))*3.857
assert 0 <= epsK() and all(0 < tu(t) and 0 <= tw(t) and te(t) <= 1 and all(0 < mb(t,A,s) for A in range(2) for s in range(5)) for t in range(nT()))
def pt(a: Real, b: Real, n: Nat, q: Nat, i: Nat) -> Real: return a + (b-a)*(real(i)/(real(n)+1))**(q+1)
assert wval(real(3000)**2) <= epsK() and all(pt(0,3000,2000000,5,i+1)*(wval(pt(0,3000,2000000,5,i)**2)-epsK()) <= 1 for i in range(2000001))
cval = sum(tw(t)*sum(md(t,A,s)*md(t,B,u)*ov(mb(t,A,s),mb(t,B,u),dz(A,B)**2) for A in range(2) for s in range(5) for B in range(2) for u in range(5)) for t in range(nT()))
# Short-range kernel
def nf(A: Nat) -> Nat: ...
def nm(A: Nat) -> Nat: ...
def rm(A: Nat, j: Nat) -> Real: ...
def nK(A: Nat) -> Nat: ...
def fv(A: Nat, l: Nat, k: Nat, j: Nat) -> Real: ...
def ev(A: Nat, j: Nat) -> Real: ...
def mc(A: Nat, k: Nat) -> Real: ...
def nq(A: Nat) -> Nat: ...
def cq(A: Nat, q: Nat) -> Real: ...
assert rm(0,nf(0))+rm(1,nf(1)) <= 3.857 and all(rm(A,0) == 0 and nf(A) <= nm(A) and 0 < rm(A,nm(A)) and all(rm(A,j) < rm(A,j+1) for j in range(nm(A))) and all(0 <= ev(A,j) for j in range(nf(A)+1)) for A in range(2))
assert all(cq(A,0) == -1 and cq(A,nq(A)+1) == 1 and all(cq(A,q+1) <= 1 for q in range(nq(A)+1)) for A in range(2))
@table(2,nf(0)+1,nf(0)+1,7)
def wl(A: Nat, i: Nat, j: Nat, l: Nat) -> Real: return sum(fv(A,l,k,i)*fv(A,l,k,j) for k in range(nK(A)))
def tay(l: Nat, c: Real, n: Nat) -> Real: return sum(kc(l,m)*(c**(m-n)*choose(m,n)) for m in range(8))
@table(2,nq(0)+1,2,7)
def klin(A: Nat, q: Nat, w: Nat, l: Nat) -> Real: return tay(l,(cq(A,q)+cq(A,q+1))/2,0) + tay(l,(cq(A,q)+cq(A,q+1))/2,1)*(cq(A,q+w)-(cq(A,q)+cq(A,q+1))/2)
@table(2,nq(0)+1,7)
def kerr(A: Nat, q: Nat, l: Nat) -> Real: return sum(abs(tay(l,(cq(A,q)+cq(A,q+1))/2,n+2))*((cq(A,q+1)-cq(A,q))/2)**(n+2) for n in range(6))
def sqd(r: Real, s: Real, c: Real) -> Real: return (r-s)*(r-s) + 2*r*s*(1-c)
def kup(A: Nat, i: Nat, j: Nat, q: Nat, w: Nat) -> Real: return sum(wl(A,i,j,l)*klin(A,q,w,l) + abs(wl(A,i,j,l))*kerr(A,q,l) for l in range(7)) - ev(A,i) - ev(A,j)
def kcell(r0: Real, r1: Real, s0: Real, s1: Real, c0: Real, c1: Real, u0: Real, u1: Real, u2: Real, u3: Real, u4: Real, u5: Real, u6: Real, u7: Real) -> Nat:
    lo = max(0,r0-s1)**2 + 2*r0*s0*(1-c1)
    hi = max(r1-s0,s1-r0)**2 + 2*r1*s1*(1-c0)
    m = (lo+hi)/2
    d = (hi-lo)/2
    @table(nT())
    def g(t: Nat) -> Real: return tc(t)*exp(-te(t)*m)
    y = 1/sqrt(m)
    b = y**3/2 - sum(g(t)*te(t) for t in range(nT()))
    bp = max(b,0)
    a = y - sum(g(t)*(1+(te(t)*d)**2) for t in range(nT())) - (bp-b)*d + bp*m + epsK()
    return 1 if 0 < m and d <= 1 and u0+bp*sqd(r0,s0,c0) <= a and u1+bp*sqd(r0,s0,c1) <= a and u2+bp*sqd(r0,s1,c0) <= a and u3+bp*sqd(r0,s1,c1) <= a and u4+bp*sqd(r1,s0,c0) <= a and u5+bp*sqd(r1,s0,c1) <= a and u6+bp*sqd(r1,s1,c0) <= a and u7+bp*sqd(r1,s1,c1) <= a else 0
def kslab(A: Nat, q: Nat) -> Nat:
    @table(nf(A)+1,nf(A)+1,2)
    def U(i: Nat, j: Nat, w: Nat) -> Real: return kup(A,i,j,q,w) if j <= i+1 else 0
    return 1 if all(kcell(rm(A,i),rm(A,i+1),rm(A,j),rm(A,j+1),cq(A,q),cq(A,q+1),U(i,j,0),U(i,j,1),U(i,j+1,0),U(i,j+1,1),U(i+1,j,0),U(i+1,j,1),U(i+1,j+1,0),U(i+1,j+1,1)) == 1 for i in range(nf(A)) for j in range(i+1)) else 0
assert all(kslab(A,q) == 1 for A in range(2) for q in range(nq(A)+1))
# Local potential
def ln(A: Nat, b: Nat) -> Nat: ...
def lc(A: Nat, b: Nat, t: Nat) -> Real: ...
def lx(A: Nat, b: Nat, t: Nat) -> Real: ...
def vC(A: Nat) -> Real: ...
def epsH() -> Real: ...
def ns(A: Nat, j: Nat) -> Nat: ...
def qs(A: Nat, j: Nat) -> Nat: ...
def nV(A: Nat) -> Nat: return ln(A,1)
def vc(A: Nat, t: Nat) -> Real: return lc(A,1,t)
def ve(A: Nat, t: Nat) -> Real: return lx(A,1,t)
def ZZ(A: Nat) -> Real: return real(15) if A == 0 else real(4)
def ghi(c: Real, a: Real, r: Real, s: Real) -> Real: return c*exp(-a*(r if 0 <= c else s)**2)
@table(2,nT(),5)
def mfc(A: Nat, t: Nat, s: Nat) -> Real: return -(tw(t)*md(t,A,s)*sqrt(pi/(tu(t)+mb(t,A,s)))**3)
@table(2,nT(),5)
def mfe(A: Nat, t: Nat, s: Nat) -> Real: return tu(t)*mb(t,A,s)/(tu(t)+mb(t,A,s))
def cc(A: Nat, l: Nat, k: Nat) -> Real: return mc(A,k) if l == 0 else 0
@table(2,nf(0)+1)
def Un(A: Nat, j: Nat) -> Real: return sum(cc(A,l,k)*hv(0)*fv(A,l,k,j) - (2*real(l)+1)/(8*pi)*fv(A,l,k,j)**2 for l in range(7) for k in range(nK(A))) - 17*ev(A,j)
def Ul(A: Nat, j: Nat, r: Real) -> Real: return Un(A,j) + (Un(A,j+1)-Un(A,j))*((r-rm(A,j))/(rm(A,j+1)-rm(A,j))) if j < nf(A) else 0
def vcell(A: Nat, j: Nat, r: Real, s: Real) -> Real:
    b = sum(ghi(vc(A,t),ve(A,t),r,s) for t in range(nV(A))) + vC(A) + sum(ghi(mfc(A,t,u),mfe(A,t,u),r,s) for t in range(nT()) for u in range(5)) - min(Ul(A,j,r),Ul(A,j,s))
    return s*max(0,ZZ(A)+max(r*b,s*b))
assert 0 <= epsH() and all(0 < ve(A,t) for A in range(2) for t in range(nV(A)))
assert all(vcell(A,j,pt(rm(A,j),rm(A,j+1),ns(A,j),qs(A,j),i),pt(rm(A,j),rm(A,j+1),ns(A,j),qs(A,j),i+1)) <= epsH() for A in range(2) for j in range(nm(A)) for i in range(ns(A,j)+1))
assert all(sum(abs(vc(A,t))*exp(-ve(A,t)*rm(A,nm(A))**2) for t in range(nV(A))) + vC(A) + sum(abs(mfc(A,t,u))*exp(-mfe(A,t,u)*rm(A,nm(A))**2) for t in range(nT()) for u in range(5)) + ZZ(A)/rm(A,nm(A)) <= 0 for A in range(2))
# Sums of squares
def oc(A: Nat, s: Nat, j: Nat, e: Nat) -> Real: ...
def gc(A: Nat, l: Nat, k: Nat, s: Nat, j: Nat, m: Nat, e: Nat) -> Real: ...
def fc(A: Nat, l: Nat, k: Nat, s: Nat, j: Nat, m: Nat, e: Nat) -> Real: ...
def zc(A: Nat, s: Nat, j: Nat, e: Nat) -> Real: ...
def tt(A: Nat, l: Nat, k: Nat) -> Real: ...
def pp(A: Nat, l: Nat, k: Nat, s: Nat, j: Nat) -> Real: ...
def eta(A: Nat, l: Nat, k: Nat, s: Nat, j: Nat) -> Real: ...
def zeta(A: Nat, s: Nat, j: Nat) -> Real: ...
assert all(0 < tt(A,l,k) and sum(pp(A,l,k,s,dg(a)) for s in range(3) for a in range(4)) <= 1 and all(0 < pp(A,l,k,s,j) and 0 < eta(A,l,k,s,j) for s in range(3) for j in range(2)) for A in range(2) for l in range(7) for k in range(nK(A)))
assert all(0 < zeta(A,s,j) for A in range(2) for s in range(3) for j in range(2))
@table(2,7,10,nf(0))
def fq(A: Nat, l: Nat, k: Nat, i: Nat) -> Real: return (fv(A,l,k,i+1)-fv(A,l,k,i))/(rm(A,i+1)-rm(A,i))
@table(2,7,10,nf(0))
def fp(A: Nat, l: Nat, k: Nat, i: Nat) -> Real: return fv(A,l,k,i) - fq(A,l,k,i)*rm(A,i)
@table(2,nf(0)+1,23,24,24)
def amt(A: Nat, i: Nat, n: Nat, e: Nat, f: Nat) -> Real: return am(n,ex(off(A)+e)+ex(off(A)+f),rm(A,i))
def CG(A: Nat, i: Nat, n: Nat, l: Nat, e: Nat, m: Nat, f: Nat) -> Real: return sum(yc(A,l,e,u)*yc(A,m,f,v)*(amt(A,i+1,n+(l+2*u)+(m+2*v),xi(A,l,e),xi(A,m,f)) - amt(A,i,n+(l+2*u)+(m+2*v),xi(A,l,e),xi(A,m,f))) for u in range(2) for v in range(2))
@table(2,3,2,8,24,nf(0),3)
def OY(A: Nat, s: Nat, j: Nat, m: Nat, f: Nat, i: Nat, n: Nat) -> Real: return sum(oc(A,s,j,e)*CG(A,i,n+2,j,e,m,f) for e in range(nw(A,j))) if f < nw(A,m) else 0
@table(2,3,2,nf(0),3)
def OO(A: Nat, s: Nat, j: Nat, i: Nat, n: Nat) -> Real: return sum(oc(A,s,j,f)*OY(A,s,j,j,f,i,n) for f in range(nw(A,j)))
@table(2,7,10,3,2,8)
def res1(A: Nat, l: Nat, k: Nat, s: Nat, j: Nat, m: Nat) -> Real: return sum(fp(A,l,k,i)**2*OO(A,s,j,i,0) + 2*fp(A,l,k,i)*fq(A,l,k,i)*OO(A,s,j,i,1) + fq(A,l,k,i)**2*OO(A,s,j,i,2) - 2*fp(A,l,k,i)*sum(fc(A,l,k,s,j,m,f)*OY(A,s,j,m,f,i,0) for f in range(nw(A,m))) - 2*fq(A,l,k,i)*sum(fc(A,l,k,s,j,m,f)*OY(A,s,j,m,f,i,1) for f in range(nw(A,m))) for i in range(nf(A))) + sum(fc(A,l,k,s,j,m,e)*fc(A,l,k,s,j,m,f)*YY(A,m,e,f) for e in range(nw(A,m)) for f in range(nw(A,m)))
@table(2,3,4,nf(0),8,24)
def uP(A: Nat, s: Nat, a: Nat, i: Nat, m: Nat, e: Nat) -> Real: return sum(fp(A,l,k,i)*(W3(l,m,a)*gc(A,l,k,s,dg(a),m,e)) for l in range(7) for k in range(nK(A)))
@table(2,3,4,nf(0),8,24)
def uQ(A: Nat, s: Nat, a: Nat, i: Nat, m: Nat, e: Nat) -> Real: return sum(fq(A,l,k,i)*(W3(l,m,a)*gc(A,l,k,s,dg(a),m,e)) for l in range(7) for k in range(nK(A)))
@table(2,nf(0),3,8,24,8,24)
def CGt(A: Nat, i: Nat, n: Nat, l: Nat, e: Nat, m: Nat, f: Nat) -> Real: return CG(A,i,n+2,l,e,m,f) if i < nf(A) and e < nw(A,l) and f < nw(A,m) else 0
@table(2,3,4)
def res2(A: Nat, s: Nat, a: Nat) -> Real: return sum(sum(uP(A,s,a,i,l,e)*uP(A,s,a,i,m,f)*CGt(A,i,0,l,e,m,f) for l in range(8) for e in range(nw(A,l)) for m in range(8) for f in range(nw(A,m))) + 2*sum(uP(A,s,a,i,l,e)*uQ(A,s,a,i,m,f)*CGt(A,i,1,l,e,m,f) for l in range(8) for e in range(nw(A,l)) for m in range(8) for f in range(nw(A,m))) + sum(uQ(A,s,a,i,l,e)*uQ(A,s,a,i,m,f)*CGt(A,i,2,l,e,m,f) for l in range(8) for e in range(nw(A,l)) for m in range(8) for f in range(nw(A,m))) - 2*sum(uP(A,s,a,i,l,e)*zc(A,s,dg(a),f)*CGt(A,i,0,l,e,dg(a),f) for l in range(8) for e in range(nw(A,l)) for f in range(nw(A,dg(a)))) - 2*sum(uQ(A,s,a,i,l,e)*zc(A,s,dg(a),f)*CGt(A,i,1,l,e,dg(a),f) for l in range(8) for e in range(nw(A,l)) for f in range(nw(A,dg(a)))) for i in range(nf(A))) + sum(zc(A,s,dg(a),e)*zc(A,s,dg(a),f)*YY(A,dg(a),e,f) for e in range(nw(A,dg(a))) for f in range(nw(A,dg(a))))
@table(2,2,3,3)
def oo(A: Nat, j: Nat, s: Nat, u: Nat) -> Real: return sum(oc(A,s,j,e)*oc(A,u,j,f)*YY(A,j,e,f) for e in range(nw(A,j)) for f in range(nw(A,j)))
@table(2,7,10,2,8,3,3)
def gg(A: Nat, l: Nat, k: Nat, j: Nat, m: Nat, s: Nat, u: Nat) -> Real: return sum(gc(A,l,k,s,j,m,e)*gc(A,l,k,u,j,m,f)*YY(A,m,e,f) for e in range(nw(A,m)) for f in range(nw(A,m)))
@table(2,7,10,3,2)
def lam(A: Nat, l: Nat, k: Nat, s: Nat, j: Nat) -> Real: return (2+tt(A,l,k)+1/tt(A,l,k))*(2*oo(A,j,s,s)/pp(A,l,k,s,j))
@table(2,4,3,3)
def hh(A: Nat, a: Nat, s: Nat, u: Nat) -> Real: return sum((1+tt(A,l,k))*sum(W3(l,m,a)*gg(A,l,k,dg(a),m,s,u) for m in range(8)) for l in range(7) for k in range(nK(A)))
def Np(A: Nat, a: Nat, e: Nat, f: Nat) -> Real: return sum(W3(j,l,a)*(2*(fc(A,l,k,s,j,dg(a),e)*gc(A,l,k,s,j,dg(a),f)) + (eta(A,l,k,s,j)+lam(A,l,k,s,j))*(gc(A,l,k,s,j,dg(a),e)*gc(A,l,k,s,j,dg(a),f)) - (1+tt(A,l,k))*sum(oo(A,j,s,u)*(gc(A,l,k,s,j,dg(a),e)*gc(A,l,k,u,j,dg(a),f)) for u in range(3))) for l in range(7) for k in range(nK(A)) for s in range(3) for j in range(2))
def Nh(A: Nat, a: Nat, e: Nat, f: Nat) -> Real: return sum(zeta(A,s,dg(a))*(oc(A,s,dg(a),e)*oc(A,s,dg(a),f)) - 2*(zc(A,s,dg(a),e)*oc(A,s,dg(a),f)) + sum(hh(A,a,s,u)*(oc(A,s,dg(a),e)*oc(A,u,dg(a),f)) for u in range(3)) for s in range(3))
@table(2,64,24,24)
def NL(A: Nat, a: Nat, e: Nat, f: Nat) -> Real: return Np(A,a,e,f) + (Nh(A,a,e,f) if a < 4 else 0)
def cres(A: Nat) -> Real: return sum(W3(j,l,a)*(2*res1(A,l,k,s,j,dg(a))/eta(A,l,k,s,j)) for a in range(64) for l in range(7) for k in range(nK(A)) for s in range(3) for j in range(2)) + sum(2*res2(A,s,a)/zeta(A,s,dg(a)) for a in range(4) for s in range(3))
# The orthogonal complement of the basis
def nc(A: Nat) -> Nat: ...
def rc(A: Nat, j: Nat) -> Real: ...
def wc(A: Nat, j: Nat) -> Real: ...
def th1(A: Nat) -> Real: ...
def th2(A: Nat) -> Real: ...
def th3(A: Nat) -> Real: ...
def kap(A: Nat) -> Real: ...
def dl(A: Nat) -> Real: ...
def ep(A: Nat) -> Real: ...
def dM(A: Nat, l: Nat, e: Nat, i: Nat) -> Real: ...
def wcell(A: Nat, r: Real, s: Real) -> Real: return s**2*max(0,sum(ghi(-vc(A,t),ve(A,t),r,s) for t in range(nV(A))) + dl(A)/(r**2+ep(A)) + sum(ghi(-lc(A,3,t),lx(A,3,t),r,s) for t in range(ln(A,3))))
assert all(0 < rc(A,0) and 0 <= th1(A) and 0 <= th2(A) and 0 <= th3(A) and 0 < dl(A) and 0 < ep(A) for A in range(2))
assert all(rc(A,j) < rc(A,j+1) and 0 <= th3(A) and wc(A,j) <= 72*(th1(A)+th2(A)) and 5*abs(wc(A,j))*(rc(A,j+1)-rc(A,j))**2/rc(A,j)**2 <= th2(A) and all(wcell(A,pt(rc(A,j),rc(A,j+1),999,0,i),pt(rc(A,j),rc(A,j+1),999,0,i+1)) <= th3(A)+wc(A,j) for i in range(1000)) for A in range(2) for j in range(nc(A)))
assert all(all(wcell(A,pt(0,rc(A,0),999,0,i),pt(0,rc(A,0),999,0,i+1)) <= th3(A) for i in range(1000)) and sum(abs(-vc(A,t))*exp(-ve(A,t)*rc(A,nc(A))**2) for t in range(nV(A))) + dl(A)/(rc(A,nc(A))**2+ep(A)) <= sum((lc(A,3,t) if lx(A,3,t) == 0 else -(abs(lc(A,3,t))*exp(-lx(A,3,t)*rc(A,nc(A))**2))) for t in range(ln(A,3))) for A in range(2))
@table(2,8,nc(0)+1,46)
def Xn(A: Nat, l: Nat, j: Nat, e: Nat) -> Real: return nr(A,l,e)*(rc(A,j)**l*exp(-al(A,l,e)*rc(A,j)**2))
@table(2,8,nc(0)+1,nc(0)+1)
def nod(A: Nat, l: Nat, i: Nat, j: Nat) -> Real: return (real(1) if i == j else real(0)) + sum(dM(A,l,e,i)*Xn(A,l,j,e) for e in range(nb(A,l)))
def dtnA(l: Nat, r: Real, s: Real, u: Real, v: Real) -> Real: return (s**(l+1)*v - r**(l+1)*u)/(s**(2*l+1)-r**(2*l+1))
def flux(l: Nat, r: Real, u: Real, a: Real) -> Real: return (2*real(l)+1)*a*r**(l+1) - (real(l)+1)*r*u
@table(2,8,nc(0)+1,nc(0),2)
def fl(A: Nat, l: Nat, i: Nat, j: Nat, w: Nat) -> Real: return flux(l,rc(A,j+w),nod(A,l,i,j+w),dtnA(l,rc(A,j),rc(A,j+1),nod(A,l,i,j),nod(A,l,i,j+1)))
@table(2,8,46,nc(0)+1)
def dY(A: Nat, l: Nat, e: Nat, i: Nat) -> Real: return sum(dM(A,l,f,i)*YX(A,l,e,f) for f in range(nb(A,l)))
assert all(psd(nc(A)+1, lambda i, k: th1(A)*(sum(nod(A,l,i,j+1)*fl(A,l,k,j,1) - nod(A,l,i,j)*fl(A,l,k,j,0) for j in range(nc(A))) - 2*sum(dM(A,l,e,i)*dY(A,l,e,k) for e in range(nb(A,l)))) - (((wc(A,i)+abs(wc(A,i))/4)*(rc(A,i+1)-rc(A,i)) if i < nc(A) else 0) if i == k else 0)) for A in range(2) for l in range(8))
# The one-electron operator
def FF(A: Nat, y: Nat, p: Nat, q: Nat) -> Real: ...
def sn(p: Nat) -> Nat: ...
def sp(p: Nat, r: Nat) -> Nat: ...
assert all(sp(p,r) < nP() for p in range(nP()) for r in range(sn(p)))
assert all(all(0 <= lc(A,3,t) for t in range(ln(A,3))) and 1.5*sum(lc(A,3,t) for t in range(ln(A,3))) <= kap(A) for A in range(2))
def gpre(a: Real, b: Real, c: Real, y: Real, z: Real) -> Real: return sqrt(pi/(a+b+c))**3*exp(-(a*b*y**2+a*c*z**2+b*c*(y-z)**2)/(a+b+c))
def scell(A: Nat, r: Real, s: Real) -> Real: return max(sum(ghi(vc(A,t),ve(A,t),r,s) for t in range(nV(A))),sum(ghi(-vc(A,t),ve(A,t),r,s) for t in range(nV(A))))**2 + sum(ghi(-lc(A,2,t),lx(A,2,t),r,s) for t in range(ln(A,2)))
assert all(ln(A,0) == 1 and lc(A,0,0) == 1 and lx(A,0,0) == 0 and all(0 <= lx(A,b,t) for b in range(4) for t in range(ln(A,b))) for A in range(2))
assert all(scell(A,pt(rm(A,j),rm(A,j+1),ns(A,j)//3,qs(A,j),i),pt(rm(A,j),rm(A,j+1),ns(A,j)//3,qs(A,j),i+1)) <= 0 for A in range(2) for j in range(nm(A)) for i in range(ns(A,j)//3+1))
assert all(sum(abs(vc(A,t))*exp(-ve(A,t)*rm(A,nm(A))**2) for t in range(nV(A)))**2 <= sum((lc(A,2,t) if lx(A,2,t) == 0 else -(abs(lc(A,2,t))*exp(-lx(A,2,t)*rm(A,nm(A))**2))) for t in range(ln(A,2))) for A in range(2))
nL = ln(0,2)
@table(2,4,nid(),nid(),nL)
def rP(A: Nat, b: Nat, i: Nat, j: Nat, t: Nat) -> Real: return lc(A,b,t)*gpre(ex(i),ex(j),lx(A,b,t),dz(cen(j),cen(i)),dz(A,cen(i)))
@table(2,4,nid(),nid(),nL)
def rW(A: Nat, b: Nat, i: Nat, j: Nat, t: Nat) -> Real: return 1/(2*(ex(i)+ex(j)+lx(A,b,t)))
@table(2,4,nid(),nid(),nL)
def rD(A: Nat, b: Nat, i: Nat, j: Nat, t: Nat) -> Real: return (ex(j)*dz(cen(j),cen(i))+lx(A,b,t)*dz(A,cen(i)))/(ex(i)+ex(j)+lx(A,b,t))
@table(2,4,nid(),nid(),11,21)
def raw(A: Nat, b: Nat, i: Nat, j: Nat, n: Nat, k: Nat) -> Real: return sum(rP(A,b,i,j,t)*rW(A,b,i,j,t)**n*rD(A,b,i,j,t)**k for t in range(ln(A,b))) if 2*n+k <= 20 else 0
@table(2,4,nid(),nid(),11,21)
def M1(A: Nat, b: Nat, i: Nat, j: Nat, n: Nat, k: Nat) -> Real: return sum(choose(k,m)*df(m)*raw(A,b,i,j,n+m//2,k-m) for m in range(k+1)) if 2*n+k <= 20 else 0
def M1w(A: Nat, b: Nat, i: Nat, j: Nat, n: Nat, k: Nat) -> Real: return M1(A,3 if b == 5 else b-3,i,j,n,k) if 3 <= b else (2*real(n)+2)*M1(A,b,i,j,n+1,k) + M1(A,b,i,j,n,k+2) - 2*dz(A,cen(i))*M1(A,b,i,j,n,k+1) + (dz(A,cen(i))**2+ep(A))*M1(A,b,i,j,n,k)
@table(2,6,nid(),nid(),10,19)
def M1t(A: Nat, b: Nat, i: Nat, j: Nat, n: Nat, k: Nat) -> Real: return M1w(A,b,i,j,n,k)
@table(2,2,10,10)
def bino(A: Nat, B: Nat, k: Nat, m: Nat) -> Real: return dz(A,B)**(k-m)*choose(k,m)
@table(2,6,nid(),nid(),10,10,10)
def M2(A: Nat, b: Nat, i: Nat, j: Nat, n: Nat, k: Nat, l: Nat) -> Real: return sum(bino(cen(i),cen(j),l,m)*M1t(A,b,i,j,n,k+m) for m in range(l+1))
@table(nP())
def pid(p: Nat) -> Nat: return gid(pA(p),dg(pa(p)),pe(p))
@table(nP(),2,10,4)
def bco(p: Nat, y: Nat, t: Nat, u: Nat) -> Real: return hv(pa(p))*hc(pa(p),t)*(nr(pA(p),dg(pa(p)),pe(p)) if y == 0 else yc(pA(p),dg(pa(p)),pe(p),min(u,1)))
@table(64,10,4)
def bX(a: Nat, t: Nat, u: Nat) -> Nat: return hx(a,t) + (2 if u == 1 else 0)
@table(64,10,4)
def bY(a: Nat, t: Nat, u: Nat) -> Nat: return hy(a,t) + (2 if u == 2 else 0)
@table(64,10,4)
def bZ(a: Nat, t: Nat, u: Nat) -> Nat: return hz(a,t) + (2 if u == 3 else 0)
def ME0(A: Nat, b: Nat, y: Nat, z: Nat, p: Nat, q: Nat) -> Real: return sum((bco(p,y,t,u)*bco(q,z,v,w)*(df(bX(pa(p),t,u)+bX(pa(q),v,w))*df(bY(pa(p),t,u)+bY(pa(q),v,w))*M2(A,b,pid(p),pid(q),(bX(pa(p),t,u)+bX(pa(q),v,w))//2+(bY(pa(p),t,u)+bY(pa(q),v,w))//2,bZ(pa(p),t,u),bZ(pa(q),v,w))) if (bX(pa(p),t,u)+bX(pa(q),v,w)) % 2 == 0 and (bY(pa(p),t,u)+bY(pa(q),v,w)) % 2 == 0 else 0) for t in range(hn(pa(p))) for u in range(1+3*y) for v in range(hn(pa(q))) for w in range(1+3*z))
@table(64)
def pty(a: Nat) -> Nat: return hx(a,0) % 2 + 2*(hy(a,0) % 2)
def ME(A: Nat, b: Nat, y: Nat, z: Nat, p: Nat, q: Nat) -> Real: return ME0(A,b,y,z,p,q) if pty(pa(p)) == pty(pa(q)) else 0
@table(nP(),nP())
def mS(p: Nat, q: Nat) -> Real: return ME(0,3,1,1,p,q)
@table(nP(),nP())
def mT(p: Nat, q: Nat) -> Real: return ME(0,3,1,0,p,q)
def MS(A: Nat, y: Nat, z: Nat, p: Nat, q: Nat) -> Real: return kap(A)*(mS(p,q) if y == 1 and z == 1 else mT(p,q) if y == 1 and z == 0 else ME(A,3,y,z,p,q)) + 3*ME(A,5,y,z,p,q)
@table(2,2,nP(),nP())
def mYY(A: Nat, y: Nat, p: Nat, q: Nat) -> Real: return ME(A,0,1,1,p,q) if y == 0 else MS(A,1,1,p,q)
@table(2,2,nP(),nP())
def mYV(A: Nat, y: Nat, p: Nat, q: Nat) -> Real: return ME(A,1,1,0,p,q) if y == 0 else MS(A,1,0,p,q)
@table(2,2,nP(),nP())
def mG(A: Nat, y: Nat, q: Nat, r: Nat) -> Real: return sum(mYY(A,y,r,sp(q,s))*FF(A,y,q,s) for s in range(sn(q))) - 2*mYV(A,y,r,q)
def mF(A: Nat, y: Nat, p: Nat, q: Nat) -> Real: return sum(mG(A,y,q,sp(p,r))*FF(A,y,p,r) for r in range(sn(p)))
@table(nP(),2,64,24)
def NT(q: Nat, A: Nat, a: Nat, e: Nat) -> Real: return sum(NL(A,a,e,f)*mT(idx(A,a,f),q) for f in range(nw(A,dg(a))))
tau = 1 - 16*epsH()
def nO() -> Nat: ...
def uz(i: Nat, p: Nat) -> Real: ...
@table(nO(),nP())
def zT(i: Nat, q: Nat) -> Real: return sum(uz(i,p)*mT(p,q) for p in range(nP()))
occE = show(sum(uz(i,p)*mS(p,q)*uz(i,q) for i in range(nO()) for p in range(nP()) for q in range(nP())))
def mN(A: Nat, p: Nat, q: Nat) -> Real: return sum((sum(mT(idx(A,a,e),p)*NT(q,A,a,e) for e in range(nw(A,dg(a)))) if pty(a) == pty(pa(p)) else 0) for a in range(64))
@table(nP(),nP())
def mH(p: Nat, q: Nat) -> Real: return tau*mT(p,q) + sum(zT(i,p)*zT(i,q) for i in range(nO())) + sum(ME(A,4,0,0,p,q) + kap(A)*ME(A,3,0,0,p,q) - (ME(A,2,0,0,p,q) + mF(A,0,p,q))/dl(A) - (MS(A,0,0,p,q) + mF(A,1,p,q)) + mN(A,p,q)*(-0.5) for A in range(2))
assert sum(th1(A)+th2(A)+4*th3(A) for A in range(2)) <= tau/2
assert psd(nP(), lambda p, q: mH(p,q))
lowE = show(60/3.857 - 2*occE - 153*epsK() - 9*wval(0) - cval/2 + sum(18*(vC(A)-kap(A)) - sum(cc(A,l,k)**2 for l in range(7) for k in range(nK(A)))/2 - show(cres(A))/2 for A in range(2)))
# Upper bound: a closed-shell determinant
def nU() -> Nat: ...
def ua(p: Nat) -> Real: ...
def ux(p: Nat, k: Nat) -> Real: ...
def uc(i: Nat, p: Nat) -> Real: ...
@table(nU(),nU())
def pd(p: Nat, q: Nat) -> Real: return sum((ux(p,k)-ux(q,k))**2 for k in range(3))
@table(nU(),nU())
def uS(p: Nat, q: Nat) -> Real: return ov(ua(p),ua(q),pd(p,q))
@table(nU(),nU(),3)
def pc(p: Nat, q: Nat, k: Nat) -> Real: return (ua(p)*ux(p,k)+ua(q)*ux(q,k))/(ua(p)+ua(q))
@table(9,nU())
def vS(i: Nat, q: Nat) -> Real: return sum(uc(i,p)*uS(p,q) for p in range(nU()))
@table(9,nU())
def uO(i: Nat, p: Nat) -> Real: return (uc(i,p) - sum(sum(vS(i,q)*uO(j,q) for q in range(nU()))*uO(j,p) for j in range(i)))/sqrt(sum(vS(i,q)*uc(i,q) for q in range(nU())) - sum(sum(vS(i,q)*uO(j,q) for q in range(nU()))**2 for j in range(i)))
assert all(0 < ua(p) for p in range(nU())) and all(0 < sum(vS(i,q)*uc(i,q) for q in range(nU())) - sum(sum(vS(i,q)*uO(j,q) for q in range(nU()))**2 for j in range(i)) for i in range(9))
@table(nU(),nU())
def uD(p: Nat, q: Nat) -> Real: return sum(uO(i,p)*uO(i,q) for i in range(9))
def cou(a: Real, s: Real) -> Real: return 2/sqrt(pi)*sqrt(a)*boys(0,a*s)
def couF(a: Real, s: Real) -> Real: return cou(a,s) if a*s < 0.0000000001 else erf(sqrt(a*s))*sqrt(a)/sqrt(a*s)
def uV(p: Nat, q: Nat, z: Real) -> Real: return uS(p,q)*cou(ua(p)+ua(q),pc(p,q,0)**2+pc(p,q,1)**2+(pc(p,q,2)-z)**2)
def uK(p: Nat, q: Nat) -> Real: return uS(p,q)*(ua(p)*ua(q)/(ua(p)+ua(q)))*(6-4*(ua(p)*ua(q)/(ua(p)+ua(q)))*pd(p,q))
def eri(p: Nat, q: Nat, r: Nat, s: Nat) -> Real: return uS(p,q)*uS(r,s)*cou((ua(p)+ua(q))*(ua(r)+ua(s))/((ua(p)+ua(q))+(ua(r)+ua(s))),sum((pc(p,q,k)-pc(r,s,k))**2 for k in range(3)))
@table(nU(),nU(),nU(),nU())
def eriT(p: Nat, q: Nat, r: Nat, s: Nat) -> Real: return uS(p,q)*uS(r,s)*couF((ua(p)+ua(q))*(ua(r)+ua(s))/((ua(p)+ua(q))+(ua(r)+ua(s))),sum((pc(p,q,k)-pc(r,s,k))**2 for k in range(3))) if q <= p and s <= r else 0
upE = show(60/3.857 + sum(uD(p,q)*(uK(p,q)-30*uV(p,q,-0.812)-8*uV(p,q,3.045)) for p in range(nU()) for q in range(nU())) + sum((2*(uD(p,q)*uD(r,s))-uD(p,s)*uD(q,r))*eriT(max(p,q),min(p,q),max(r,s),min(r,s)) for p in range(nU()) for q in range(nU()) for r in range(nU()) for s in range(nU())))
assert -362.461 <= lowE and upE < -354.958
```

The certificate's arrays, by value or by size: nT = 14; tu: 14; tw: 14; mb: 14 × 2 × 5; md: 14 × 2 × 5; epsK = 9.268364076508707e-05; epsH = 4e-07; nf = [340, 130]; nm = [539, 329]; rm: 2 × 540; nK = [10, 5]; fv: 2 × 7 × 10 × 341; ev: 2 × 341; mc: 2 × 10; nq = [199, 139]; cq: 2 × 201; ns: 2 × 539; qs: 2 × 539; vC = [-0.052003428209888986, -0.062007237912663604]; ln = [[1, 67, 71, 15], [1, 67, 71, 15]]; lc: 2 × 4 × 71; lx: 2 × 4 × 71; dl = [6.5, 2.6]; ep = [0.001, 0.01]; oc: 2 × 3 × 2 × 24; zc: 2 × 3 × 2 × 24; gc: 2 × 7 × 10 × 3 × 2 × 8 × 24; fc: 2 × 7 × 10 × 3 × 2 × 8 × 24; tt: 2 × 7 × 10; pp: 2 × 7 × 10 × 3 × 2; eta: 2 × 7 × 10 × 3 × 2; zeta: 2 × 3 × 2; nid = 77; off = [0, 46]; cen: 77; ex: 77; nb = [[46, 28, 23, 20, 18, 17, 16, 14], [31, 19, 16, 16, 13, 10, 0, 0]]; nw = [[24, 24, 23, 20, 18, 17, 16, 14], [19, 17, 14, 14, 12, 10, 0, 0]]; xi: 2 × 8 × 46; nr: 2 × 8 × 46; nP = 1659; pA: 1659; pa: 1659; pe: 1659; idx: 2 × 64 × 46; nc = [319, 319]; rc: 2 × 320; wc: 2 × 319; th1 = [0.14060617338253098, 0.24909241312373012]; th2 = [0.04568719330721167, 0.022036170470612307]; th3 = [0.0006, 0.0002]; dM: 2 × 8 × 46 × 320; kap = [0.11299466693872372, 0.11299466693872372]; FF: 2 × 2 × 1659 × 287; sn: 1659; sp: 1659 × 287; uz: 11 × 1659; nO = 11; nU = 81; ua: 81; ux: 81 × 3; uc: 9 × 81.

The calls to `show` printed:

```text
[97.92202916018820358178337 +/- 2.03e-24]
[0.02376964726261091547332011 +/- 4.56e-27]
[0.02216528373439127392786689 +/- 3.84e-27]
[-362.4558774198055908956615 +/- 1.28e-23]
[-354.9580040345218932685292 +/- 1.99e-23]
```

## Proof

Comments that start with `-->` or `/->` are Lean's own output: what is new in the first goal and its hypotheses before the next tactic, apart from very long entries. In them, … is a subterm that hasn't changed since that goal or hypothesis was last shown.

```lean
-- Left out here: 26 repetitive declarations (F_orth, F_basis, F_flat, …, F_upos).
noncomputable section
open MeasureTheory Finset Numerics
open Real (exp)
lemma F_res (F : Facts) : (((-(362.461 : ℝ)) ≤ Numerics.«lowE») ∧ (Numerics.«upE» < (-(354.958 : ℝ)))) := F.2.2.2.2.2.2.2.2.2.2.2.2.2.2.2.2.2.2.2.2.2.2.2.2.2.2.1
def Tem {X : Type} [NormedAddCommGroup X] [MeasurableSpace X] (f : X → ℝ) : Prop := Measurable f ∧ ∃ n : ℕ, ∃ C, ∀ x, |f x| ≤ C * (1+‖x‖)^n
def Dec {X : Type} [NormedAddCommGroup X] [MeasurableSpace X] (f : X → ℝ) : Prop := Measurable f ∧ ∀ n : ℕ, ∃ C, ∀ x, |f x| * (1+‖x‖)^n ≤ C
structure Lin {X : Type} (P : (X → ℝ) → Prop) : Prop where
  zero : P fun _ => 0
  add : ∀ {f g}, P f → P g → P fun x => f x + g x
  smul : ∀ (c : ℝ) {f}, P f → P fun x => c * f x
structure Form {X : Type} (P : (X → ℝ) → Prop) (B : (X → ℝ) → (X → ℝ) → ℝ) : Prop where
  lin : Lin P
  symm : ∀ f g, B f g = B g f
  addl : ∀ {f g h}, P f → P g → P h → B (fun x => f x + g x) h = B f h + B g h
  smull : ∀ (c : ℝ) {f g}, P f → P g → B (fun x => c * f x) g = c * B f g
  pos : ∀ f, 0 ≤ B f f
section
variable {X ι κ : Type} {P : (X → ℝ) → Prop} {B : (X → ℝ) → (X → ℝ) → ℝ} {f g h : X → ℝ} {s : Finset ι} {t : Finset κ} {u : ι → X → ℝ} {v : κ → X → ℝ}
lemma Lin.sum (L : Lin P) (hu : ∀ i ∈ s, P (u i)) : P fun x => ∑ i ∈ s, u i x := by
  classical
  induction s using Finset.induction_on with
  --> hu : ∀ i ∈ ∅, P (u i)  ⊢ P fun x => ∑ i ∈ ∅, u i x
  | empty => simpa using L.zero
  --> a : ι;  ha : a ∉ s;  ih : (∀ i ∈ s, P (u i)) → P fun x => ∑ i ∈ s, u i x
  --> hu : ∀ i ∈ insert a s, P (u i)  ⊢ P fun x => ∑ i ∈ insert a s, u i x
  | insert a s ha ih => simp only [sum_insert ha]; /-> ⊢ P fun x => u a x + ∑ i ∈ s, u i x -/ exact L.add (hu a (by simp)) (ih fun i hi => hu i (by simp [hi]))
lemma Lin.comb (L : Lin P) (c : ι → ℝ) (hu : ∀ i ∈ s, P (u i)) : P fun x => ∑ i ∈ s, c i * u i x := L.sum fun i hi => L.smul _ (hu i hi)
lemma Lin.sub (L : Lin P) (hf : P f) (hg : P g) : P fun x => f x - g x := by
  simpa [sub_eq_add_neg] using L.add hf (L.smul (-1) hg)
lemma Form.suml (F : Form P B) (hu : ∀ i ∈ s, P (u i)) (hg : P g) : B (fun x => ∑ i ∈ s, u i x) g = ∑ i ∈ s, B (u i) g := by
  classical
  induction s using Finset.induction_on with
  --> hu : ∀ i ∈ ∅, P (u i)  ⊢ B (fun x => ∑ i ∈ ∅, u i x) g = ∑ i ∈ ∅, B (u i) g
  | empty => simpa using F.smull 0 hg hg
  | insert a s ha ih =>
    --> a : ι;  ha : a ∉ s;  ih : (∀ i ∈ s, P (u i)) → B (fun x => ∑ i ∈ s, u i x) g = ∑ i ∈ s, B (u i) g
    --> hu : ∀ i ∈ insert a s, P (u i)
    --> ⊢ B (fun x => ∑ i ∈ insert a s, u i x) g = ∑ i ∈ insert a s, B (u i) g
    have : ∀ i ∈ s, P (u i) := fun i hi => hu i (by simp [hi])
    simp only [sum_insert ha]; /-> ⊢ B (fun x => u a x + ∑ i ∈ s, u i x) g = B (u a) g + ∑ i ∈ s, B (u i) g -/ rw [F.addl (hu a (by simp)) (F.lin.sum this) hg, ih this]
lemma Form.combl (F : Form P B) (c : ι → ℝ) (hu : ∀ i ∈ s, P (u i)) (hg : P g) : B (fun x => ∑ i ∈ s, c i * u i x) g = ∑ i ∈ s, c i * B (u i) g := by
  rw [F.suml (fun i hi => F.lin.smul _ (hu i hi)) hg]; /-> ⊢ ∑ i ∈ s, B (fun x => c i * u i x) g = ∑ i ∈ s, c i * B (u i) g -/ exact sum_congr rfl fun i hi => F.smull _ (hu i hi) hg
lemma Form.combr (F : Form P B) (c : ι → ℝ) (hu : ∀ i ∈ s, P (u i)) (hg : P g) : B g (fun x => ∑ i ∈ s, c i * u i x) = ∑ i ∈ s, c i * B g (u i) := by
  rw [F.symm, F.combl c hu hg]; /-> ⊢ ∑ i ∈ s, c i * B (u i) g = ∑ i ∈ s, c i * B g (u i) -/ exact sum_congr rfl fun i _ => by rw [F.symm]
lemma Form.comb (F : Form P B) (c : ι → ℝ) (d : κ → ℝ) (hu : ∀ i ∈ s, P (u i)) (hv : ∀ i ∈ t, P (v i)) : B (fun x => ∑ i ∈ s, c i * u i x) (fun x => ∑ i ∈ t, d i * v i x) = ∑ i ∈ s, ∑ j ∈ t, c i * d j * B (u i) (v j) := by
  rw [F.combl c hu (F.lin.comb d hv)]; /-> ⊢ (∑ i ∈ s, c i * B (u i) fun x => ∑ i ∈ t, d i * v i x) = ∑ i ∈ s, ∑ j ∈ t, c i * d j * B (u i) (v j) -/ exact sum_congr rfl fun i hi => by simp only [F.combr d hv (hu i hi), mul_sum, mul_assoc]
lemma Form.subl (F : Form P B) (hf : P f) (hg : P g) (hh : P h) : B (fun x => f x - g x) h = B f h - B g h := by
  have := F.addl hf (F.lin.smul (-1) hg) hh
  --> this : B (fun x => f x + -1 * g x) h = B f h + B (fun x => -1 * g x) h
  rw [F.smull _ hg hh] at this; /-> this : B (fun x => f x + -1 * g x) h = B f h + -1 * B g h -/ simpa [sub_eq_add_neg] using this
lemma Form.add2 (F : Form P B) (hf : P f) (hg : P g) : B (fun x => f x + g x) (fun x => f x + g x) = B f f + 2 * B f g + B g g := by
  rw [F.addl hf hg (F.lin.add hf hg), F.symm f, F.symm g, F.addl hf hg hf, F.addl hf hg hg, F.symm g f]; /-> ⊢ B f f + B f g + (B f g + B g g) = B f f + 2 * B f g + B g g -/ ring
lemma Form.sub2 (F : Form P B) (hf : P f) (hg : P g) : B (fun x => f x - g x) (fun x => f x - g x) = B f f - 2 * B f g + B g g := by
  rw [F.subl hf hg (F.lin.sub hf hg), F.symm f, F.symm g, F.subl hf hg hf, F.subl hf hg hg, F.symm g f]; /-> ⊢ B f f - B f g - (B f g - B g g) = B f f - 2 * B f g + B g g -/ ring
lemma Form.quad (F : Form P B) (hf : P f) (hg : P g) (c : ℝ) : 0 ≤ B f f + 2*c * B f g + c^2 * B g g := by
  have h := F.lin.smul c hg
  --> h : P fun x => c * g x
  have := F.pos (fun x => f x + c * g x)
  --> this : 0 ≤ B (fun x => f x + c * g x) fun x => f x + c * g x
  rw [F.add2 hf h, F.smull c hg h, F.symm g, F.symm f (fun x => c * g x), F.smull c hg hf, F.smull c hg hg, F.symm g f] at this; /-> this : 0 ≤ B f f + 2 * (c * B f g) + c * (c * B g g) -/ linarith
lemma Form.young (F : Form P B) (hf : P f) (hg : P g) {c : ℝ} (hc : 0 < c) : |2 * B f g| ≤ B f f / c + c * B g g := by
  have a := F.quad hf hg c; have b := F.quad hf hg (-c)
  --> a : 0 ≤ B f f + 2 * c * B f g + c ^ 2 * B g g;  b : 0 ≤ B f f + 2 * -c * B f g + (-c) ^ 2 * B g g
  have : B f f / c * c = B f f := by field_simp
  rw [abs_le]; /-> ⊢ -(B f f / c + c * B g g) ≤ 2 * B f g ∧ 2 * B f g ≤ B f f / c + c * B g g -/ constructor <;> apply le_of_mul_le_mul_right _ hc <;> nlinarith
lemma Form.cs (F : Form P B) (hu : ∀ i ∈ s, P (u i)) (p : ι → ℝ) (hp : ∀ i ∈ s, 0 < p i) (h1 : ∑ i ∈ s, p i ≤ 1) : B (fun x => ∑ i ∈ s, u i x) (fun x => ∑ i ∈ s, u i x) ≤ ∑ i ∈ s, B (u i) (u i) / p i := by
  have h := F.lin.sum hu
  --> h : P fun x => ∑ i ∈ s, u i x
  have := sum_le_sum fun i hi => (abs_le.1 (F.young (hu i hi) h (hp i hi))).2
  --> this : (∑ i ∈ s, 2 * B (u i) fun x => ∑ i ∈ s, u i x) ≤ ∑ i ∈ s, (B (u i) (u i) / p i + p i * B (fun x => ∑ i ∈ s, u i x) fun x => ∑ i ∈ s, u i x)
  rw [← mul_sum, ← F.suml hu h, sum_add_distrib, ← sum_mul] at this
  --> this : (2 * …) ≤ ∑ x ∈ s, B (u x) (u x) / p x + (∑ i ∈ s, p i) * B (fun x => ∑ i ∈ s, u i x) fun x => ∑ i ∈ s, u i x
  nlinarith [F.pos (fun x => ∑ i ∈ s, u i x)]
lemma Form.proj (F : Form P B) (hu : ∀ i ∈ s, P (u i)) (hf : P f) : ∃ c : ι → ℝ, ∀ j ∈ s, B (fun x => f x - ∑ i ∈ s, c i * u i x) (u j) = 0 := by
  classical
  induction s using Finset.induction_on generalizing f with
  --> hu : ∀ i ∈ ∅, P (u i)  ⊢ ∃ c, ∀ j ∈ ∅, B (fun x => f x - ∑ i ∈ ∅, c i * u i x) (u j) = 0
  | empty => simp
  | insert a s ha ih =>
    --> a : ι;  ha : a ∉ s
    --> ih : ∀ {f : X → ℝ}, (∀ i ∈ s, P (u i)) → P f → ∃ c, ∀ j ∈ s, B (fun x => f x - ∑ i ∈ s, c i * u i x) (u j) = 0
    --> hu : ∀ i ∈ insert a s, P (u i)
    --> ⊢ ∃ c, ∀ j ∈ insert a s, B (fun x => f x - ∑ i ∈ insert a s, c i * u i x) (u j) = 0
    have hs : ∀ i ∈ s, P (u i) := fun i hi => hu i (by simp [hi])
    have hA := hu a (by simp)
    --> hA : P (u a)
    obtain ⟨c, hc⟩ := ih hs hf
    --> c : ι → ℝ;  hc : ∀ j ∈ s, B (fun x => f x - ∑ i ∈ s, c i * u i x) (u j) = 0
    obtain ⟨d, hd⟩ := ih hs hA
    --> d : ι → ℝ;  hd : ∀ j ∈ s, B (fun x => u a x - ∑ i ∈ s, d i * u i x) (u j) = 0
    have p1 := F.lin.sub hf (F.lin.comb c hs)
    --> p1 : P fun x => f x - ∑ i ∈ s, c i * u i x
    have p2 := F.lin.sub hA (F.lin.comb d hs)
    --> p2 : P fun x => u a x - ∑ i ∈ s, d i * u i x
    set r := fun x => f x - ∑ i ∈ s, c i * u i x
    set w := fun x => u a x - ∑ i ∈ s, d i * u i x
    obtain ⟨k, hk⟩ : ∃ k, B r w = k * B w w := by
      by_cases h : B w w = 0
      --> h : B w w = 0
      · refine ⟨0, ?_⟩
        --> ⊢ B r w = 0 * B w w
        have := discrim_le_zero (a := B w w) (b := 2*B r w) (c := B r r) fun x => by nlinarith [F.quad p1 p2 x]
        --> this : discrim (B w w) (2 * B r w) (B r r) ≤ 0
        simpa [discrim, h] using this
      --> h : ¬B w w = 0
      · exact ⟨B r w / B w w, by field_simp⟩
    refine ⟨fun i => if i = a then k else c i - k * d i, ?_⟩
    --> ⊢ ∀ j ∈ insert a s, B (fun x => f x - ∑ i ∈ insert a s, (fun i => if i = a then k else c i - k * d i) i * u i x) (u j) = 0
    have e : (fun x => f x - ∑ i ∈ insert a s, (if i = a then k else c i - k * d i) * u i x) = fun x => r x - k * w x := by
      ext x; rw [sum_insert ha, sum_congr rfl (g := fun i => c i * u i x - k * (d i * u i x)) fun i hi => by rw [if_neg (by rintro rfl; exact ha hi)]; /-> x : X;  i : ι;  hi : i ∈ s  ⊢ (c i - k * d i) * u i x = c i * u i x - k * (d i * u i x) -/ ring]
      --> x : X
      --> ⊢ f x - ((if a = a then k else c a - k * d a) * u a x + ∑ i ∈ s, (c i * u i x - k * (d i * u i x))) = r x - k * w x
      simp [r, w, ← mul_sum]; /-> ⊢ f x - (k * u a x + (∑ x_1 ∈ s, c x_1 * u x_1 x - k * ∑ i ∈ s, d i * u i x)) = f x - ∑ x_1 ∈ s, c x_1 * u x_1 x - k * (u a x - ∑ i ∈ s, d i * u i x) -/ ring
    rw [e]
    --> ⊢ ∀ j ∈ insert a s, B (fun x => r x - k * w x) (u j) = 0
    have p3 := F.lin.sub p1 (F.lin.smul k p2)
    --> p3 : P fun x => r x - k * w x
    have e2 : ∀ {g}, P g → B (fun x => r x - k * w x) g = B r g - k * B w g := fun hg => by rw [F.subl p1 (F.lin.smul k p2) hg, F.smull k p2 hg]
    have z : ∀ j ∈ s, B (fun x => r x - k * w x) (u j) = 0 := fun j hj => by rw [e2 (hs j hj), hc j hj, hd j hj]; /-> j : ι;  hj : j ∈ s  ⊢ 0 - k * 0 = 0 -/ ring
    rw [forall_mem_insert]; refine ⟨?_, z⟩
    --> ⊢ B (fun x => r x - k * w x) (u a) = 0
    have h1 := F.subl hA (F.lin.comb d hs) p3
    --> h1 : (B (fun x => u a x - ∑ i ∈ s, d i * u i x) fun x => r x - k * w x) = (B (u a) fun x => r x - k * w x) - B (fun x => ∑ i ∈ s, d i * u i x) fun x => r x - k * w x
    rw [F.combl d hs p3, sum_eq_zero (fun j hj => by rw [F.symm, z j hj, mul_zero]), F.symm, F.symm (u a), e2 p2] at h1
    --> h1 : B r w - k * B w w = B (fun x => r x - k * w x) (u a) - 0
    linarith
end
section
variable {X Y : Type} [NormedAddCommGroup X] [MeasurableSpace X] [NormedAddCommGroup Y] [MeasurableSpace Y] {f g : X → ℝ}
lemma Dec.bd (h : Dec f) : ∃ C, ∀ x, |f x| ≤ C := by simpa using h.2 0
lemma Tem.of_bd (h : Measurable f) (b : ∃ C, ∀ x, |f x| ≤ C) : Tem f := ⟨h, 0, by simpa using b⟩
lemma Dec.mod (h : Dec f) : Tem f := .of_bd h.1 h.bd
lemma Tem.const (c : ℝ) : Tem fun _ : X => c := .of_bd measurable_const ⟨_, fun _ => le_rfl⟩
lemma Tem.mul (h : Tem f) (k : Dec g) : Dec fun x => f x * g x := by
  obtain ⟨m, C, hC⟩ := h.2
  --> m : ℕ;  C : ℝ;  hC : ∀ (x : X), |f x| ≤ C * (1 + ‖x‖) ^ m
  have : 0 ≤ C := (abs_nonneg _).trans (by simpa using hC 0)
  refine ⟨h.1.mul k.1, fun n => ?_⟩
  --> n : ℕ  ⊢ ∃ C, ∀ (x : X), |(fun x => f x * g x) x| * (1 + ‖x‖) ^ n ≤ C
  obtain ⟨D, hD⟩ := k.2 (m+n)
  --> D : ℝ;  hD : ∀ (x : X), |g x| * (1 + ‖x‖) ^ (m + n) ≤ D
  refine ⟨C*D, fun x => ?_⟩
  --> x : X  ⊢ |(fun x => f x * g x) x| * (1 + ‖x‖) ^ n ≤ C * D
  rw [abs_mul]; grw [hC x, ← hD x]; apply le_of_eq; /-> ⊢ C * (1 + ‖x‖) ^ m * |g x| * (1 + ‖x‖) ^ n = C * (|g x| * (1 + ‖x‖) ^ (m + n)) -/ ring
lemma Dec.mul (h : Dec f) (k : Dec g) : Dec fun x => f x * g x := h.mod.mul k
lemma Dec.sq (h : Dec f) : Dec fun x => f x ^ 2 := by simpa only [pow_two] using h.mul h
lemma Dec.smul (h : Dec f) (c : ℝ) : Dec fun x => c * f x := (Tem.const c).mul h
lemma Dec.add (h : Dec f) (k : Dec g) : Dec fun x => f x + g x := …  -- left out, as it's much like another proof
lemma decL : Lin (Dec (X := X)) := ⟨⟨measurable_const, fun n => ⟨0, by simp⟩⟩, Dec.add, fun c _ h => h.smul c⟩
lemma Dec.sub (h : Dec f) (k : Dec g) : Dec fun x => f x - g x := decL.sub h k
lemma Dec.congr (h : Dec f) (e : ∀ x, g x = f x) : Dec g := by rwa [funext e]
lemma Dec.comp (h : Dec f) {T : Y → X} (m : Measurable T) (K : ℝ) (hK : 0 ≤ K) (b : ∀ y, ‖y‖ ≤ ‖T y‖ + K) : Dec fun y => f (T y) := by
  refine ⟨h.1.comp m, fun n => ?_⟩
  --> n : ℕ  ⊢ ∃ C, ∀ (x : Y), |(fun y => f (T y)) x| * (1 + ‖x‖) ^ n ≤ C
  obtain ⟨C, hC⟩ := h.2 n
  --> C : ℝ;  hC : ∀ (x : X), |f x| * (1 + ‖x‖) ^ n ≤ C
  refine ⟨C*(1+K)^n, fun y => ?_⟩
  --> y : Y  ⊢ |(fun y => f (T y)) y| * (1 + ‖y‖) ^ n ≤ C * (1 + K) ^ n
  have : 1+‖y‖ ≤ (1+‖T y‖)*(1+K) := by nlinarith [b y, norm_nonneg (T y)]
  grw [this, mul_pow, ← mul_assoc, hC]
lemma Tem.comp (h : Tem f) {T : Y → X} (m : Measurable T) (b : ∀ y, ‖T y‖ ≤ ‖y‖) : Tem fun y => f (T y) := by
  obtain ⟨n, C, hC⟩ := h.2
  --> n : ℕ;  C : ℝ;  hC : ∀ (x : X), |f x| ≤ C * (1 + ‖x‖) ^ n
  have : 0 ≤ C := (abs_nonneg _).trans (by simpa using hC 0)
  exact ⟨h.1.comp m, n, C, fun y => by grw [hC, b]⟩
variable [BorelSpace X]
lemma Dec.shift (h : Dec f) (c : X) : Dec fun x => f (x-c) := h.comp (continuous_sub_right c).measurable ‖c‖ (norm_nonneg _) fun y => norm_le_norm_sub_add _ _
lemma Dec.cs (h : Continuous f) (k : HasCompactSupport f) : Dec f := …  -- left out, as it's much like another proof
lemma dec_gauss {a : ℝ} (h : 0 < a) : Dec fun x : X => exp (-a*‖x‖^2) := by
  refine ⟨by fun_prop, fun n => ⟨exp (n^2/a), fun x => ?_⟩⟩
  --> n : ℕ;  x : X  ⊢ |(fun x => exp (-a * ‖x‖ ^ 2)) x| * (1 + ‖x‖) ^ n ≤ exp (↑n ^ 2 / a)
  rw [Real.abs_exp, add_comm]; grw [Real.add_one_le_exp ‖x‖]
  --> ⊢ exp (-a * ‖x‖ ^ 2) * exp ‖x‖ ^ n ≤ exp (↑n ^ 2 / a)
  rw [← Real.exp_nat_mul, ← Real.exp_add, Real.exp_le_exp, le_div_iff₀ h]; /-> ⊢ (-a * ‖x‖ ^ 2 + ↑n * ‖x‖) * a ≤ ↑n ^ 2 -/ nlinarith [sq_nonneg (a*‖x‖-n/2), sq_nonneg (n:ℝ)]
lemma Tem.pow (h : Tem f) (n : ℕ) (k : Dec g) : Dec fun x => f x ^ n * g x := by
  induction n with
  --> ⊢ Dec fun x => f x ^ 0 * g x
  | zero => simpa using k
  --> ih : Dec fun x => f x ^ n * g x  ⊢ Dec fun x => f x ^ (n + 1) * g x
  | succ n ih => exact (h.mul ih).congr fun x => by ring
end
lemma mod_id : Tem fun x : ℝ => x := ⟨measurable_id, 1, 1, by simp⟩
lemma mod_co (j : Fin 3) : Tem fun x : Space => x j := mod_id.comp (by fun_prop) fun x => PiLp.norm_apply_le x j
lemma mod_dist (c : Space) : Tem fun x : Space => ‖x-c‖ := ⟨by fun_prop, 1, 1+‖c‖, fun x => by rw [abs_norm]; /-> ⊢ ‖x - c‖ ≤ (1 + ‖c‖) * (1 + ‖x‖) ^ 1 -/ nlinarith [norm_sub_le x c, norm_nonneg x, norm_nonneg c]⟩
def ip {X : Type} [MeasureSpace X] (f g : X → ℝ) : ℝ := ∫ x, f x * g x
section
variable {X : Type} [NormedAddCommGroup X] [NormedSpace ℝ X] [FiniteDimensional ℝ X] [MeasureSpace X] [BorelSpace X] [(volume : Measure X).IsAddHaarMeasure] {f g : X → ℝ}
lemma int_w : ∃ n : ℕ, Integrable fun x : X => ((1+‖x‖)^n)⁻¹ := by
  refine ⟨Module.finrank ℝ X + 1, (integrable_one_add_norm (r := (Module.finrank ℝ X + 1 : ℕ)) (by simp)).congr (.of_forall fun x => ?_)⟩
  dsimp only; rw [Real.rpow_neg (by positivity), Real.rpow_natCast]
lemma Dec.int (h : Dec f) : Integrable f := by
  obtain ⟨n, hn⟩ := int_w (X := X); obtain ⟨C, hC⟩ := h.2 n
  exact (hn.const_mul C).mono' h.1.aestronglyMeasurable (.of_forall fun x => (le_mul_inv_iff₀ (by positivity)).2 (hC x))
lemma ipF : Form (Dec (X := X)) ip := ⟨decL, fun f g => by simp only [ip, mul_comm], fun a b c => by simp only [ip, add_mul]; exact integral_add (a.mul c).int (b.mul c).int, fun c _ _ _ _ => by simp only [ip, mul_assoc, integral_const_mul], fun f => integral_nonneg fun x => mul_self_nonneg _⟩
end
/-- `f` is integrable, with integral `r`. -/
def HI {X : Type} [MeasureSpace X] (f : X → ℝ) (r : ℝ) : Prop := Integrable f ∧ ∫ x, f x = r
section
variable {X ι : Type} [MeasureSpace X] {f g : X → ℝ} {a b : ℝ}
lemma HI.of (h : Integrable f) : HI f (∫ x, f x) := ⟨h, rfl⟩
lemma HI.add (h : HI f a) (k : HI g b) : HI (fun x => f x + g x) (a+b) := ⟨h.1.add k.1, by rw [integral_add h.1 k.1, h.2, k.2]⟩
lemma HI.sub (h : HI f a) (k : HI g b) : HI (fun x => f x - g x) (a-b) := ⟨h.1.sub k.1, by rw [integral_sub h.1 k.1, h.2, k.2]⟩
lemma HI.smul (h : HI f a) (c : ℝ) : HI (fun x => c * f x) (c*a) := ⟨h.1.const_mul c, by rw [integral_const_mul, h.2]⟩
lemma HI.sum (s : Finset ι) {u : ι → X → ℝ} {r : ι → ℝ} (h : ∀ i ∈ s, HI (u i) (r i)) : HI (fun x => ∑ i ∈ s, u i x) (∑ i ∈ s, r i) := ⟨integrable_finset_sum _ fun i hi => (h i hi).1, by rw [integral_finset_sum _ fun i hi => (h i hi).1]; exact sum_congr rfl fun i hi => (h i hi).2⟩
lemma HI.congr (h : HI f a) (e : ∀ x, g x = f x) (k : b = a) : HI g b := by rwa [funext e, k]
lemma HI.le (h : HI f a) (k : HI g b) (e : ∀ x, f x ≤ g x) : a ≤ b := by rw [← h.2, ← k.2]; exact integral_mono h.1 k.1 e
lemma HI.le_ae (h : HI f a) (k : HI g b) (e : ∀ᵐ x, f x ≤ g x) : a ≤ b := by rw [← h.2, ← k.2]; exact integral_mono_ae h.1 k.1 e
end
lemma df_zero : df 0 = 1 := by rw [df]; simp
lemma df_one : df 1 = 0 := by rw [df]; simp
lemma df_two (n : ℕ) : df (n+2) = (n+1) * df n := by rw [df]; simp; left; ring
lemma df_odd : ∀ n, n % 2 ≠ 0 → df n = 0
  | 0, h => by omega
  | 1, _ => df_one
  | n+2, h => by rw [df_two, df_odd n (by omega), mul_zero]
lemma df_pos : ∀ n, n % 2 = 0 → 0 < df n
  | 0, h => by simp [df_zero]
  | 1, _ => by omega
  | n+2, h => by have := df_pos n (by omega); rw [df_two]; /-> this : 0 < df n  ⊢ 0 < (↑n + 1) * df n -/ positivity
def lapm (i j k : ℕ) (x y z : ℝ) : ℝ := i*(i-1:ℕ)*(x^(i-2)*y^j*z^k) + j*(j-1:ℕ)*(x^i*y^(j-2)*z^k) + k*(k-1:ℕ)*(x^i*y^j*z^(k-2))
lemma nsq (x : Space) : ‖x‖^2 = x 0^2 + x 1^2 + x 2^2 := by simp [EuclideanSpace.norm_sq_eq, Fin.sum_univ_three]
lemma mr {a n : ℕ} (h : a ∈ range n) : a < n := mem_range.1 h
macro "sc" i:ident h:ident : tactic => `(tactic| refine Finset.sum_congr rfl fun $i $h => ?_)
def ee (j : Fin 3) : Space := EuclideanSpace.single j 1
def D (j : Fin 3) (f : Space → ℝ) (x : Space) : ℝ := fderiv ℝ f x (ee j)
abbrev CI (f : Space → ℝ) : Prop := ContDiff ℝ (⊤ : ℕ∞) f
section
variable {f g : Space → ℝ} {j : Fin 3} {x : Space}
lemma CI.df (h : CI f) : Differentiable ℝ f := ContDiff.differentiable h (by simp)
lemma ciD (h : CI f) (j : Fin 3) : CI (D j f) := (ContDiff.fderiv_right h (m := (⊤:ℕ∞)) (by simp)).clm_apply contDiff_const
lemma ciL : Lin CI := ⟨contDiff_const, ContDiff.add, fun _ _ h => contDiff_const.mul h⟩
lemma D_add (h : ContDiff ℝ (⊤ : ℕ∞) f) (k : ContDiff ℝ (⊤ : ℕ∞) g) : D j (fun x => f x + g x) = fun x => D j f x + D j g x := by ext x; /-> x : Space  ⊢ D j (fun x => f x + g x) x = D j f x + D j g x -/ simp [D, fderiv_fun_add (CI.df h x) (CI.df k x)]
lemma D_mul (h : ContDiff ℝ (⊤ : ℕ∞) f) (k : ContDiff ℝ (⊤ : ℕ∞) g) : D j (fun x => f x * g x) = fun x => D j f x * g x + f x * D j g x := by ext x; simp [D, fderiv_fun_mul (CI.df h x) (CI.df k x)]; /-> x : Space  ⊢ f x * (fderiv ℝ g x) (ee j) + g x * (fderiv ℝ f x) (ee j) = (fderiv ℝ f x) (ee j) * g x + f x * (fderiv ℝ g x) (ee j) -/ ring
lemma D_const (c : ℝ) : D j (fun _ => c) = fun _ => 0 := by ext x; simp [D]
lemma D_smul (c : ℝ) (k : CI g) : D j (fun x => c * g x) = fun x => c * D j g x := by simp [D_mul contDiff_const k, D_const]
lemma D_comp (h : CI f) {u v : ℝ → ℝ} (k : ∀ t, HasDerivAt u (v t) t) : D j (fun x => u (f x)) = fun x => v (f x) * D j f x := by
  ext x; /-> x : Space  ⊢ D j (fun x => u (f x)) x = v (f x) * D j f x -/ exact congrArg (· (ee j)) ((k (f x)).comp_hasFDerivAt x (h.df x).hasFDerivAt).fderiv
lemma D_pow (h : ContDiff ℝ (⊤ : ℕ∞) f) (n : ℕ) : D j (fun x => f x ^ n) = fun x => n * f x ^ (n-1) * D j f x := D_comp h (hasDerivAt_pow n)
lemma D_exp (h : ContDiff ℝ (⊤ : ℕ∞) f) : D j (fun x => exp (f x)) = fun x => exp (f x) * D j f x := D_comp h Real.hasDerivAt_exp
lemma D_co (i : Fin 3) : D j (fun x => x i) = fun _ => if i = j then 1 else 0 := by
  ext x; rw [D, show (fun x : Space => x i) = EuclideanSpace.proj (𝕜 := ℝ) i from rfl, ContinuousLinearMap.fderiv]; simp [ee]
lemma ci_nsq : CI fun x => ‖x‖^2 := contDiff_norm_sq ℝ
lemma D_nsq : D j (fun x => ‖x‖^2) = fun x => 2 * x j := by
  simp (disch := fun_prop) only [nsq, D_add, D_pow, D_co]; /-> ⊢ (fun x => ((↑2 * x.ofLp 0 ^ (2 - 1) * if 0 = j then 1 else 0) + ↑2 * x.ofLp 1 ^ (2 - 1) * if 1 = j then 1 else 0) + ↑2 * x.ofLp 2 ^ (2 - 1) * if 2 = j then 1 else 0) = fun x => 2 * x.ofLp j -/ fin_cases j <;> simp
lemma D_shift (c : Space) : D j (fun x => f (x-c)) = fun x => D j f (x-c) := by ext x; simp only [D, fderiv_comp_sub]
lemma D_comb {ι : Type} (s : Finset ι) (c : ι → ℝ) {u : ι → Space → ℝ} (h : ∀ i, CI (u i)) : D j (fun x => ∑ i ∈ s, c i * u i x) = fun x => ∑ i ∈ s, c i * D j (u i) x := by
  ext x; rw [D, (HasFDerivAt.fun_sum fun i _ => ((h i).df x).hasFDerivAt.const_mul (c i)).fderiv]; /-> x : Space  ⊢ (∑ i ∈ s, c i • fderiv ℝ (u i) x) (ee j) = ∑ i ∈ s, c i * D j (u i) x -/ simp [D]
structure Sm (f : Space → ℝ) : Prop where
  ci : CI f
  dec : Dec f
  dd : ∀ j, Dec (D j f)
lemma smL : Lin Sm := ⟨⟨ciL.zero, decL.zero, fun j => by rw [D_const]; exact decL.zero⟩, fun a b => ⟨ciL.add a.1 b.1, a.2.add b.2, fun j => by rw [D_add a.1 b.1]; exact (a.3 j).add (b.3 j)⟩, fun c _ a => ⟨ciL.smul c a.1, a.2.smul c, fun j => by rw [D_smul c a.1]; /-> ⊢ Dec fun x => c * D j x✝ x -/ exact (a.3 j).smul c⟩⟩
lemma Sm.cs (h : CI f) (k : HasCompactSupport f) : Sm f := ⟨h, .cs h.continuous k, fun j => .cs (ciD h j).continuous (k.fderiv_apply ℝ _)⟩
lemma Sm.shift (h : Sm f) (c : Space) : Sm fun x => f (x-c) := ⟨ContDiff.comp h.1 (by fun_prop), h.2.shift c, fun j => by rw [D_shift]; /-> ⊢ Dec fun x => D j f (x - c) -/ exact (h.3 j).shift c⟩
lemma Sm.ibp (h : Sm f) (k : Sm g) (j : Fin 3) : ip f (D j g) = - ip (D j f) g :=
  integral_mul_fderiv_eq_neg_fderiv_mul_of_integrable ((h.3 j).mul k.2).int (h.2.mul (k.3 j)).int (h.2.mul k.2).int (fun x _ => h.1.df x) (fun x _ => k.1.df x)
lemma Sm.intD (k : Sm g) (j : Fin 3) : HI (D j g) 0 := by
  refine ⟨(k.3 j).int, ?_⟩
  --> ⊢ ∫ (x : Space), D j g x = 0
  have := integral_mul_fderiv_eq_neg_fderiv_mul_of_integrable (μ := volume) (f := fun _ => (1:ℝ)) (g := g) (v := ee j) (by simp) ((k.3 j).smul 1).int (k.2.smul 1).int (by simp) (fun x _ => k.1.df x)
  --> this : ∫ (x : Space), 1 * (fderiv ℝ g x) (ee j) = -∫ (x : Space), (fderiv ℝ (fun x => 1) x) (ee j) * g x
  simpa [D] using this
def kin (f g : Space → ℝ) : ℝ := ∑ j, ip (D j f) (D j g)
lemma kinF : Form Sm kin := by
  refine ⟨smL, fun f g => sum_congr rfl fun j _ => ipF.symm _ _, fun a b c => ?_, fun c _ _ a b => ?_, fun f => sum_nonneg fun j _ => ipF.pos _⟩
  --> f✝ g✝ h✝ : Space → ℝ;  a : Sm f✝;  b : Sm g✝;  c : Sm h✝
  --> ⊢ kin (fun x => f✝ x + g✝ x) h✝ = kin f✝ h✝ + kin g✝ h✝
  · simp only [kin, D_add a.1 b.1, ipF.addl (a.3 _) (b.3 _) (c.3 _), sum_add_distrib]
  --> c : ℝ;  x✝¹ x✝ : Space → ℝ;  a : Sm x✝¹;  b : Sm x✝  ⊢ kin (fun x => c * x✝¹ x) x✝ = c * kin x✝¹ x✝
  · simp only [kin, D_smul c a.1, ipF.smull c (a.3 _) (b.3 _), mul_sum]
lemma kinI (h : Sm f) (k : Sm g) : HI (fun x => ∑ j, D j f x * D j g x) (kin f g) := HI.sum _ fun j _ => .of ((h.3 j).mul (k.3 j)).int
end
def ga (a : ℝ) (x : Space) : ℝ := exp (-a*‖x‖^2)
lemma ga_ci (a : ℝ) : CI (ga a) := (contDiff_const.mul ci_nsq).exp
lemma ga_D (a : ℝ) (j : Fin 3) : D j (ga a) = fun x => -2*a*(x j * ga a x) := by
  unfold ga; rw [D_exp (contDiff_const.mul ci_nsq), D_smul _ ci_nsq, D_nsq]; ext x; /-> x : Space  ⊢ exp (-a * ‖x‖ ^ 2) * (fun x => -a * (fun x => 2 * x.ofLp j) x) x = -2 * a * (x.ofLp j * exp (-a * ‖x‖ ^ 2)) -/ ring
lemma ga_sm {a : ℝ} (h : 0 < a) : Sm (ga a) := ⟨ga_ci a, dec_gauss h, fun j => by rw [ga_D]; /-> ⊢ Dec fun x => -2 * a * (x.ofLp j * ga a x) -/ exact ((mod_co j).mul (dec_gauss h)).smul _⟩
/-- bounded plus integrable -/
def Sing (k : Space → ℝ) : Prop := Measurable k ∧ ∃ b : Space → ℝ, Measurable b ∧ Integrable b ∧ (∀ x, 0 ≤ b x) ∧ ∀ x, |k x| ≤ 1 + b x
lemma sing_pow (n : ℕ) (h : n ≤ 2) : Sing fun x => 1/‖x‖^n := by
  refine ⟨by fun_prop, fun x => (Set.Icc (0:ℝ) 1).indicator (fun r => 1/r^n) ‖x‖, (Measurable.indicator (by fun_prop) measurableSet_Icc).comp measurable_norm, ?_, fun x => Set.indicator_nonneg (fun r h => by have := h.1; positivity) _, fun x => ?_⟩
  --> ⊢ Integrable (fun x => (Set.Icc 0 1).indicator (fun r => 1 / r ^ n) ‖x‖) volume
  · rw [integrable_fun_norm_addHaar]
    --> ⊢ IntegrableOn (fun y => y ^ (Module.finrank ℝ Space - 1) • (Set.Icc 0 1).indicator (fun r => 1 / r ^ n) y) (Set.Ioi 0) volume
    refine (((continuous_pow (2-n)).integrableOn_Icc (a := (0:ℝ)) (b := 1)).integrable_indicator measurableSet_Icc).integrableOn.congr_fun (fun r hr => ?_) measurableSet_Ioi
    --> r : ℝ;  hr : r ∈ Set.Ioi 0
    --> ⊢ (Set.Icc 0 1).indicator (fun a => a ^ (2 - n)) r = r ^ (Module.finrank ℝ Space - 1) • (Set.Icc 0 1).indicator (fun r => 1 / r ^ n) r
    simp [Set.indicator, pow_sub₀ r (ne_of_gt hr) h]
  --> x : Space
  --> ⊢ |(fun x => 1 / ‖x‖ ^ n) x| ≤ 1 + (fun x => (Set.Icc 0 1).indicator (fun r => 1 / r ^ n) ‖x‖) x
  · rw [abs_of_nonneg (by positivity)]; by_cases h : ‖x‖ ≤ 1
    --> h : ‖x‖ ≤ 1
    --> ⊢ (fun x => 1 / ‖x‖ ^ n) x ≤ 1 + (fun x => (Set.Icc 0 1).indicator (fun r => 1 / r ^ n) ‖x‖) x
    · simp [h]
    --> h : ¬‖x‖ ≤ 1
    --> ⊢ (fun x => 1 / ‖x‖ ^ n) x ≤ 1 + (fun x => (Set.Icc 0 1).indicator (fun r => 1 / r ^ n) ‖x‖) x
    · simp [h]; /-> ⊢ (‖x‖ ^ n)⁻¹ ≤ 1 -/ exact inv_le_one_of_one_le₀ (one_le_pow₀ (by linarith))
lemma sing1 : Sing fun x => 1/‖x‖ := by simpa using sing_pow 1 (by simp)
lemma Sing.int {k f : Space → ℝ} (h : Sing k) (d : Dec f) (c : Space) : Integrable fun x => k (x-c) * f x := by
  obtain ⟨m, b, _, i, p, l⟩ := h; obtain ⟨C, hC⟩ := d.bd
  --> m : Measurable k;  b : Space → ℝ;  left✝ : Measurable b;  i : Integrable b volume
  --> p : ∀ (x : Space), 0 ≤ b x;  l : ∀ (x : Space), |k x| ≤ 1 + b x;  C : ℝ
  --> hC : ∀ (x : Space), |f x| ≤ C
  have := d.1
  --> this : Measurable f
  refine (d.int.abs.add ((i.comp_sub_right c).mul_const C)).mono' (by apply Measurable.aestronglyMeasurable; fun_prop) (.of_forall fun x => ?_)
  --> x : Space  ⊢ ‖k (x - c) * f x‖ ≤ ((fun a => |f a|) + fun x => b (x - c) * C) x
  simp only [norm_mul, Real.norm_eq_abs, Pi.add_apply]; /-> ⊢ |k (x - c)| * |f x| ≤ |f x| + b (x - c) * C -/ nlinarith [hC x, l (x-c), p (x-c), abs_nonneg (f x)]
lemma Sing.int2 {X : Type} [NormedAddCommGroup X] [NormedSpace ℝ X] [FiniteDimensional ℝ X] [MeasureSpace X] [BorelSpace X] [(volume : Measure X).IsAddHaarMeasure] {k : Space → ℝ} {f : X × Space → ℝ} (h : Sing k) (d : Dec f) {c : X → Space} (hc : Measurable c) : Integrable fun x : X × Space => k (x.2-c x.1) * f x := by
  obtain ⟨m, b, mb, i, p, l⟩ := h; obtain ⟨n, hn⟩ := int_w (X := X); obtain ⟨C, hC⟩ := d.2 n
  --> m : Measurable k;  b : Space → ℝ;  mb : Measurable b;  i : Integrable b volume
  --> p : ∀ (x : Space), 0 ≤ b x;  l : ∀ (x : Space), |k x| ≤ 1 + b x;  n : ℕ
  --> hn : Integrable (fun x => ((1 + ‖x‖) ^ n)⁻¹) volume;  C : ℝ
  --> hC : ∀ (x : X × Space), |f x| * (1 + ‖x‖) ^ n ≤ C
  have := d.1
  --> this : Measurable f
  have : (volume : Measure (X × Space)).IsAddHaarMeasure := Measure.prod.instIsAddHaarMeasure _ _
  have I : Integrable fun x : X × Space => b (x.2-c x.1) * (C * ((1+‖x.1‖)^n)⁻¹) := by
    refine (integrable_prod_iff (by apply Measurable.aestronglyMeasurable; fun_prop)).2 ⟨.of_forall fun x => by dsimp only; exact (i.comp_sub_right (c x)).mul_const _, ?_⟩
    --> ⊢ Integrable (fun x => ∫ (y : Space), ‖b ((x, y).2 - c (x, y).1) * (C * ((1 + ‖(x, y).1‖) ^ n)⁻¹)‖) volume
    simp only [norm_mul (b _), integral_mul_const, integral_sub_right_eq_self (fun y => ‖b y‖)]
    --> ⊢ Integrable (fun x => (∫ (x : Space), ‖b x‖ ∂volume) * ‖C * ((1 + ‖x‖) ^ n)⁻¹‖) volume
    exact (hn.const_mul C).norm.const_mul _
  refine (d.int.abs.add I).mono' (by apply Measurable.aestronglyMeasurable; fun_prop) (.of_forall fun x => ?_)
  --> x : X × Space
  --> ⊢ ‖k (x.2 - c x.1) * f x‖ ≤ ((fun a => |f a|) + fun x => b (x.2 - c x.1) * (C * ((1 + ‖x.1‖) ^ n)⁻¹)) x
  have : |f x| ≤ C * ((1+‖x.1‖)^n)⁻¹ := by rw [le_mul_inv_iff₀ (by positivity)]; /-> ⊢ |f x| * (1 + ‖x.1‖) ^ n ≤ C -/ grw [norm_fst_le x, hC]
  simp only [norm_mul, Real.norm_eq_abs, Pi.add_apply]; /-> ⊢ |k (x.2 - c x.1)| * |f x| ≤ |f x| + b (x.2 - c x.1) * (C * ((1 + ‖x.1‖) ^ n)⁻¹) -/ nlinarith [l (x.2-c x.1), p (x.2-c x.1), abs_nonneg (f x)]
lemma ae_ne' (c : Space) : ∀ᵐ x : Space, x ≠ c := by simp [ae_iff]
def hP (a : ℕ) (x y z : ℝ) : ℝ := ∑ t ∈ range (hn a), hc a t * (x^hx a t * y^hy a t * z^hz a t)
def hL (a : ℕ) (x y z : ℝ) : ℝ := ∑ t ∈ range (hn a), hc a t * lapm (hx a t) (hy a t) (hz a t) x y z
def sh (l : ℕ) : Finset ℕ := (range 64).filter (fun a => dg a = l)
lemma hP0 (x y z : ℝ) : hP 0 x y z = 1 ∧ hL 0 x y z = 0 := by
  simp only [hP, hL, lapm, hc, hx, hy, hz, sum_range_succ, sum_range_zero, show hn 0 = 1 from rfl, show hcode 0 0 = 5120512 from rfl]
  constructor <;> norm_num <;> ring
lemma hP1 (x y z : ℝ) : hP 1 x y z = z ∧ hL 1 x y z = 0 := …  -- left out, as it's much like another proof
lemma hP2 (x y z : ℝ) : hP 2 x y z = x ∧ hL 2 x y z = 0 := …  -- left out, as it's much like another proof
lemma hP3 (x y z : ℝ) : hP 3 x y z = y ∧ hL 3 x y z = 0 := by
  simp only [hP, hL, lapm, hc, hx, hy, hz, sum_range_succ, sum_range_zero, show hn 3 = 1 from rfl, show hcode 3 0 = 5120520 from rfl]
  constructor <;> norm_num <;> ring
lemma hP4 (x y z : ℝ) : hP 4 x y z = -x^2 - y^2 + 2*z^2 ∧ hL 4 x y z = 0 := by
  simp only [hP, hL, lapm, hc, hx, hy, hz, sum_range_succ, sum_range_zero, show hn 4 = 3 from rfl, show hcode 4 0 = 5119616 from rfl, show hcode 4 1 = 5119504 from rfl, show hcode 4 2 = 5121026 from rfl]
  constructor <;> norm_num <;> ring
lemma hP5 (x y z : ℝ) : hP 5 x y z = x*z ∧ hL 5 x y z = 0 := …  -- left out, as it's much like another proof
lemma hP6 (x y z : ℝ) : hP 6 x y z = y*z ∧ hL 6 x y z = 0 := by
  simp only [hP, hL, lapm, hc, hx, hy, hz, sum_range_succ, sum_range_zero, show hn 6 = 1 from rfl, show hcode 6 0 = 5120521 from rfl]
  constructor <;> norm_num <;> ring
lemma hP7 (x y z : ℝ) : hP 7 x y z = x^2 - y^2 ∧ hL 7 x y z = 0 := by
  simp only [hP, hL, lapm, hc, hx, hy, hz, sum_range_succ, sum_range_zero, show hn 7 = 2 from rfl, show hcode 7 0 = 5120640 from rfl, show hcode 7 1 = 5119504 from rfl]
  constructor <;> norm_num <;> ring
lemma hP8 (x y z : ℝ) : hP 8 x y z = x*y ∧ hL 8 x y z = 0 := …  -- left out, as it's much like another proof
lemma hP9 (x y z : ℝ) : hP 9 x y z = -3*x^2*z - 3*y^2*z + 2*z^3 ∧ hL 9 x y z = 0 := …  -- left out, as it's much like another proof
lemma hP10 (x y z : ℝ) : hP 10 x y z = -x^3 - x*y^2 + 4*x*z^2 ∧ hL 10 x y z = 0 := …  -- left out, as it's much like another proof
lemma hP11 (x y z : ℝ) : hP 11 x y z = -x^2*y - y^3 + 4*y*z^2 ∧ hL 11 x y z = 0 := by
  simp only [hP, hL, lapm, hc, hx, hy, hz, sum_range_succ, sum_range_zero, show hn 11 = 3 from rfl, show hcode 11 0 = 5119624 from rfl, show hcode 11 1 = 5119512 from rfl, show hcode 11 2 = 5122058 from rfl]
  constructor <;> norm_num <;> ring
lemma hP12 (x y z : ℝ) : hP 12 x y z = x^2*z - y^2*z ∧ hL 12 x y z = 0 := …  -- left out, as it's much like another proof
lemma hP13 (x y z : ℝ) : hP 13 x y z = x*y*z ∧ hL 13 x y z = 0 := …  -- left out, as it's much like another proof
lemma hP14 (x y z : ℝ) : hP 14 x y z = x^3 - 3*x*y^2 ∧ hL 14 x y z = 0 := …  -- left out, as it's much like another proof
lemma hP15 (x y z : ℝ) : hP 15 x y z = 3*x^2*y - y^3 ∧ hL 15 x y z = 0 := by
  simp only [hP, hL, lapm, hc, hx, hy, hz, sum_range_succ, sum_range_zero, show hn 15 = 2 from rfl, show hcode 15 0 = 5121672 from rfl, show hcode 15 1 = 5119512 from rfl]
  constructor <;> norm_num <;> ring
lemma hP16 (x y z : ℝ) : hP 16 x y z = 3*x^4 + 6*x^2*y^2 - 24*x^2*z^2 + 3*y^4 - 24*y^2*z^2 + 8*z^4 ∧ hL 16 x y z = 0 := …  -- left out, as it's much like another proof
lemma hP17 (x y z : ℝ) : hP 17 x y z = -3*x^3*z - 3*x*y^2*z + 4*x*z^3 ∧ hL 17 x y z = 0 := by
  simp only [hP, hL, lapm, hc, hx, hy, hz, sum_range_succ, sum_range_zero, show hn 17 = 3 from rfl, show hcode 17 0 = 5118657 from rfl, show hcode 17 1 = 5118545 from rfl, show hcode 17 2 = 5122115 from rfl]
  constructor <;> norm_num <;> ring
lemma hP18 (x y z : ℝ) : hP 18 x y z = -3*x^2*y*z - 3*y^3*z + 4*y*z^3 ∧ hL 18 x y z = 0 := …  -- left out, as it's much like another proof
lemma hP19 (x y z : ℝ) : hP 19 x y z = -x^4 + 6*x^2*z^2 + y^4 - 6*y^2*z^2 ∧ hL 19 x y z = 0 := by
  simp only [hP, hL, lapm, hc, hx, hy, hz, sum_range_succ, sum_range_zero, show hn 19 = 4 from rfl, show hcode 19 0 = 5119744 from rfl, show hcode 19 1 = 5123202 from rfl, show hcode 19 2 = 5120544 from rfl, show hcode 19 3 = 5116946 from rfl]
  constructor <;> norm_num <;> ring
lemma hP20 (x y z : ℝ) : hP 20 x y z = -x^3*y - x*y^3 + 6*x*y*z^2 ∧ hL 20 x y z = 0 := by
  simp only [hP, hL, lapm, hc, hx, hy, hz, sum_range_succ, sum_range_zero, show hn 20 = 3 from rfl, show hcode 20 0 = 5119688 from rfl, show hcode 20 1 = 5119576 from rfl, show hcode 20 2 = 5123146 from rfl]
  constructor <;> norm_num <;> ring
lemma hP21 (x y z : ℝ) : hP 21 x y z = x^3*z - 3*x*y^2*z ∧ hL 21 x y z = 0 := by
  simp only [hP, hL, lapm, hc, hx, hy, hz, sum_range_succ, sum_range_zero, show hn 21 = 2 from rfl, show hcode 21 0 = 5120705 from rfl, show hcode 21 1 = 5118545 from rfl]
  constructor <;> norm_num <;> ring
lemma hP22 (x y z : ℝ) : hP 22 x y z = 3*x^2*y*z - y^3*z ∧ hL 22 x y z = 0 := …  -- left out, as it's much like another proof
lemma hP23 (x y z : ℝ) : hP 23 x y z = x^4 - 6*x^2*y^2 + y^4 ∧ hL 23 x y z = 0 := …  -- left out, as it's much like another proof
lemma hP24 (x y z : ℝ) : hP 24 x y z = x^3*y - x*y^3 ∧ hL 24 x y z = 0 := by
  simp only [hP, hL, lapm, hc, hx, hy, hz, sum_range_succ, sum_range_zero, show hn 24 = 2 from rfl, show hcode 24 0 = 5120712 from rfl, show hcode 24 1 = 5119576 from rfl]
  constructor <;> norm_num <;> ring
lemma hP25 (x y z : ℝ) : hP 25 x y z = 15*x^4*z + 30*x^2*y^2*z - 40*x^2*z^3 + 15*y^4*z - 40*y^2*z^3 + 8*z^5 ∧ hL 25 x y z = 0 := …  -- left out, as it's much like another proof
lemma hP26 (x y z : ℝ) : hP 26 x y z = x^5 + 2*x^3*y^2 - 12*x^3*z^2 + x*y^4 - 12*x*y^2*z^2 + 8*x*z^4 ∧ hL 26 x y z = 0 := …  -- left out, as it's much like another proof
lemma hP27 (x y z : ℝ) : hP 27 x y z = x^4*y + 2*x^2*y^3 - 12*x^2*y*z^2 + y^5 - 12*y^3*z^2 + 8*y*z^4 ∧ hL 27 x y z = 0 := …  -- left out, as it's much like another proof
lemma hP28 (x y z : ℝ) : hP 28 x y z = -x^4*z + 2*x^2*z^3 + y^4*z - 2*y^2*z^3 ∧ hL 28 x y z = 0 := …  -- left out, as it's much like another proof
lemma hP29 (x y z : ℝ) : hP 29 x y z = -x^3*y*z - x*y^3*z + 2*x*y*z^3 ∧ hL 29 x y z = 0 := …  -- left out, as it's much like another proof
lemma hP30 (x y z : ℝ) : hP 30 x y z = -x^5 + 2*x^3*y^2 + 8*x^3*z^2 + 3*x*y^4 - 24*x*y^2*z^2 ∧ hL 30 x y z = 0 := …  -- left out, as it's much like another proof
lemma hP31 (x y z : ℝ) : hP 31 x y z = -3*x^4*y - 2*x^2*y^3 + 24*x^2*y*z^2 + y^5 - 8*y^3*z^2 ∧ hL 31 x y z = 0 := …  -- left out, as it's much like another proof
lemma hP32 (x y z : ℝ) : hP 32 x y z = x^4*z - 6*x^2*y^2*z + y^4*z ∧ hL 32 x y z = 0 := by
  simp only [hP, hL, lapm, hc, hx, hy, hz, sum_range_succ, sum_range_zero, show hn 32 = 3 from rfl, show hcode 32 0 = 5120769 from rfl, show hcode 32 1 = 5117073 from rfl, show hcode 32 2 = 5120545 from rfl]
  constructor <;> norm_num <;> ring
lemma hP33 (x y z : ℝ) : hP 33 x y z = x^3*y*z - x*y^3*z ∧ hL 33 x y z = 0 := by
  simp only [hP, hL, lapm, hc, hx, hy, hz, sum_range_succ, sum_range_zero, show hn 33 = 2 from rfl, show hcode 33 0 = 5120713 from rfl, show hcode 33 1 = 5119577 from rfl]
  constructor <;> norm_num <;> ring
lemma hP34 (x y z : ℝ) : hP 34 x y z = x^5 - 10*x^3*y^2 + 5*x*y^4 ∧ hL 34 x y z = 0 := by
  simp only [hP, hL, lapm, hc, hx, hy, hz, sum_range_succ, sum_range_zero, show hn 34 = 3 from rfl, show hcode 34 0 = 5120832 from rfl, show hcode 34 1 = 5115088 from rfl, show hcode 34 2 = 5122656 from rfl]
  constructor <;> norm_num <;> ring

-- Left out here: 29 repetitive declarations (hP35, hP36, hP37, …, hP63).
lemma hL_zero {a : ℕ} (h : a < 64) (x y z : ℝ) : hL a x y z = 0 := by
  interval_cases a
  --> h : 0 < 64  ⊢ hL 0 x y z = 0
  exacts [(hP0 x y z).2, (hP1 x y z).2, (hP2 x y z).2, (hP3 x y z).2, (hP4 x y z).2, (hP5 x y z).2, (hP6 x y z).2, (hP7 x y z).2, (hP8 x y z).2, (hP9 x y z).2, (hP10 x y z).2, (hP11 x y z).2, (hP12 x y z).2, (hP13 x y z).2, (hP14 x y z).2, (hP15 x y z).2, (hP16 x y z).2, (hP17 x y z).2, (hP18 x y z).2, (hP19 x y z).2, (hP20 x y z).2, (hP21 x y z).2, (hP22 x y z).2, (hP23 x y z).2, (hP24 x y z).2, (hP25 x y z).2, (hP26 x y z).2, (hP27 x y z).2, (hP28 x y z).2, (hP29 x y z).2, (hP30 x y z).2, (hP31 x y z).2, (hP32 x y z).2, (hP33 x y z).2, (hP34 x y z).2, (hP35 x y z).2, (hP36 x y z).2, (hP37 x y z).2, (hP38 x y z).2, (hP39 x y z).2, (hP40 x y z).2, (hP41 x y z).2, (hP42 x y z).2, (hP43 x y z).2, (hP44 x y z).2, (hP45 x y z).2, (hP46 x y z).2, (hP47 x y z).2, (hP48 x y z).2, (hP49 x y z).2, (hP50 x y z).2, (hP51 x y z).2, (hP52 x y z).2, (hP53 x y z).2, (hP54 x y z).2, (hP55 x y z).2, (hP56 x y z).2, (hP57 x y z).2, (hP58 x y z).2, (hP59 x y z).2, (hP60 x y z).2, (hP61 x y z).2, (hP62 x y z).2, (hP63 x y z).2]
lemma hadd0 (x y z u v w : ℝ) : ∑ a ∈ sh 0, df (2*0+2) / hs a * (hP a x y z * hP a u v w) = ∑ n ∈ range 8, kk 0 n * (x*u+y*v+z*w)^n * ((x^2+y^2+z^2)*(u^2+v^2+w^2))^((0-n)/2) := by
  rw [show sh 0 = Finset.Ico 0 1 by decide +kernel, sum_Ico_eq_sum_range]
  --> ⊢ ∑ k ∈ range (1 - 0), df (2 * 0 + 2) / ↑(hs (0 + k)) * (hP (0 + k) x y z * hP (0 + k) u v w) = …
  simp only [Nat.reduceSub, Nat.reduceAdd, Nat.reduceMul, Nat.reduceDiv, sum_range_succ, sum_range_zero, hP0, show hs 0 = 1 from rfl]
  norm_num [kk, kcode, df_two, df_zero] <;> ring

-- Left out here: 7 repetitive declarations (hadd1, hadd2, hadd3, …, hadd7).
lemma hadd {l : ℕ} (h : l < 8) (x y z u v w : ℝ) : ∑ a ∈ sh l, df (2*l+2) / hs a * (hP a x y z * hP a u v w) = ∑ n ∈ range 8, kk l n * (x*u+y*v+z*w)^n * ((x^2+y^2+z^2)*(u^2+v^2+w^2))^((l-n)/2) := by
  interval_cases l
  --> h : 0 < 8
  --> ⊢ ∑ a ∈ sh 0, df (2 * 0 + 2) / ↑(hs a) * (hP a x y z * hP a u v w) = ∑ n ∈ range 8, kk 0 n * (x * u + y * v + z * w) ^ n * … ^ ((0 - n) / 2)
  exacts [hadd0 x y z u v w, hadd1 x y z u v w, hadd2 x y z u v w, hadd3 x y z u v w, hadd4 x y z u v w, hadd5 x y z u v w, hadd6 x y z u v w, hadd7 x y z u v w]
def HS (i j k : ℕ) : Prop := ∃ L : List (Fin 64 × ℝ), ∀ x y z : ℝ, x^2+y^2+z^2=1 → x^i*y^j*z^k = (L.map fun p => p.2 * hP p.1.val x y z).sum
lemma hS000 : HS 0 0 0 := ⟨[(⟨0, by decide⟩, 1)], fun x y z h => by
  --> ⊢ x ^ 0 * y ^ 0 * z ^ 0 = (List.map (fun p => p.2 * hP (↑p.1) x y z) [(⟨0, ⋯⟩, 1)]).sum
  simp only [List.map, List.sum_cons, List.sum_nil, hP0]
  --> ⊢ x ^ 0 * y ^ 0 * z ^ 0 = 1 * 1 + 0
  linear_combination (0) * h⟩
lemma hS001 : HS 0 0 1 := …  -- left out, as it's much like another proof
lemma hS002 : HS 0 0 2 := ⟨[(⟨0, by decide⟩, 1/3), (⟨4, by decide⟩, 1/3)], fun x y z h => by
  --> ⊢ x ^ 0 * y ^ 0 * z ^ 2 = (List.map (fun p => p.2 * hP (↑p.1) x y z) [(⟨0, ⋯⟩, 1 / 3), (⟨4, ⋯⟩, 1 / 3)]).sum
  simp only [List.map, List.sum_cons, List.sum_nil, hP0, hP4]
  --> ⊢ x ^ 0 * y ^ 0 * z ^ 2 = 1 / 3 * 1 + (1 / 3 * (-x ^ 2 - y ^ 2 + 2 * z ^ 2) + 0)
  linear_combination (1/3) * h⟩
lemma hS003 : HS 0 0 3 := ⟨[(⟨1, by decide⟩, 3/5), (⟨9, by decide⟩, 1/5)], fun x y z h => by
  --> ⊢ x ^ 0 * y ^ 0 * z ^ 3 = (List.map (fun p => p.2 * hP (↑p.1) x y z) [(⟨1, ⋯⟩, 3 / 5), (⟨9, ⋯⟩, 1 / 5)]).sum
  simp only [List.map, List.sum_cons, List.sum_nil, hP1, hP9]
  --> ⊢ x ^ 0 * y ^ 0 * z ^ 3 = 3 / 5 * z + (1 / 5 * (-3 * x ^ 2 * z - 3 * y ^ 2 * z + 2 * z ^ 3) + 0)
  linear_combination (3*z/5) * h⟩
lemma hS004 : HS 0 0 4 := ⟨[(⟨0, by decide⟩, 1/5), (⟨4, by decide⟩, 2/7), (⟨16, by decide⟩, 1/35)], fun x y z h => by
  --> ⊢ x ^ 0 * y ^ 0 * z ^ 4 = (List.map (fun p => p.2 * hP (↑p.1) x y z) [(⟨0, ⋯⟩, 1 / 5), (⟨4, ⋯⟩, 2 / 7), (⟨16, ⋯⟩, 1 / 35)]).sum
  simp only [List.map, List.sum_cons, List.sum_nil, hP0, hP4, hP16]
  --> ⊢ x ^ 0 * y ^ 0 * z ^ 4 = 1 / 5 * 1 + (2 / 7 * (-x ^ 2 - y ^ 2 + 2 * z ^ 2) + (1 / 35 * (3 * x ^ 4 + 6 * x ^ 2 * y ^ 2 - 24 * x ^ 2 * z ^ 2 + 3 * y ^ 4 - 24 * y ^ 2 * z ^ 2 + 8 * z ^ 4) + 0))
  linear_combination (-3*x^2/35 - 3*y^2/35 + 27*z^2/35 + 1/5) * h⟩
lemma hS005 : HS 0 0 5 := ⟨[(⟨1, by decide⟩, 3/7), (⟨9, by decide⟩, 2/9), (⟨25, by decide⟩, 1/63)], fun x y z h => by
  --> ⊢ x ^ 0 * y ^ 0 * z ^ 5 = (List.map (fun p => p.2 * hP (↑p.1) x y z) [(⟨1, ⋯⟩, 3 / 7), (⟨9, ⋯⟩, 2 / 9), (⟨25, ⋯⟩, 1 / 63)]).sum
  simp only [List.map, List.sum_cons, List.sum_nil, hP1, hP9, hP25]
  --> ⊢ x ^ 0 * y ^ 0 * z ^ 5 = 3 / 7 * z + (2 / 9 * (-3 * x ^ 2 * z - 3 * y ^ 2 * z + 2 * z ^ 3) + (1 / 63 * (15 * x ^ 4 * z + 30 * x ^ 2 * y ^ 2 * z - 40 * x ^ 2 * z ^ 3 + 15 * y ^ 4 * z - 40 * y ^ 2 * z ^ 3 + 8 * z ^ 5) + 0))
  linear_combination (-5*x^2*z/21 - 5*y^2*z/21 + 55*z^3/63 + 3*z/7) * h⟩
lemma hS006 : HS 0 0 6 := ⟨[(⟨0, by decide⟩, 1/7), (⟨4, by decide⟩, 5/21), (⟨16, by decide⟩, 3/77), (⟨36, by decide⟩, 1/231)], fun x y z h => by
  --> ⊢ x ^ 0 * y ^ 0 * z ^ 6 = (List.map (fun p => p.2 * hP (↑p.1) x y z) [(⟨0, ⋯⟩, 1 / 7), (⟨4, ⋯⟩, 5 / 21), (⟨16, ⋯⟩, 3 / 77), (⟨36, ⋯⟩, 1 / 231)]).sum
  simp only [List.map, List.sum_cons, List.sum_nil, hP0, hP4, hP16, hP36]
  --> ⊢ x ^ 0 * y ^ 0 * z ^ 6 = 1 / 7 * 1 + (5 / 21 * (-x ^ 2 - y ^ 2 + 2 * z ^ 2) + (3 / 77 * (3 * x ^ 4 + 6 * x ^ 2 * y ^ 2 - 24 * x ^ 2 * z ^ 2 + 3 * y ^ 4 - 24 * y ^ 2 * z ^ 2 + 8 * z ^ 4) + (1 / 231 * (-5 * x ^ 6 - 15 * x ^ 4 * y ^ 2 + 90 * x ^ 4 * z ^ 2 - 15 * x ^ 2 * y ^ 4 + 180 * x ^ 2 * y ^ 2 * z ^ 2 - 120 * x ^ 2 * z ^ 4 - 5 * y ^ 6 + 90 * y ^ 4 * z ^ 2 - 120 * y ^ 2 * z ^ 4 + 16 * z ^ 6) + 0)))
  linear_combination (5*x^4/231 + 10*x^2*y^2/231 - 95*x^2*z^2/231 - 2*x^2/21 + 5*y^4/231 - 95*y^2*z^2/231 - 2*y^2/21 + 215*z^4/231 + 13*z^2/21 + 1/7) * h⟩
lemma hS007 : HS 0 0 7 := ⟨[(⟨1, by decide⟩, 1/3), (⟨9, by decide⟩, 7/33), (⟨25, by decide⟩, 1/39), (⟨49, by decide⟩, 1/429)], fun x y z h => by
  --> ⊢ x ^ 0 * y ^ 0 * z ^ 7 = (List.map (fun p => p.2 * hP (↑p.1) x y z) [(⟨1, ⋯⟩, 1 / 3), (⟨9, ⋯⟩, 7 / 33), (⟨25, ⋯⟩, 1 / 39), (⟨49, ⋯⟩, 1 / 429)]).sum
  simp only [List.map, List.sum_cons, List.sum_nil, hP1, hP9, hP25, hP49]
  linear_combination (35*x^4*z/429 + 70*x^2*y^2*z/429 - 245*x^2*z^3/429 - 10*x^2*z/33 + 35*y^4*z/429 - 245*y^2*z^3/429 - 10*y^2*z/33 + 413*z^5/429 + 25*z^3/33 + z/3) * h⟩
lemma hS010 : HS 0 1 0 := …  -- left out, as it's much like another proof
lemma hS011 : HS 0 1 1 := …  -- left out, as it's much like another proof
lemma hS012 : HS 0 1 2 := …  -- left out, as it's much like another proof
lemma hS013 : HS 0 1 3 := …  -- left out, as it's much like another proof
lemma hS014 : HS 0 1 4 := ⟨[(⟨3, by decide⟩, 3/35), (⟨11, by decide⟩, 2/15), (⟨27, by decide⟩, 1/21)], fun x y z h => by
  --> ⊢ x ^ 0 * y ^ 1 * z ^ 4 = (List.map (fun p => p.2 * hP (↑p.1) x y z) [(⟨3, ⋯⟩, 3 / 35), (⟨11, ⋯⟩, 2 / 15), (⟨27, ⋯⟩, 1 / 21)]).sum
  simp only [List.map, List.sum_cons, List.sum_nil, hP3, hP11, hP27]
  --> ⊢ x ^ 0 * y ^ 1 * z ^ 4 = 3 / 35 * y + (2 / 15 * (-x ^ 2 * y - y ^ 3 + 4 * y * z ^ 2) + (1 / 21 * (x ^ 4 * y + 2 * x ^ 2 * y ^ 3 - 12 * x ^ 2 * y * z ^ 2 + y ^ 5 - 12 * y ^ 3 * z ^ 2 + 8 * y * z ^ 4) + 0))
  linear_combination (-x^2*y/21 - y^3/21 + 13*y*z^2/21 + 3*y/35) * h⟩
lemma hS015 : HS 0 1 5 := ⟨[(⟨6, by decide⟩, 5/21), (⟨18, by decide⟩, 10/77), (⟨38, by decide⟩, 1/33)], fun x y z h => by
  --> ⊢ x ^ 0 * y ^ 1 * z ^ 5 = (List.map (fun p => p.2 * hP (↑p.1) x y z) [(⟨6, ⋯⟩, 5 / 21), (⟨18, ⋯⟩, 10 / 77), (⟨38, ⋯⟩, 1 / 33)]).sum
  simp only [List.map, List.sum_cons, List.sum_nil, hP6, hP18, hP38]
  --> ⊢ x ^ 0 * y ^ 1 * z ^ 5 = 5 / 21 * (y * z) + (10 / 77 * (-3 * x ^ 2 * y * z - 3 * y ^ 3 * z + 4 * y * z ^ 3) + (1 / 33 * (5 * x ^ 4 * y * z + 10 * x ^ 2 * y ^ 3 * z - 20 * x ^ 2 * y * z ^ 3 + 5 * y ^ 5 * z - 20 * y ^ 3 * z ^ 3 + 8 * y * z ^ 5) + 0))
  linear_combination (-5*x^2*y*z/33 - 5*y^3*z/33 + 25*y*z^3/33 + 5*y*z/21) * h⟩
lemma hS016 : HS 0 1 6 := ⟨[(⟨3, by decide⟩, 1/21), (⟨11, by decide⟩, 1/11), (⟨27, by decide⟩, 5/91), (⟨51, by decide⟩, 1/429)], fun x y z h => by
  --> ⊢ x ^ 0 * y ^ 1 * z ^ 6 = (List.map (fun p => p.2 * hP (↑p.1) x y z) [(⟨3, ⋯⟩, 1 / 21), (⟨11, ⋯⟩, 1 / 11), (⟨27, ⋯⟩, 5 / 91), (⟨51, ⋯⟩, 1 / 429)]).sum
  simp only [List.map, List.sum_cons, List.sum_nil, hP3, hP11, hP27, hP51]
  linear_combination (5*x^4*y/429 + 10*x^2*y^3/429 - 125*x^2*y*z^2/429 - 10*x^2*y/231 + 5*y^5/429 - 125*y^3*z^2/429 - 10*y^3/231 + 365*y*z^4/429 + 95*y*z^2/231 + y/21) * h⟩
lemma hS020 : HS 0 2 0 := ⟨[(⟨0, by decide⟩, 1/3), (⟨4, by decide⟩, -1/6), (⟨7, by decide⟩, -1/2)], fun x y z h => by
  --> ⊢ x ^ 0 * y ^ 2 * z ^ 0 = (List.map (fun p => p.2 * hP (↑p.1) x y z) [(⟨0, ⋯⟩, 1 / 3), (⟨4, ⋯⟩, -1 / 6), (⟨7, ⋯⟩, -1 / 2)]).sum
  simp only [List.map, List.sum_cons, List.sum_nil, hP0, hP4, hP7]
  --> ⊢ x ^ 0 * y ^ 2 * z ^ 0 = 1 / 3 * 1 + (-1 / 6 * (-x ^ 2 - y ^ 2 + 2 * z ^ 2) + (-1 / 2 * (x ^ 2 - y ^ 2) + 0))
  linear_combination (1/3) * h⟩
lemma hS021 : HS 0 2 1 := ⟨[(⟨1, by decide⟩, 1/5), (⟨9, by decide⟩, -1/10), (⟨12, by decide⟩, -1/2)], fun x y z h => by
  --> ⊢ x ^ 0 * y ^ 2 * z ^ 1 = (List.map (fun p => p.2 * hP (↑p.1) x y z) [(⟨1, ⋯⟩, 1 / 5), (⟨9, ⋯⟩, -1 / 10), (⟨12, ⋯⟩, -1 / 2)]).sum
  simp only [List.map, List.sum_cons, List.sum_nil, hP1, hP9, hP12]
  --> ⊢ x ^ 0 * y ^ 2 * z ^ 1 = 1 / 5 * z + (-1 / 10 * (-3 * x ^ 2 * z - 3 * y ^ 2 * z + 2 * z ^ 3) + (-1 / 2 * (x ^ 2 * z - y ^ 2 * z) + 0))
  linear_combination (z/5) * h⟩
lemma hS022 : HS 0 2 2 := …  -- left out, as it's much like another proof
lemma hS023 : HS 0 2 3 := ⟨[(⟨1, by decide⟩, 3/35), (⟨9, by decide⟩, -1/90), (⟨12, by decide⟩, -1/6), (⟨25, by decide⟩, -1/126), (⟨28, by decide⟩, -1/6)], fun x y z h => by
  --> ⊢ x ^ 0 * y ^ 2 * z ^ 3 = (List.map (fun p => p.2 * hP (↑p.1) x y z) [(⟨1, ⋯⟩, 3 / 35), (⟨9, ⋯⟩, -1 / 90), (⟨12, ⋯⟩, -1 / 6), (⟨25, ⋯⟩, -1 / 126), (⟨28, ⋯⟩, -1 / 6)]).sum
  simp only [List.map, List.sum_cons, List.sum_nil, hP1, hP9, hP12, hP25, hP28]
  --> ⊢ x ^ 0 * y ^ 2 * z ^ 3 = 3 / 35 * z + (-1 / 90 * (-3 * x ^ 2 * z - 3 * y ^ 2 * z + 2 * z ^ 3) + (-1 / 6 * (x ^ 2 * z - y ^ 2 * z) + (-1 / 126 * (15 * x ^ 4 * z + 30 * x ^ 2 * y ^ 2 * z - 40 * x ^ 2 * z ^ 3 + 15 * y ^ 4 * z - 40 * y ^ 2 * z ^ 3 + 8 * z ^ 5) + (-1 / 6 * (-x ^ 4 * z + 2 * x ^ 2 * z ^ 3 + y ^ 4 * z - 2 * y ^ 2 * z ^ 3) + 0))))
  linear_combination (-x^2*z/21 + 2*y^2*z/7 + 4*z^3/63 + 3*z/35) * h⟩
lemma hS024 : HS 0 2 4 := ⟨[(⟨0, by decide⟩, 1/35), (⟨4, by decide⟩, 1/42), (⟨7, by decide⟩, -1/42), (⟨16, by decide⟩, -2/385), (⟨19, by decide⟩, -3/77), (⟨36, by decide⟩, -1/462), (⟨39, by decide⟩, -1/66)], fun x y z h => by
  --> ⊢ x ^ 0 * y ^ 2 * z ^ 4 = (List.map (fun p => p.2 * hP (↑p.1) x y z) [(⟨0, ⋯⟩, 1 / 35), (⟨4, ⋯⟩, 1 / 42), (⟨7, ⋯⟩, -1 / 42), (⟨16, ⋯⟩, -2 / 385), (⟨19, ⋯⟩, -3 / 77), (⟨36, ⋯⟩, -1 / 462), (⟨39, ⋯⟩, -1 / 66)]).sum
  simp only [List.map, List.sum_cons, List.sum_nil, hP0, hP4, hP7, hP16, hP19, hP36, hP39]
  linear_combination (x^4/231 - 5*x^2*y^2/231 - 4*x^2*z^2/77 - 2*x^2/105 - 2*y^4/77 + 107*y^2*z^2/231 + y^2/35 + 8*z^4/231 + 8*z^2/105 + 1/35) * h⟩
lemma hS025 : HS 0 2 5 := ⟨[(⟨1, by decide⟩, 1/21), (⟨9, by decide⟩, 1/198), (⟨12, by decide⟩, -5/66), (⟨25, by decide⟩, -4/819), (⟨28, by decide⟩, -5/39), (⟨49, by decide⟩, -1/858), (⟨52, by decide⟩, -1/286)], fun x y z h => by
  --> ⊢ x ^ 0 * y ^ 2 * z ^ 5 = (List.map (fun p => p.2 * hP (↑p.1) x y z) [(⟨1, ⋯⟩, 1 / 21), (⟨9, ⋯⟩, 1 / 198), (⟨12, ⋯⟩, -5 / 66), (⟨25, ⋯⟩, -4 / 819), (⟨28, ⋯⟩, -5 / 39), (⟨49, ⋯⟩, -1 / 858), (⟨52, ⋯⟩, -1 / 286)]).sum
  simp only [List.map, List.sum_cons, List.sum_nil, hP1, hP9, hP12, hP25, hP28, hP49, hP52]
  linear_combination (5*x^4*z/429 - 35*x^2*y^2*z/429 - 20*x^2*z^3/429 - 10*x^2*z/231 - 40*y^4*z/429 + 265*y^2*z^3/429 + 25*y^2*z/231 + 8*z^5/429 + 40*z^3/693 + z/21) * h⟩
lemma hS030 : HS 0 3 0 := ⟨[(⟨3, by decide⟩, 3/5), (⟨11, by decide⟩, -3/20), (⟨15, by decide⟩, -1/4)], fun x y z h => by
  --> ⊢ x ^ 0 * y ^ 3 * z ^ 0 = (List.map (fun p => p.2 * hP (↑p.1) x y z) [(⟨3, ⋯⟩, 3 / 5), (⟨11, ⋯⟩, -3 / 20), (⟨15, ⋯⟩, -1 / 4)]).sum
  simp only [List.map, List.sum_cons, List.sum_nil, hP3, hP11, hP15]
  --> ⊢ x ^ 0 * y ^ 3 * z ^ 0 = 3 / 5 * y + (-3 / 20 * (-x ^ 2 * y - y ^ 3 + 4 * y * z ^ 2) + (-1 / 4 * (3 * x ^ 2 * y - y ^ 3) + 0))
  linear_combination (3*y/5) * h⟩
lemma hS031 : HS 0 3 1 := ⟨[(⟨6, by decide⟩, 3/7), (⟨18, by decide⟩, -3/28), (⟨22, by decide⟩, -1/4)], fun x y z h => by
  --> ⊢ x ^ 0 * y ^ 3 * z ^ 1 = (List.map (fun p => p.2 * hP (↑p.1) x y z) [(⟨6, ⋯⟩, 3 / 7), (⟨18, ⋯⟩, -3 / 28), (⟨22, ⋯⟩, -1 / 4)]).sum
  simp only [List.map, List.sum_cons, List.sum_nil, hP6, hP18, hP22]
  --> ⊢ x ^ 0 * y ^ 3 * z ^ 1 = 3 / 7 * (y * z) + (-3 / 28 * (-3 * x ^ 2 * y * z - 3 * y ^ 3 * z + 4 * y * z ^ 3) + (-1 / 4 * (3 * x ^ 2 * y * z - y ^ 3 * z) + 0))
  linear_combination (3*y*z/7) * h⟩
lemma hS032 : HS 0 3 2 := …  -- left out, as it's much like another proof
lemma hS033 : HS 0 3 3 := ⟨[(⟨6, by decide⟩, 1/7), (⟨18, by decide⟩, 3/308), (⟨22, by decide⟩, -3/44), (⟨38, by decide⟩, -1/44), (⟨42, by decide⟩, -1/44)], fun x y z h => by
  --> ⊢ x ^ 0 * y ^ 3 * z ^ 3 = (List.map (fun p => p.2 * hP (↑p.1) x y z) [(⟨6, ⋯⟩, 1 / 7), (⟨18, ⋯⟩, 3 / 308), (⟨22, ⋯⟩, -3 / 44), (⟨38, ⋯⟩, -1 / 44), (⟨42, ⋯⟩, -1 / 44)]).sum
  simp only [List.map, List.sum_cons, List.sum_nil, hP6, hP18, hP22, hP38, hP42]
  --> ⊢ x ^ 0 * y ^ 3 * z ^ 3 = 1 / 7 * (y * z) + (3 / 308 * (-3 * x ^ 2 * y * z - 3 * y ^ 3 * z + 4 * y * z ^ 3) + (-3 / 44 * (3 * x ^ 2 * y * z - y ^ 3 * z) + (-1 / 44 * (5 * x ^ 4 * y * z + 10 * x ^ 2 * y ^ 3 * z - 20 * x ^ 2 * y * z ^ 3 + 5 * y ^ 5 * z - 20 * y ^ 3 * z ^ 3 + 8 * y * z ^ 5) + (-1 / 44 * (-9 * x ^ 4 * y * z - 6 * x ^ 2 * y ^ 3 * z + 24 * x ^ 2 * y * z ^ 3 + 3 * y ^ 5 * z - 8 * y ^ 3 * z ^ 3) + 0))))
  linear_combination (-x^2*y*z/11 + 2*y^3*z/11 + 2*y*z^3/11 + y*z/7) * h⟩
lemma hS034 : HS 0 3 4 := …  -- left out, as it's much like another proof
lemma hS040 : HS 0 4 0 := ⟨[(⟨0, by decide⟩, 1/5), (⟨4, by decide⟩, -1/7), (⟨7, by decide⟩, -3/7), (⟨16, by decide⟩, 3/280), (⟨19, by decide⟩, 1/14), (⟨23, by decide⟩, 1/8)], fun x y z h => by
  --> ⊢ x ^ 0 * y ^ 4 * z ^ 0 = (List.map (fun p => p.2 * hP (↑p.1) x y z) [(⟨0, ⋯⟩, 1 / 5), (⟨4, ⋯⟩, -1 / 7), (⟨7, ⋯⟩, -3 / 7), (⟨16, ⋯⟩, 3 / 280), (⟨19, ⋯⟩, 1 / 14), (⟨23, ⋯⟩, 1 / 8)]).sum
  simp only [List.map, List.sum_cons, List.sum_nil, hP0, hP4, hP7, hP16, hP19, hP23]
  --> ⊢ x ^ 0 * y ^ 4 * z ^ 0 = 1 / 5 * 1 + (-1 / 7 * (-x ^ 2 - y ^ 2 + 2 * z ^ 2) + (-3 / 7 * (x ^ 2 - y ^ 2) + (3 / 280 * (3 * x ^ 4 + 6 * x ^ 2 * y ^ 2 - 24 * x ^ 2 * z ^ 2 + 3 * y ^ 4 - 24 * y ^ 2 * z ^ 2 + 8 * z ^ 4) + (1 / 14 * (-x ^ 4 + 6 * x ^ 2 * z ^ 2 + y ^ 4 - 6 * y ^ 2 * z ^ 2) + (1 / 8 * (x ^ 4 - 6 * x ^ 2 * y ^ 2 + y ^ 4) + 0)))))
  linear_combination (-3*x^2/35 + 27*y^2/35 - 3*z^2/35 + 1/5) * h⟩
lemma hS041 : HS 0 4 1 := …  -- left out, as it's much like another proof
lemma hS042 : HS 0 4 2 := …  -- left out, as it's much like another proof
lemma hS043 : HS 0 4 3 := ⟨[(⟨1, by decide⟩, 1/35), (⟨9, by decide⟩, -2/165), (⟨12, by decide⟩, -1/11), (⟨25, by decide⟩, -5/2184), (⟨28, by decide⟩, -1/26), (⟨32, by decide⟩, 3/104), (⟨49, by decide⟩, 1/1144), (⟨52, by decide⟩, 1/286), (⟨56, by decide⟩, 1/104)], fun x y z h => by
  --> ⊢ x ^ 0 * y ^ 4 * z ^ 3 = (List.map (fun p => p.2 * hP (↑p.1) x y z) [(⟨1, ⋯⟩, 1 / 35), (⟨9, ⋯⟩, -2 / 165), (⟨12, ⋯⟩, -1 / 11), (⟨25, ⋯⟩, -5 / 2184), (⟨28, ⋯⟩, -1 / 26), (⟨32, ⋯⟩, 3 / 104), (⟨49, ⋯⟩, 1 / 1144), (⟨52, ⋯⟩, 1 / 286), (⟨56, ⋯⟩, 1 / 104)]).sum
  simp only [List.map, List.sum_cons, List.sum_nil, hP1, hP9, hP12, hP25, hP28, hP32, hP49, hP52, hP56]
  linear_combination (x^4*z/143 - 16*x^2*y^2*z/143 - x^2*z^3/143 - 2*x^2*z/77 + 16*y^4*z/143 + 47*y^2*z^3/143 + 12*y^2*z/77 - 2*z^5/143 + z^3/231 + z/35) * h⟩
lemma hS050 : HS 0 5 0 := …  -- left out, as it's much like another proof
lemma hS051 : HS 0 5 1 := …  -- left out, as it's much like another proof
lemma hS052 : HS 0 5 2 := ⟨[(⟨3, by decide⟩, 1/21), (⟨11, by decide⟩, 1/66), (⟨15, by decide⟩, -5/198), (⟨27, by decide⟩, -55/2184), (⟨31, by decide⟩, -35/1872), (⟨35, by decide⟩, 1/208), (⟨51, by decide⟩, 5/3432), (⟨55, by decide⟩, 5/2288), (⟨59, by decide⟩, 1/208)], fun x y z h => by
  --> ⊢ x ^ 0 * y ^ 5 * z ^ 2 = (List.map (fun p => p.2 * hP (↑p.1) x y z) [(⟨3, ⋯⟩, 1 / 21), (⟨11, ⋯⟩, 1 / 66), (⟨15, ⋯⟩, -5 / 198), (⟨27, ⋯⟩, -55 / 2184), (⟨31, ⋯⟩, -35 / 1872), (⟨35, ⋯⟩, 1 / 208), (⟨51, ⋯⟩, 5 / 3432), (⟨55, ⋯⟩, 5 / 2288), (⟨59, ⋯⟩, 1 / 208)]).sum
  simp only [List.map, List.sum_cons, List.sum_nil, hP3, hP11, hP15, hP27, hP31, hP35, hP51, hP55, hP59]
  linear_combination (5*x^4*y/429 - 20*x^2*y^3/429 - 35*x^2*y*z^2/429 - 10*x^2*y/231 + 8*y^5/429 + 265*y^3*z^2/429 + 40*y^3/693 - 40*y*z^4/429 + 25*y*z^2/231 + y/21) * h⟩
lemma hS060 : HS 0 6 0 := …  -- left out, as it's much like another proof
lemma hS061 : HS 0 6 1 := …  -- left out, as it's much like another proof
lemma hS070 : HS 0 7 0 := ⟨[(⟨3, by decide⟩, 1/3), (⟨11, by decide⟩, -7/44), (⟨15, by decide⟩, -35/132), (⟨27, by decide⟩, 5/104), (⟨31, by decide⟩, 35/624), (⟨35, by decide⟩, 21/208), (⟨51, by decide⟩, -35/27456), (⟨55, by decide⟩, -21/9152), (⟨59, by decide⟩, -7/832), (⟨63, by decide⟩, -1/64)], fun x y z h => by
  --> ⊢ x ^ 0 * y ^ 7 * z ^ 0 = (List.map (fun p => p.2 * hP (↑p.1) x y z) [(⟨3, ⋯⟩, 1 / 3), (⟨11, ⋯⟩, -7 / 44), (⟨15, ⋯⟩, -35 / 132), (⟨27, ⋯⟩, 5 / 104), (⟨31, ⋯⟩, 35 / 624), (⟨35, ⋯⟩, 21 / 208), (⟨51, ⋯⟩, -35 / 27456), (⟨55, ⋯⟩, -21 / 9152), (⟨59, ⋯⟩, -7 / 832), (⟨63, ⋯⟩, -1 / 64)]).sum
  simp only [List.map, List.sum_cons, List.sum_nil, hP3, hP11, hP15, hP27, hP31, hP35, hP51, hP55, hP59, hP63]
  linear_combination (35*x^4*y/429 - 245*x^2*y^3/429 + 70*x^2*y*z^2/429 - 10*x^2*y/33 + 413*y^5/429 - 245*y^3*z^2/429 + 25*y^3/33 + 35*y*z^4/429 - 10*y*z^2/33 + y/3) * h⟩
lemma hS100 : HS 1 0 0 := …  -- left out, as it's much like another proof
lemma hS101 : HS 1 0 1 := …  -- left out, as it's much like another proof
lemma hS102 : HS 1 0 2 := …  -- left out, as it's much like another proof
lemma hS103 : HS 1 0 3 := …  -- left out, as it's much like another proof
lemma hS104 : HS 1 0 4 := …  -- left out, as it's much like another proof
lemma hS105 : HS 1 0 5 := ⟨[(⟨5, by decide⟩, 5/21), (⟨17, by decide⟩, 10/77), (⟨37, by decide⟩, 1/33)], fun x y z h => by
  --> ⊢ x ^ 1 * y ^ 0 * z ^ 5 = (List.map (fun p => p.2 * hP (↑p.1) x y z) [(⟨5, ⋯⟩, 5 / 21), (⟨17, ⋯⟩, 10 / 77), (⟨37, ⋯⟩, 1 / 33)]).sum
  simp only [List.map, List.sum_cons, List.sum_nil, hP5, hP17, hP37]
  --> ⊢ x ^ 1 * y ^ 0 * z ^ 5 = 5 / 21 * (x * z) + (10 / 77 * (-3 * x ^ 3 * z - 3 * x * y ^ 2 * z + 4 * x * z ^ 3) + (1 / 33 * (5 * x ^ 5 * z + 10 * x ^ 3 * y ^ 2 * z - 20 * x ^ 3 * z ^ 3 + 5 * x * y ^ 4 * z - 20 * x * y ^ 2 * z ^ 3 + 8 * x * z ^ 5) + 0))
  linear_combination (-5*x^3*z/33 - 5*x*y^2*z/33 + 25*x*z^3/33 + 5*x*z/21) * h⟩
lemma hS106 : HS 1 0 6 := ⟨[(⟨2, by decide⟩, 1/21), (⟨10, by decide⟩, 1/11), (⟨26, by decide⟩, 5/91), (⟨50, by decide⟩, 1/429)], fun x y z h => by
  --> ⊢ x ^ 1 * y ^ 0 * z ^ 6 = (List.map (fun p => p.2 * hP (↑p.1) x y z) [(⟨2, ⋯⟩, 1 / 21), (⟨10, ⋯⟩, 1 / 11), (⟨26, ⋯⟩, 5 / 91), (⟨50, ⋯⟩, 1 / 429)]).sum
  simp only [List.map, List.sum_cons, List.sum_nil, hP2, hP10, hP26, hP50]
  linear_combination (5*x^5/429 + 10*x^3*y^2/429 - 125*x^3*z^2/429 - 10*x^3/231 + 5*x*y^4/429 - 125*x*y^2*z^2/429 - 10*x*y^2/231 + 365*x*z^4/429 + 95*x*z^2/231 + x/21) * h⟩
lemma hS110 : HS 1 1 0 := …  -- left out, as it's much like another proof
lemma hS111 : HS 1 1 1 := …  -- left out, as it's much like another proof
lemma hS112 : HS 1 1 2 := ⟨[(⟨8, by decide⟩, 1/7), (⟨20, by decide⟩, 1/7)], fun x y z h => by
  --> ⊢ x ^ 1 * y ^ 1 * z ^ 2 = (List.map (fun p => p.2 * hP (↑p.1) x y z) [(⟨8, ⋯⟩, 1 / 7), (⟨20, ⋯⟩, 1 / 7)]).sum
  simp only [List.map, List.sum_cons, List.sum_nil, hP8, hP20]
  --> ⊢ x ^ 1 * y ^ 1 * z ^ 2 = 1 / 7 * (x * y) + (1 / 7 * (-x ^ 3 * y - x * y ^ 3 + 6 * x * y * z ^ 2) + 0)
  linear_combination (x*y/7) * h⟩
lemma hS113 : HS 1 1 3 := …  -- left out, as it's much like another proof
lemma hS114 : HS 1 1 4 := ⟨[(⟨8, by decide⟩, 1/21), (⟨20, by decide⟩, 6/77), (⟨40, by decide⟩, 1/33)], fun x y z h => by
  --> ⊢ x ^ 1 * y ^ 1 * z ^ 4 = (List.map (fun p => p.2 * hP (↑p.1) x y z) [(⟨8, ⋯⟩, 1 / 21), (⟨20, ⋯⟩, 6 / 77), (⟨40, ⋯⟩, 1 / 33)]).sum
  simp only [List.map, List.sum_cons, List.sum_nil, hP8, hP20, hP40]
  --> ⊢ x ^ 1 * y ^ 1 * z ^ 4 = 1 / 21 * (x * y) + (6 / 77 * (-x ^ 3 * y - x * y ^ 3 + 6 * x * y * z ^ 2) + (1 / 33 * (x ^ 5 * y + 2 * x ^ 3 * y ^ 3 - 16 * x ^ 3 * y * z ^ 2 + x * y ^ 5 - 16 * x * y ^ 3 * z ^ 2 + 16 * x * y * z ^ 4) + 0))
  linear_combination (-x^3*y/33 - x*y^3/33 + 17*x*y*z^2/33 + x*y/21) * h⟩
lemma hS115 : HS 1 1 5 := …  -- left out, as it's much like another proof
lemma hS120 : HS 1 2 0 := ⟨[(⟨2, by decide⟩, 1/5), (⟨10, by decide⟩, -1/20), (⟨14, by decide⟩, -1/4)], fun x y z h => by
  --> ⊢ x ^ 1 * y ^ 2 * z ^ 0 = (List.map (fun p => p.2 * hP (↑p.1) x y z) [(⟨2, ⋯⟩, 1 / 5), (⟨10, ⋯⟩, -1 / 20), (⟨14, ⋯⟩, -1 / 4)]).sum
  simp only [List.map, List.sum_cons, List.sum_nil, hP2, hP10, hP14]
  --> ⊢ x ^ 1 * y ^ 2 * z ^ 0 = 1 / 5 * x + (-1 / 20 * (-x ^ 3 - x * y ^ 2 + 4 * x * z ^ 2) + (-1 / 4 * (x ^ 3 - 3 * x * y ^ 2) + 0))
  linear_combination (x/5) * h⟩
lemma hS121 : HS 1 2 1 := ⟨[(⟨5, by decide⟩, 1/7), (⟨17, by decide⟩, -1/28), (⟨21, by decide⟩, -1/4)], fun x y z h => by
  --> ⊢ x ^ 1 * y ^ 2 * z ^ 1 = (List.map (fun p => p.2 * hP (↑p.1) x y z) [(⟨5, ⋯⟩, 1 / 7), (⟨17, ⋯⟩, -1 / 28), (⟨21, ⋯⟩, -1 / 4)]).sum
  simp only [List.map, List.sum_cons, List.sum_nil, hP5, hP17, hP21]
  --> ⊢ x ^ 1 * y ^ 2 * z ^ 1 = 1 / 7 * (x * z) + (-1 / 28 * (-3 * x ^ 3 * z - 3 * x * y ^ 2 * z + 4 * x * z ^ 3) + (-1 / 4 * (x ^ 3 * z - 3 * x * y ^ 2 * z) + 0))
  linear_combination (x*z/7) * h⟩
lemma hS122 : HS 1 2 2 := …  -- left out, as it's much like another proof
lemma hS123 : HS 1 2 3 := ⟨[(⟨5, by decide⟩, 1/21), (⟨17, by decide⟩, 1/308), (⟨21, by decide⟩, -3/44), (⟨37, by decide⟩, -1/132), (⟨41, by decide⟩, -1/44)], fun x y z h => by
  --> ⊢ x ^ 1 * y ^ 2 * z ^ 3 = (List.map (fun p => p.2 * hP (↑p.1) x y z) [(⟨5, ⋯⟩, 1 / 21), (⟨17, ⋯⟩, 1 / 308), (⟨21, ⋯⟩, -3 / 44), (⟨37, ⋯⟩, -1 / 132), (⟨41, ⋯⟩, -1 / 44)]).sum
  simp only [List.map, List.sum_cons, List.sum_nil, hP5, hP17, hP21, hP37, hP41]
  --> ⊢ x ^ 1 * y ^ 2 * z ^ 3 = 1 / 21 * (x * z) + (1 / 308 * (-3 * x ^ 3 * z - 3 * x * y ^ 2 * z + 4 * x * z ^ 3) + (-3 / 44 * (x ^ 3 * z - 3 * x * y ^ 2 * z) + (-1 / 132 * (5 * x ^ 5 * z + 10 * x ^ 3 * y ^ 2 * z - 20 * x ^ 3 * z ^ 3 + 5 * x * y ^ 4 * z - 20 * x * y ^ 2 * z ^ 3 + 8 * x * z ^ 5) + (-1 / 44 * (-3 * x ^ 5 * z + 6 * x ^ 3 * y ^ 2 * z + 8 * x ^ 3 * z ^ 3 + 9 * x * y ^ 4 * z - 24 * x * y ^ 2 * z ^ 3) + 0))))
  linear_combination (-x^3*z/33 + 8*x*y^2*z/33 + 2*x*z^3/33 + x*z/21) * h⟩
lemma hS124 : HS 1 2 4 := ⟨[(⟨2, by decide⟩, 1/105), (⟨10, by decide⟩, 7/660), (⟨14, by decide⟩, -1/132), (⟨26, by decide⟩, -1/546), (⟨30, by decide⟩, -1/78), (⟨50, by decide⟩, -1/1716), (⟨54, by decide⟩, -1/572)], fun x y z h => by
  --> ⊢ x ^ 1 * y ^ 2 * z ^ 4 = (List.map (fun p => p.2 * hP (↑p.1) x y z) [(⟨2, ⋯⟩, 1 / 105), (⟨10, ⋯⟩, 7 / 660), (⟨14, ⋯⟩, -1 / 132), (⟨26, ⋯⟩, -1 / 546), (⟨30, ⋯⟩, -1 / 78), (⟨50, ⋯⟩, -1 / 1716), (⟨54, ⋯⟩, -1 / 572)]).sum
  simp only [List.map, List.sum_cons, List.sum_nil, hP2, hP10, hP14, hP26, hP30, hP50, hP54]
  linear_combination (x^5/429 - 7*x^3*y^2/429 - 16*x^3*z^2/429 - 2*x^3/231 - 8*x*y^4/429 + 173*x*y^2*z^2/429 + 5*x*y^2/231 + 16*x*z^4/429 + 4*x*z^2/77 + x/105) * h⟩
lemma hS130 : HS 1 3 0 := ⟨[(⟨8, by decide⟩, 3/7), (⟨20, by decide⟩, -1/14), (⟨24, by decide⟩, -1/2)], fun x y z h => by
  --> ⊢ x ^ 1 * y ^ 3 * z ^ 0 = (List.map (fun p => p.2 * hP (↑p.1) x y z) [(⟨8, ⋯⟩, 3 / 7), (⟨20, ⋯⟩, -1 / 14), (⟨24, ⋯⟩, -1 / 2)]).sum
  simp only [List.map, List.sum_cons, List.sum_nil, hP8, hP20, hP24]
  --> ⊢ x ^ 1 * y ^ 3 * z ^ 0 = 3 / 7 * (x * y) + (-1 / 14 * (-x ^ 3 * y - x * y ^ 3 + 6 * x * y * z ^ 2) + (-1 / 2 * (x ^ 3 * y - x * y ^ 3) + 0))
  linear_combination (3*x*y/7) * h⟩
lemma hS131 : HS 1 3 1 := ⟨[(⟨13, by decide⟩, 1/3), (⟨29, by decide⟩, -1/6), (⟨33, by decide⟩, -1/2)], fun x y z h => by
  --> ⊢ x ^ 1 * y ^ 3 * z ^ 1 = (List.map (fun p => p.2 * hP (↑p.1) x y z) [(⟨13, ⋯⟩, 1 / 3), (⟨29, ⋯⟩, -1 / 6), (⟨33, ⋯⟩, -1 / 2)]).sum
  simp only [List.map, List.sum_cons, List.sum_nil, hP13, hP29, hP33]
  --> ⊢ x ^ 1 * y ^ 3 * z ^ 1 = 1 / 3 * (x * y * z) + (-1 / 6 * (-x ^ 3 * y * z - x * y ^ 3 * z + 2 * x * y * z ^ 3) + (-1 / 2 * (x ^ 3 * y * z - x * y ^ 3 * z) + 0))
  linear_combination (x*y*z/3) * h⟩
lemma hS132 : HS 1 3 2 := …  -- left out, as it's much like another proof
lemma hS133 : HS 1 3 3 := ⟨[(⟨13, by decide⟩, 1/11), (⟨29, by decide⟩, 1/26), (⟨33, by decide⟩, -3/26), (⟨53, by decide⟩, -1/286), (⟨57, by decide⟩, -1/26)], fun x y z h => by
  --> ⊢ x ^ 1 * y ^ 3 * z ^ 3 = (List.map (fun p => p.2 * hP (↑p.1) x y z) [(⟨13, ⋯⟩, 1 / 11), (⟨29, ⋯⟩, 1 / 26), (⟨33, ⋯⟩, -3 / 26), (⟨53, ⋯⟩, -1 / 286), (⟨57, ⋯⟩, -1 / 26)]).sum
  simp only [List.map, List.sum_cons, List.sum_nil, hP13, hP29, hP33, hP53, hP57]
  --> ⊢ x ^ 1 * y ^ 3 * z ^ 3 = 1 / 11 * (x * y * z) + (1 / 26 * (-x ^ 3 * y * z - x * y ^ 3 * z + 2 * x * y * z ^ 3) + (-3 / 26 * (x ^ 3 * y * z - x * y ^ 3 * z) + (-1 / 286 * (15 * x ^ 5 * y * z + 30 * x ^ 3 * y ^ 3 * z - 80 * x ^ 3 * y * z ^ 3 + 15 * x * y ^ 5 * z - 80 * x * y ^ 3 * z ^ 3 + 48 * x * y * z ^ 5) + (-1 / 26 * (-3 * x ^ 5 * y * z + 10 * x ^ 3 * y * z ^ 3 + 3 * x * y ^ 5 * z - 10 * x * y ^ 3 * z ^ 3) + 0))))
  linear_combination (-9*x^3*y*z/143 + 24*x*y^3*z/143 + 24*x*y*z^3/143 + x*y*z/11) * h⟩
lemma hS140 : HS 1 4 0 := ⟨[(⟨2, by decide⟩, 3/35), (⟨10, by decide⟩, -1/30), (⟨14, by decide⟩, -1/6), (⟨26, by decide⟩, 1/168), (⟨30, by decide⟩, 1/48), (⟨34, by decide⟩, 1/16)], fun x y z h => by
  --> ⊢ x ^ 1 * y ^ 4 * z ^ 0 = (List.map (fun p => p.2 * hP (↑p.1) x y z) [(⟨2, ⋯⟩, 3 / 35), (⟨10, ⋯⟩, -1 / 30), (⟨14, ⋯⟩, -1 / 6), (⟨26, ⋯⟩, 1 / 168), (⟨30, ⋯⟩, 1 / 48), (⟨34, ⋯⟩, 1 / 16)]).sum
  simp only [List.map, List.sum_cons, List.sum_nil, hP2, hP10, hP14, hP26, hP30, hP34]
  --> ⊢ x ^ 1 * y ^ 4 * z ^ 0 = 3 / 35 * x + (-1 / 30 * (-x ^ 3 - x * y ^ 2 + 4 * x * z ^ 2) + (-1 / 6 * (x ^ 3 - 3 * x * y ^ 2) + (1 / 168 * (x ^ 5 + 2 * x ^ 3 * y ^ 2 - 12 * x ^ 3 * z ^ 2 + x * y ^ 4 - 12 * x * y ^ 2 * z ^ 2 + 8 * x * z ^ 4) + (1 / 48 * (-x ^ 5 + 2 * x ^ 3 * y ^ 2 + 8 * x ^ 3 * z ^ 2 + 3 * x * y ^ 4 - 24 * x * y ^ 2 * z ^ 2) + (1 / 16 * (x ^ 5 - 10 * x ^ 3 * y ^ 2 + 5 * x * y ^ 4) + 0)))))
  linear_combination (-x^3/21 + 13*x*y^2/21 - x*z^2/21 + 3*x/35) * h⟩
lemma hS141 : HS 1 4 1 := …  -- left out, as it's much like another proof
lemma hS142 : HS 1 4 2 := …  -- left out, as it's much like another proof
lemma hS150 : HS 1 5 0 := ⟨[(⟨8, by decide⟩, 5/21), (⟨20, by decide⟩, -5/77), (⟨24, by decide⟩, -5/11), (⟨40, by decide⟩, 5/528), (⟨44, by decide⟩, 1/22), (⟨48, by decide⟩, 1/16)], fun x y z h => by
  --> ⊢ x ^ 1 * y ^ 5 * z ^ 0 = (List.map (fun p => p.2 * hP (↑p.1) x y z) [(⟨8, ⋯⟩, 5 / 21), (⟨20, ⋯⟩, -5 / 77), (⟨24, ⋯⟩, -5 / 11), (⟨40, ⋯⟩, 5 / 528), (⟨44, ⋯⟩, 1 / 22), (⟨48, ⋯⟩, 1 / 16)]).sum
  simp only [List.map, List.sum_cons, List.sum_nil, hP8, hP20, hP24, hP40, hP44, hP48]
  linear_combination (-5*x^3*y/33 + 25*x*y^3/33 - 5*x*y*z^2/33 + 5*x*y/21) * h⟩
lemma hS151 : HS 1 5 1 := …  -- left out, as it's much like another proof
lemma hS160 : HS 1 6 0 := ⟨[(⟨2, by decide⟩, 1/21), (⟨10, by decide⟩, -1/44), (⟨14, by decide⟩, -5/44), (⟨26, by decide⟩, 5/728), (⟨30, by decide⟩, 5/208), (⟨34, by decide⟩, 15/208), (⟨50, by decide⟩, -5/27456), (⟨54, by decide⟩, -9/9152), (⟨58, by decide⟩, -5/832), (⟨62, by decide⟩, -1/64)], fun x y z h => by
  --> ⊢ x ^ 1 * y ^ 6 * z ^ 0 = (List.map (fun p => p.2 * hP (↑p.1) x y z) [(⟨2, ⋯⟩, 1 / 21), (⟨10, ⋯⟩, -1 / 44), (⟨14, ⋯⟩, -5 / 44), (⟨26, ⋯⟩, 5 / 728), (⟨30, ⋯⟩, 5 / 208), (⟨34, ⋯⟩, 15 / 208), (⟨50, ⋯⟩, -5 / 27456), (⟨54, ⋯⟩, -9 / 9152), (⟨58, ⋯⟩, -5 / 832), (⟨62, ⋯⟩, -1 / 64)]).sum
  simp only [List.map, List.sum_cons, List.sum_nil, hP2, hP10, hP14, hP26, hP30, hP34, hP50, hP54, hP58, hP62]
  linear_combination (5*x^5/429 - 125*x^3*y^2/429 + 10*x^3*z^2/429 - 10*x^3/231 + 365*x*y^4/429 - 125*x*y^2*z^2/429 + 95*x*y^2/231 + 5*x*z^4/429 - 10*x*z^2/231 + x/21) * h⟩
lemma hS200 : HS 2 0 0 := …  -- left out, as it's much like another proof
lemma hS201 : HS 2 0 1 := ⟨[(⟨1, by decide⟩, 1/5), (⟨9, by decide⟩, -1/10), (⟨12, by decide⟩, 1/2)], fun x y z h => by
  --> ⊢ x ^ 2 * y ^ 0 * z ^ 1 = (List.map (fun p => p.2 * hP (↑p.1) x y z) [(⟨1, ⋯⟩, 1 / 5), (⟨9, ⋯⟩, -1 / 10), (⟨12, ⋯⟩, 1 / 2)]).sum
  simp only [List.map, List.sum_cons, List.sum_nil, hP1, hP9, hP12]
  --> ⊢ x ^ 2 * y ^ 0 * z ^ 1 = 1 / 5 * z + (-1 / 10 * (-3 * x ^ 2 * z - 3 * y ^ 2 * z + 2 * z ^ 3) + (1 / 2 * (x ^ 2 * z - y ^ 2 * z) + 0))
  linear_combination (z/5) * h⟩
lemma hS202 : HS 2 0 2 := …  -- left out, as it's much like another proof
lemma hS203 : HS 2 0 3 := …  -- left out, as it's much like another proof
lemma hS204 : HS 2 0 4 := …  -- left out, as it's much like another proof
lemma hS205 : HS 2 0 5 := …  -- left out, as it's much like another proof
lemma hS210 : HS 2 1 0 := …  -- left out, as it's much like another proof
lemma hS211 : HS 2 1 1 := …  -- left out, as it's much like another proof
lemma hS212 : HS 2 1 2 := …  -- left out, as it's much like another proof
lemma hS213 : HS 2 1 3 := …  -- left out, as it's much like another proof
lemma hS214 : HS 2 1 4 := …  -- left out, as it's much like another proof
lemma hS220 : HS 2 2 0 := …  -- left out, as it's much like another proof
lemma hS221 : HS 2 2 1 := …  -- left out, as it's much like another proof
lemma hS222 : HS 2 2 2 := …  -- left out, as it's much like another proof
lemma hS223 : HS 2 2 3 := ⟨[(⟨1, by decide⟩, 1/105), (⟨9, by decide⟩, -2/495), (⟨25, by decide⟩, -5/6552), (⟨32, by decide⟩, -3/104), (⟨49, by decide⟩, 1/3432), (⟨56, by decide⟩, -1/104)], fun x y z h => by
  --> ⊢ x ^ 2 * y ^ 2 * z ^ 3 = (List.map (fun p => p.2 * hP (↑p.1) x y z) [(⟨1, ⋯⟩, 1 / 105), (⟨9, ⋯⟩, -2 / 495), (⟨25, ⋯⟩, -5 / 6552), (⟨32, ⋯⟩, -3 / 104), (⟨49, ⋯⟩, 1 / 3432), (⟨56, ⋯⟩, -1 / 104)]).sum
  simp only [List.map, List.sum_cons, List.sum_nil, hP1, hP9, hP25, hP32, hP49, hP56]
  linear_combination (-8*x^4*z/429 + 83*x^2*y^2*z/429 + 23*x^2*z^3/429 + 5*x^2*z/231 - 8*y^4*z/429 + 23*y^2*z^3/429 + 5*y^2*z/231 - 2*z^5/429 + z^3/693 + z/105) * h⟩
lemma hS230 : HS 2 3 0 := …  -- left out, as it's much like another proof
lemma hS231 : HS 2 3 1 := ⟨[(⟨6, by decide⟩, 1/21), (⟨18, by decide⟩, -3/154), (⟨22, by decide⟩, 1/22), (⟨38, by decide⟩, 1/264), (⟨42, by decide⟩, -1/176), (⟨46, by decide⟩, -1/16)], fun x y z h => by
  --> ⊢ x ^ 2 * y ^ 3 * z ^ 1 = (List.map (fun p => p.2 * hP (↑p.1) x y z) [(⟨6, ⋯⟩, 1 / 21), (⟨18, ⋯⟩, -3 / 154), (⟨22, ⋯⟩, 1 / 22), (⟨38, ⋯⟩, 1 / 264), (⟨42, ⋯⟩, -1 / 176), (⟨46, ⋯⟩, -1 / 16)]).sum
  simp only [List.map, List.sum_cons, List.sum_nil, hP6, hP18, hP22, hP38, hP42, hP46]
  linear_combination (8*x^2*y*z/33 + 2*y^3*z/33 - y*z^3/33 + y*z/21) * h⟩
lemma hS232 : HS 2 3 2 := …  -- left out, as it's much like another proof
lemma hS240 : HS 2 4 0 := …  -- left out, as it's much like another proof
lemma hS241 : HS 2 4 1 := …  -- left out, as it's much like another proof
lemma hS250 : HS 2 5 0 := …  -- left out, as it's much like another proof
lemma hS300 : HS 3 0 0 := …  -- left out, as it's much like another proof
lemma hS301 : HS 3 0 1 := …  -- left out, as it's much like another proof
lemma hS302 : HS 3 0 2 := …  -- left out, as it's much like another proof
lemma hS303 : HS 3 0 3 := …  -- left out, as it's much like another proof
lemma hS304 : HS 3 0 4 := ⟨[(⟨2, by decide⟩, 1/35), (⟨10, by decide⟩, 7/220), (⟨14, by decide⟩, 1/132), (⟨26, by decide⟩, -1/182), (⟨30, by decide⟩, 1/78), (⟨50, by decide⟩, -1/572), (⟨54, by decide⟩, 1/572)], fun x y z h => by
  --> ⊢ x ^ 3 * y ^ 0 * z ^ 4 = (List.map (fun p => p.2 * hP (↑p.1) x y z) [(⟨2, ⋯⟩, 1 / 35), (⟨10, ⋯⟩, 7 / 220), (⟨14, ⋯⟩, 1 / 132), (⟨26, ⋯⟩, -1 / 182), (⟨30, ⋯⟩, 1 / 78), (⟨50, ⋯⟩, -1 / 572), (⟨54, ⋯⟩, 1 / 572)]).sum
  simp only [List.map, List.sum_cons, List.sum_nil, hP2, hP10, hP14, hP26, hP30, hP50, hP54]
  linear_combination (-2*x^5/143 - x^3*y^2/143 + 47*x^3*z^2/143 + x^3/231 + x*y^4/143 - 16*x*y^2*z^2/143 - 2*x*y^2/77 + 16*x*z^4/143 + 12*x*z^2/77 + x/35) * h⟩
lemma hS310 : HS 3 1 0 := …  -- left out, as it's much like another proof
lemma hS311 : HS 3 1 1 := …  -- left out, as it's much like another proof
lemma hS312 : HS 3 1 2 := …  -- left out, as it's much like another proof
lemma hS313 : HS 3 1 3 := …  -- left out, as it's much like another proof
lemma hS320 : HS 3 2 0 := …  -- left out, as it's much like another proof
lemma hS321 : HS 3 2 1 := …  -- left out, as it's much like another proof
lemma hS322 : HS 3 2 2 := …  -- left out, as it's much like another proof
lemma hS330 : HS 3 3 0 := …  -- left out, as it's much like another proof
lemma hS331 : HS 3 3 1 := ⟨[(⟨13, by decide⟩, 1/11), (⟨29, by decide⟩, -1/13), (⟨53, by decide⟩, 3/2288), (⟨61, by decide⟩, -1/16)], fun x y z h => by
  --> ⊢ x ^ 3 * y ^ 3 * z ^ 1 = (List.map (fun p => p.2 * hP (↑p.1) x y z) [(⟨13, ⋯⟩, 1 / 11), (⟨29, ⋯⟩, -1 / 13), (⟨53, ⋯⟩, 3 / 2288), (⟨61, ⋯⟩, -1 / 16)]).sum
  simp only [List.map, List.sum_cons, List.sum_nil, hP13, hP29, hP53, hP61]
  --> ⊢ x ^ 3 * y ^ 3 * z ^ 1 = 1 / 11 * (x * y * z) + (-1 / 13 * (-x ^ 3 * y * z - x * y ^ 3 * z + 2 * x * y * z ^ 3) + (3 / 2288 * (15 * x ^ 5 * y * z + 30 * x ^ 3 * y ^ 3 * z - 80 * x ^ 3 * y * z ^ 3 + 15 * x * y ^ 5 * z - 80 * x * y ^ 3 * z ^ 3 + 48 * x * y * z ^ 5) + (-1 / 16 * (3 * x ^ 5 * y * z - 10 * x ^ 3 * y ^ 3 * z + 3 * x * y ^ 5 * z) + 0)))
  linear_combination (24*x^3*y*z/143 + 24*x*y^3*z/143 - 9*x*y*z^3/143 + x*y*z/11) * h⟩
lemma hS340 : HS 3 4 0 := ⟨[(⟨2, by decide⟩, 1/35), (⟨10, by decide⟩, -3/220), (⟨14, by decide⟩, -5/132), (⟨26, by decide⟩, 3/728), (⟨30, by decide⟩, 5/624), (⟨34, by decide⟩, -3/208), (⟨50, by decide⟩, -1/9152), (⟨54, by decide⟩, -3/9152), (⟨58, by decide⟩, 1/832), (⟨62, by decide⟩, 1/64)], fun x y z h => by
  --> ⊢ x ^ 3 * y ^ 4 * z ^ 0 = (List.map (fun p => p.2 * hP (↑p.1) x y z) [(⟨2, ⋯⟩, 1 / 35), (⟨10, ⋯⟩, -3 / 220), (⟨14, ⋯⟩, -5 / 132), (⟨26, ⋯⟩, 3 / 728), (⟨30, ⋯⟩, 5 / 624), (⟨34, ⋯⟩, -3 / 208), (⟨50, ⋯⟩, -1 / 9152), (⟨54, ⋯⟩, -3 / 9152), (⟨58, ⋯⟩, 1 / 832), (⟨62, ⋯⟩, 1 / 64)]).sum
  simp only [List.map, List.sum_cons, List.sum_nil, hP2, hP10, hP14, hP26, hP30, hP34, hP50, hP54, hP58, hP62]
  linear_combination (-2*x^5/143 + 47*x^3*y^2/143 - x^3*z^2/143 + x^3/231 + 16*x*y^4/143 - 16*x*y^2*z^2/143 + 12*x*y^2/77 + x*z^4/143 - 2*x*z^2/77 + x/35) * h⟩
lemma hS400 : HS 4 0 0 := …  -- left out, as it's much like another proof
lemma hS401 : HS 4 0 1 := ⟨[(⟨1, by decide⟩, 3/35), (⟨9, by decide⟩, -1/15), (⟨12, by decide⟩, 1/3), (⟨25, by decide⟩, 1/168), (⟨28, by decide⟩, -1/6), (⟨32, by decide⟩, 1/8)], fun x y z h => by
  --> ⊢ x ^ 4 * y ^ 0 * z ^ 1 = (List.map (fun p => p.2 * hP (↑p.1) x y z) [(⟨1, ⋯⟩, 3 / 35), (⟨9, ⋯⟩, -1 / 15), (⟨12, ⋯⟩, 1 / 3), (⟨25, ⋯⟩, 1 / 168), (⟨28, ⋯⟩, -1 / 6), (⟨32, ⋯⟩, 1 / 8)]).sum
  simp only [List.map, List.sum_cons, List.sum_nil, hP1, hP9, hP12, hP25, hP28, hP32]
  --> ⊢ x ^ 4 * y ^ 0 * z ^ 1 = 3 / 35 * z + (-1 / 15 * (-3 * x ^ 2 * z - 3 * y ^ 2 * z + 2 * z ^ 3) + (1 / 3 * (x ^ 2 * z - y ^ 2 * z) + (1 / 168 * (15 * x ^ 4 * z + 30 * x ^ 2 * y ^ 2 * z - 40 * x ^ 2 * z ^ 3 + 15 * y ^ 4 * z - 40 * y ^ 2 * z ^ 3 + 8 * z ^ 5) + (-1 / 6 * (-x ^ 4 * z + 2 * x ^ 2 * z ^ 3 + y ^ 4 * z - 2 * y ^ 2 * z ^ 3) + (1 / 8 * (x ^ 4 * z - 6 * x ^ 2 * y ^ 2 * z + y ^ 4 * z) + 0)))))
  linear_combination (13*x^2*z/21 - y^2*z/21 - z^3/21 + 3*z/35) * h⟩
lemma hS402 : HS 4 0 2 := …  -- left out, as it's much like another proof
lemma hS403 : HS 4 0 3 := ⟨[(⟨1, by decide⟩, 1/35), (⟨9, by decide⟩, -2/165), (⟨12, by decide⟩, 1/11), (⟨25, by decide⟩, -5/2184), (⟨28, by decide⟩, 1/26), (⟨32, by decide⟩, 3/104), (⟨49, by decide⟩, 1/1144), (⟨52, by decide⟩, -1/286), (⟨56, by decide⟩, 1/104)], fun x y z h => by
  --> ⊢ x ^ 4 * y ^ 0 * z ^ 3 = (List.map (fun p => p.2 * hP (↑p.1) x y z) [(⟨1, ⋯⟩, 1 / 35), (⟨9, ⋯⟩, -2 / 165), (⟨12, ⋯⟩, 1 / 11), (⟨25, ⋯⟩, -5 / 2184), (⟨28, ⋯⟩, 1 / 26), (⟨32, ⋯⟩, 3 / 104), (⟨49, ⋯⟩, 1 / 1144), (⟨52, ⋯⟩, -1 / 286), (⟨56, ⋯⟩, 1 / 104)]).sum
  simp only [List.map, List.sum_cons, List.sum_nil, hP1, hP9, hP12, hP25, hP28, hP32, hP49, hP52, hP56]
  linear_combination (16*x^4*z/143 - 16*x^2*y^2*z/143 + 47*x^2*z^3/143 + 12*x^2*z/77 + y^4*z/143 - y^2*z^3/143 - 2*y^2*z/77 - 2*z^5/143 + z^3/231 + z/35) * h⟩
lemma hS410 : HS 4 1 0 := ⟨[(⟨3, by decide⟩, 3/35), (⟨11, by decide⟩, -1/30), (⟨15, by decide⟩, 1/6), (⟨27, by decide⟩, 1/168), (⟨31, by decide⟩, -1/48), (⟨35, by decide⟩, 1/16)], fun x y z h => by
  --> ⊢ x ^ 4 * y ^ 1 * z ^ 0 = (List.map (fun p => p.2 * hP (↑p.1) x y z) [(⟨3, ⋯⟩, 3 / 35), (⟨11, ⋯⟩, -1 / 30), (⟨15, ⋯⟩, 1 / 6), (⟨27, ⋯⟩, 1 / 168), (⟨31, ⋯⟩, -1 / 48), (⟨35, ⋯⟩, 1 / 16)]).sum
  simp only [List.map, List.sum_cons, List.sum_nil, hP3, hP11, hP15, hP27, hP31, hP35]
  --> ⊢ x ^ 4 * y ^ 1 * z ^ 0 = 3 / 35 * y + (-1 / 30 * (-x ^ 2 * y - y ^ 3 + 4 * y * z ^ 2) + (1 / 6 * (3 * x ^ 2 * y - y ^ 3) + (1 / 168 * (x ^ 4 * y + 2 * x ^ 2 * y ^ 3 - 12 * x ^ 2 * y * z ^ 2 + y ^ 5 - 12 * y ^ 3 * z ^ 2 + 8 * y * z ^ 4) + (-1 / 48 * (-3 * x ^ 4 * y - 2 * x ^ 2 * y ^ 3 + 24 * x ^ 2 * y * z ^ 2 + y ^ 5 - 8 * y ^ 3 * z ^ 2) + (1 / 16 * (5 * x ^ 4 * y - 10 * x ^ 2 * y ^ 3 + y ^ 5) + 0)))))
  linear_combination (13*x^2*y/21 - y^3/21 - y*z^2/21 + 3*y/35) * h⟩
lemma hS411 : HS 4 1 1 := …  -- left out, as it's much like another proof
lemma hS412 : HS 4 1 2 := …  -- left out, as it's much like another proof
lemma hS420 : HS 4 2 0 := ⟨[(⟨0, by decide⟩, 1/35), (⟨4, by decide⟩, -1/42), (⟨7, by decide⟩, 1/42), (⟨16, by decide⟩, 9/3080), (⟨19, by decide⟩, -1/154), (⟨23, by decide⟩, -5/88), (⟨36, by decide⟩, -1/3696), (⟨39, by decide⟩, 1/1056), (⟨43, by decide⟩, 1/176), (⟨47, by decide⟩, -1/32)], fun x y z h => by
  --> ⊢ x ^ 4 * y ^ 2 * z ^ 0 = (List.map (fun p => p.2 * hP (↑p.1) x y z) [(⟨0, ⋯⟩, 1 / 35), (⟨4, ⋯⟩, -1 / 42), (⟨7, ⋯⟩, 1 / 42), (⟨16, ⋯⟩, 9 / 3080), (⟨19, ⋯⟩, -1 / 154), (⟨23, ⋯⟩, -5 / 88), (⟨36, ⋯⟩, -1 / 3696), (⟨39, ⋯⟩, 1 / 1056), (⟨43, ⋯⟩, 1 / 176), (⟨47, ⋯⟩, -1 / 32)]).sum
  simp only [List.map, List.sum_cons, List.sum_nil, hP0, hP4, hP7, hP16, hP19, hP23, hP36, hP39, hP43, hP47]
  linear_combination (8*x^4/231 + 107*x^2*y^2/231 - 4*x^2*z^2/77 + 8*x^2/105 - 2*y^4/77 - 5*y^2*z^2/231 + y^2/35 + z^4/231 - 2*z^2/105 + 1/35) * h⟩
lemma hS421 : HS 4 2 1 := …  -- left out, as it's much like another proof
lemma hS430 : HS 4 3 0 := ⟨[(⟨3, by decide⟩, 1/35), (⟨11, by decide⟩, -3/220), (⟨15, by decide⟩, 5/132), (⟨27, by decide⟩, 3/728), (⟨31, by decide⟩, -5/624), (⟨35, by decide⟩, -3/208), (⟨51, by decide⟩, -1/9152), (⟨55, by decide⟩, 3/9152), (⟨59, by decide⟩, 1/832), (⟨63, by decide⟩, -1/64)], fun x y z h => by
  --> ⊢ x ^ 4 * y ^ 3 * z ^ 0 = (List.map (fun p => p.2 * hP (↑p.1) x y z) [(⟨3, ⋯⟩, 1 / 35), (⟨11, ⋯⟩, -3 / 220), (⟨15, ⋯⟩, 5 / 132), (⟨27, ⋯⟩, 3 / 728), (⟨31, ⋯⟩, -5 / 624), (⟨35, ⋯⟩, -3 / 208), (⟨51, ⋯⟩, -1 / 9152), (⟨55, ⋯⟩, 3 / 9152), (⟨59, ⋯⟩, 1 / 832), (⟨63, ⋯⟩, -1 / 64)]).sum
  simp only [List.map, List.sum_cons, List.sum_nil, hP3, hP11, hP15, hP27, hP31, hP35, hP51, hP55, hP59, hP63]
  linear_combination (16*x^4*y/143 + 47*x^2*y^3/143 - 16*x^2*y*z^2/143 + 12*x^2*y/77 - 2*y^5/143 - y^3*z^2/143 + y^3/231 + y*z^4/143 - 2*y*z^2/77 + y/35) * h⟩
lemma hS500 : HS 5 0 0 := ⟨[(⟨2, by decide⟩, 3/7), (⟨10, by decide⟩, -1/6), (⟨14, by decide⟩, 5/18), (⟨26, by decide⟩, 5/168), (⟨30, by decide⟩, -5/144), (⟨34, by decide⟩, 1/16)], fun x y z h => by
  --> ⊢ x ^ 5 * y ^ 0 * z ^ 0 = (List.map (fun p => p.2 * hP (↑p.1) x y z) [(⟨2, ⋯⟩, 3 / 7), (⟨10, ⋯⟩, -1 / 6), (⟨14, ⋯⟩, 5 / 18), (⟨26, ⋯⟩, 5 / 168), (⟨30, ⋯⟩, -5 / 144), (⟨34, ⋯⟩, 1 / 16)]).sum
  simp only [List.map, List.sum_cons, List.sum_nil, hP2, hP10, hP14, hP26, hP30, hP34]
  --> ⊢ x ^ 5 * y ^ 0 * z ^ 0 = 3 / 7 * x + (-1 / 6 * (-x ^ 3 - x * y ^ 2 + 4 * x * z ^ 2) + (5 / 18 * (x ^ 3 - 3 * x * y ^ 2) + (5 / 168 * (x ^ 5 + 2 * x ^ 3 * y ^ 2 - 12 * x ^ 3 * z ^ 2 + x * y ^ 4 - 12 * x * y ^ 2 * z ^ 2 + 8 * x * z ^ 4) + (-5 / 144 * (-x ^ 5 + 2 * x ^ 3 * y ^ 2 + 8 * x ^ 3 * z ^ 2 + 3 * x * y ^ 4 - 24 * x * y ^ 2 * z ^ 2) + (1 / 16 * (x ^ 5 - 10 * x ^ 3 * y ^ 2 + 5 * x * y ^ 4) + 0)))))
  linear_combination (55*x^3/63 - 5*x*y^2/21 - 5*x*z^2/21 + 3*x/7) * h⟩
lemma hS501 : HS 5 0 1 := …  -- left out, as it's much like another proof
lemma hS502 : HS 5 0 2 := …  -- left out, as it's much like another proof
lemma hS510 : HS 5 1 0 := …  -- left out, as it's much like another proof
lemma hS511 : HS 5 1 1 := …  -- left out, as it's much like another proof
lemma hS520 : HS 5 2 0 := …  -- left out, as it's much like another proof
lemma hS600 : HS 6 0 0 := …  -- left out, as it's much like another proof
lemma hS601 : HS 6 0 1 := …  -- left out, as it's much like another proof
lemma hS610 : HS 6 1 0 := …  -- left out, as it's much like another proof
lemma hS700 : HS 7 0 0 := …  -- left out, as it's much like another proof
lemma hS_all (i j k : ℕ) (hi : i < 8) (hj : j < 8-i) (hk : k < 8-i-j) : HS i j k := by
  interval_cases i <;> norm_num only at hj <;> interval_cases j <;> norm_num only at hk <;> interval_cases k
  --> hi hj hk : 0 < 8  ⊢ HS 0 0 0
  exacts [hS000, hS001, hS002, hS003, hS004, hS005, hS006, hS007, hS010, hS011, hS012, hS013, hS014, hS015, hS016, hS020, hS021, hS022, hS023, hS024, hS025, hS030, hS031, hS032, hS033, hS034, hS040, hS041, hS042, hS043, hS050, hS051, hS052, hS060, hS061, hS070, hS100, hS101, hS102, hS103, hS104, hS105, hS106, hS110, hS111, hS112, hS113, hS114, hS115, hS120, hS121, hS122, hS123, hS124, hS130, hS131, hS132, hS133, hS140, hS141, hS142, hS150, hS151, hS160, hS200, hS201, hS202, hS203, hS204, hS205, hS210, hS211, hS212, hS213, hS214, hS220, hS221, hS222, hS223, hS230, hS231, hS232, hS240, hS241, hS250, hS300, hS301, hS302, hS303, hS304, hS310, hS311, hS312, hS313, hS320, hS321, hS322, hS330, hS331, hS340, hS400, hS401, hS402, hS403, hS410, hS411, hS412, hS420, hS421, hS430, hS500, hS501, hS502, hS510, hS511, hS520, hS600, hS601, hS610, hS700]
abbrev Sp := Metric.sphere (0:Space) 1
def sg : Measure Sp := (volume : Measure Space).toSphere
instance : IsFiniteMeasure sg := by unfold sg; infer_instance
def SI (f : Space → ℝ) : ℝ := ∫ n : Sp, f n ∂sg
section
variable {f g φ : Space → ℝ}
lemma sp_int (h : Continuous f) : Integrable (fun n : Sp => f n) sg := (h.comp continuous_subtype_val).integrable_of_hasCompactSupport (.of_compactSpace _)
lemma SI_add (h : Continuous f) (k : Continuous g) : SI (fun x => f x + g x) = SI f + SI g := integral_add (sp_int h) (sp_int k)
lemma SI_sub (h : Continuous f) (k : Continuous g) : SI (fun x => f x - g x) = SI f - SI g := integral_sub (sp_int h) (sp_int k)
lemma SI_smul (c : ℝ) : SI (fun x => c * f x) = c * SI f := integral_const_mul _ _
lemma SI_sum {ι : Type} (s : Finset ι) {u : ι → Space → ℝ} (h : ∀ i, Continuous (u i)) : SI (fun x => ∑ i ∈ s, u i x) = ∑ i ∈ s, SI (u i) := integral_finset_sum _ fun i _ => sp_int (h i)
lemma SI_congr (h : ∀ x, ‖x‖ = 1 → f x = g x) : SI f = SI g := by unfold SI; congr 1; ext n; exact h n (by simp)
lemma SI_pos (h : ∀ x, ‖x‖ = 1 → 0 ≤ f x) : 0 ≤ SI f := integral_nonneg fun n => h n (by simp)
lemma SI_le (a : Continuous f) (b : Continuous g) (h : ∀ x, ‖x‖ = 1 → f x ≤ g x) : SI f ≤ SI g := integral_mono (sp_int a) (sp_int b) fun n => h n (by simp)
lemma SI_const (c : ℝ) : SI (fun _ => c) = 4*Real.pi*c := by
  have := Real.pi_pos
  simp [SI, sg, Measure.real, EuclideanSpace.volume_ball_fin_three]; left; rw [ENNReal.toReal_ofReal (by positivity)]; ring
lemma SI_cont {u : ℝ → Space → ℝ} (h : Continuous fun p : ℝ × Space => u p.1 p.2) : Continuous fun r => SI (u r) := by
  simpa [SI] using continuous_parametric_integral_of_continuous (μ := sg) (f := fun r (n : Sp) => u r n) (h.comp (continuous_fst.prodMk (continuous_subtype_val.comp continuous_snd))) isCompact_univ
lemma unit_sq {x : Space} (h : ‖x‖ = 1) : x 0^2+x 1^2+x 2^2 = 1 := by rw [← nsq, h]; simp
lemma polar0 (h : Integrable f) : IntegrableOn (fun r : ℝ => r^2 * SI fun n => f (r • n)) (Set.Ioi 0) ∧ ∫ x, f x = ∫ r in Set.Ioi (0:ℝ), r^2 * SI fun n => f (r • n) := …  -- left out, as it's proved elsewhere
lemma polar (h : Integrable f) (c : Space) : IntegrableOn (fun r : ℝ => r^2 * SI fun n => f (c + r • n)) (Set.Ioi 0) ∧ ∫ x, f x = ∫ r in Set.Ioi (0:ℝ), r^2 * SI fun n => f (c + r • n) := by
  simpa only [integral_add_left_eq_self] using polar0 (h.comp_add_left c)
lemma SI_rot (h : CI f) (i j : Fin 3) : SI (fun x => x i * D j f x - x j * D i f x) = 0 := by
  have c1 := (ciD h i).continuous; have c2 := (ciD h j).continuous
  --> c1 : Continuous (D i f);  c2 : Continuous (D j f)
  set L := fun x : Space => x i * D j f x - x j * D i f x with hL
  --> ⊢ SI L = 0
  have cI : Continuous fun r : ℝ => SI fun n => L (r • n) := SI_cont (by simp only [hL]; /-> ⊢ Continuous fun p => (p.1 • p.2).ofLp i * D j f (p.1 • p.2) - (p.1 • p.2).ofLp j * D i f (p.1 • p.2) -/ fun_prop)
  by_contra ne
  --> ne : ¬SI L = 0  ⊢ False
  obtain ⟨e, e0, he⟩ := Metric.eventually_nhds_iff.1 (((cI.const_mul (SI L)).tendsto 1).eventually (lt_mem_nhds (a := 0) (by simpa using ne)))
  --> e : ℝ;  e0 : e > 0;  he : ∀ ⦃y : ℝ⦄, dist y 1 < e → 0 < SI L * SI fun n => L (y • n)
  let b : ContDiffBump (1:ℝ) := ⟨e/2, e, by positivity, by linarith⟩
  have cb : CI fun x => b (‖x‖^2) := b.contDiff.comp ci_nsq
  have sb : HasCompactSupport fun x : Space => b (‖x‖^2) := HasCompactSupport.intro (isCompact_closedBall 0 (1+e)) fun x hx => b.zero_of_le_dist (by
    --> x : Space;  hx : x ∉ Metric.closedBall 0 (1 + e)  ⊢ b.rOut ≤ dist (‖x‖ ^ 2) 1
    simp at hx; /-> hx : 1 + e < ‖x‖ -/ exact le_trans (show e ≤ ‖x‖^2-1 by nlinarith) (le_abs_self _))
  have ck : ∀ k : Fin 3, CI fun x => x k := fun k => by unfold CI; /-> k : Fin 3  ⊢ ContDiff ℝ ↑⊤ fun x => x.ofLp k -/ fun_prop
  have s : ∀ k : Fin 3, Sm fun x => b (‖x‖^2) * (x k * f x) := fun k => .cs (cb.mul ((ck k).mul h)) sb.mul_right
  have I : HI (fun x => b (‖x‖^2) * (SI L * L x)) 0 := ((((s i).intD j).sub ((s j).intD i)).smul (SI L)).congr (fun x => by
    --> x : Space
    --> ⊢ ↑b (‖x‖ ^ 2) * (SI L * L x) = SI L * (D j (fun x => ↑b (‖x‖ ^ 2) * (x.ofLp i * f x)) x - D i (fun x => ↑b (‖x‖ ^ 2) * (x.ofLp j * f x)) x)
    simp only [D_mul cb ((ck _).mul h), D_mul (ck _) h, D_co, D_comp ci_nsq (fun t => ((b.contDiff (n := 1)).differentiable (by simp) t).hasDerivAt), D_nsq, eq_comm (a := j)]
    --> ⊢ ↑b (‖x‖ ^ 2) * (SI L * L x) = SI L * (deriv (↑b) (‖x‖ ^ 2) * (2 * x.ofLp j) * (x.ofLp i * f x) + ↑b (‖x‖ ^ 2) * ((if i = j then 1 else 0) * f x + x.ofLp i * D j f x) - (deriv (↑b) (‖x‖ ^ 2) * (2 * x.ofLp i) * (x.ofLp j * f x) + ↑b (‖x‖ ^ 2) * ((if i = j then 1 else 0) * f x + x.ofLp j * D i f x)))
    generalize SI L = w; simp only [hL]; ring) (by simp)
  obtain ⟨p1, p2⟩ := polar0 I.1
  --> p1 : IntegrableOn (fun r => r ^ 2 * SI fun n => ↑b (‖r • n‖ ^ 2) * (SI L * L (r • n))) (Set.Ioi 0) volume
  --> p2 : ∫ (x : Space), ↑b (‖x‖ ^ 2) * (SI L * L x) = ∫ (r : ℝ) in Set.Ioi 0, r ^ 2 * SI fun n => ↑b (‖r • n‖ ^ 2) * (SI L * L (r • n))
  have E : ∀ r : ℝ, (SI fun n => b (‖r • n‖^2) * (SI L * L (r • n))) = b (r^2) * (SI L * SI fun n => L (r • n)) := fun r => by
    --> r : ℝ
    --> ⊢ (SI fun n => ↑b (‖r • n‖ ^ 2) * (SI L * L (r • n))) = ↑b (r ^ 2) * (SI L * SI fun n => L (r • n))
    rw [← SI_smul, ← SI_smul]; /-> ⊢ (SI fun n => ↑b (‖r • n‖ ^ 2) * (SI L * L (r • n))) = SI fun x => ↑b (r ^ 2) * (SI L * L (r • x)) -/ exact SI_congr fun x hx => by simp [norm_smul, hx]
  simp only [E] at p1 p2
  --> p1 : IntegrableOn (fun r => r ^ 2 * (↑b (r ^ 2) * (SI L * SI fun n => L (r • n)))) (Set.Ioi 0) volume
  --> p2 : … = ∫ (r : ℝ) in Set.Ioi 0, r ^ 2 * (↑b (r ^ 2) * (SI L * SI fun n => L (r • n)))
  have z := (setIntegral_eq_zero_iff_of_nonneg_ae ((ae_restrict_mem measurableSet_Ioi).mono fun r (hr : 0 < r) => by
    --> r : ℝ;  hr : 0 < r  ⊢ 0 r ≤ r ^ 2 * (↑b (r ^ 2) * (SI L * SI fun n => L (r • n)))
    by_cases d : dist r 1 < e
    --> d : dist r 1 < e
    · exact mul_nonneg (sq_nonneg r) (mul_nonneg b.nonneg (he d).le)
    --> d : ¬dist r 1 < e
    · have : b (r^2) = 0 := b.zero_of_le_dist (by
        --> ⊢ b.rOut ≤ dist (r ^ 2) 1
        show e ≤ |r^2-1|; rw [Real.dist_eq] at d
        --> d : ¬|r - 1| < e
        rw [show r^2-1 = (r-1)*(r+1) by ring, abs_mul, abs_of_pos (a := r+1) (by linarith)]; /-> ⊢ e ≤ |r - 1| * (r + 1) -/ nlinarith)
      simp [this]) p1).1 (p2.symm.trans I.2)
  --> z : (fun r => r ^ 2 * (↑b (r ^ 2) * (SI L * SI fun n => L (r • n)))) =ᵐ[volume.restrict (Set.Ioi 0)] 0
  have bc := b.continuous
  --> bc : Continuous ↑b
  have := Measure.eqOn_open_of_ae_eq z isOpen_Ioi (Continuous.continuousOn ((continuous_pow 2).mul ((bc.comp (continuous_pow 2)).mul (cI.const_mul _)))) continuousOn_const (x := 1) (by simp)
  --> this : (fun r => r ^ 2 * (↑b (r ^ 2) * (SI L * SI fun n => L (r • n)))) 1 = 0 1
  have b1 : b 1 = 1 := b.one_of_mem_closedBall (Metric.mem_closedBall_self b.rIn_pos.le)
  simp [b1] at this; /-> this : SI L = 0 -/ exact ne this
def Er (f : Space → ℝ) (x : Space) : ℝ := ∑ j, x j * D j f x
def Tg (j : Fin 3) (f : Space → ℝ) (x : Space) : ℝ := D j f x - x j * Er f x
lemma Tg_c (h : CI f) (j) : Continuous (Tg j f) := by have := fun j => (ciD h j).continuous; unfold Tg Er; /-> this : ∀ (j : Fin 3), Continuous (D j f)  ⊢ Continuous fun x => D j f x - x.ofLp j * ∑ j, x.ofLp j * D j f x -/ fun_prop
lemma SI_div (h : CI f) (j : Fin 3) : SI (fun x => Tg j f x - 2 * x j * f x) = 0 := by
  have ck : ∀ k : Fin 3, CI fun x => x k := fun k => by unfold CI; fun_prop
  rw [← sum_eq_zero (s := univ) fun i _ => SI_rot ((ck i).mul h) i j, ← SI_sum]
  --> ⊢ … = SI fun x => ∑ i, (x.ofLp i * D j (fun x => x.ofLp i * f x) x - x.ofLp j * D i (fun x => x.ofLp i * f x) x)
  · refine SI_congr fun x hx => ?_
    --> x : Space;  hx : ‖x‖ = 1  ⊢ Tg j f x - 2 * x.ofLp j * f x = …
    have := unit_sq hx
    --> this : x.ofLp 0 ^ 2 + x.ofLp 1 ^ 2 + x.ofLp 2 ^ 2 = 1
    simp only [D_mul (ck _) h, D_co, Tg, Er, Fin.sum_univ_three]
    linear_combination (norm := skip) (-D j f x) * this
    fin_cases j <;> simp <;> ring
  --> ⊢ ∀ (i : Fin 3), Continuous fun x => x.ofLp i * D j (fun x => x.ofLp i * f x) x - x.ofLp j * D i (fun x => x.ofLp i * f x) x
  · exact fun i => ((ck i).continuous.mul (ciD ((ck i).mul h) j).continuous).sub ((ck j).continuous.mul (ciD ((ck i).mul h) i).continuous)
def sI (f g : Space → ℝ) : ℝ := SI fun x => f x * g x
def sE (f g : Space → ℝ) : ℝ := ∑ j, sI (Tg j f) (Tg j g)
lemma contL {X : Type} [TopologicalSpace X] : Lin (Continuous (X := X) (Y := ℝ)) := ⟨continuous_const, Continuous.add, fun _ _ h => continuous_const.mul h⟩
lemma sC : Form Continuous sI := ⟨contL, fun f g => by simp only [sI, mul_comm], fun a b c => by simp only [sI, add_mul]; exact SI_add (a.mul c) (b.mul c), fun c _ _ _ _ => by simp only [sI, mul_assoc, SI_smul], fun f => SI_pos fun x _ => mul_self_nonneg _⟩
lemma sIF : Form CI sI := ⟨ciL, sC.symm, fun a b c => sC.addl a.continuous b.continuous c.continuous, fun c _ _ a b => sC.smull c a.continuous b.continuous, sC.pos⟩
lemma sEF : Form CI sE := by
  refine ⟨ciL, fun f g => sum_congr rfl fun j _ => sC.symm _ _, fun a b c => ?_, fun c _ _ a b => ?_, fun f => sum_nonneg fun j _ => sC.pos _⟩
  --> f✝ g✝ h✝ : Space → ℝ;  a : CI f✝;  b : CI g✝;  c : CI h✝
  --> ⊢ sE (fun x => f✝ x + g✝ x) h✝ = sE f✝ h✝ + sE g✝ h✝
  · simp only [sE, ← sum_add_distrib]; sc j hj; rw [← sC.addl (Tg_c a j) (Tg_c b j) (Tg_c c j)]; congr 1; ext x; simp only [Tg, Er, D_add a b, Fin.sum_univ_three]; /-> j : Fin 3;  hj : j ∈ univ;  x : Space  ⊢ D j f✝ x + D j g✝ x - x.ofLp j * (x.ofLp 0 * (D 0 f✝ x + D 0 g✝ x) + x.ofLp 1 * (D 1 f✝ x + D 1 g✝ x) + x.ofLp 2 * (D 2 f✝ x + D 2 g✝ x)) = D j f✝ x - x.ofLp j * (x.ofLp 0 * D 0 f✝ x + x.ofLp 1 * D 1 f✝ x + x.ofLp 2 * D 2 f✝ x) + (D j g✝ x - x.ofLp j * (x.ofLp 0 * D 0 g✝ x + x.ofLp 1 * D 1 g✝ x + x.ofLp 2 * D 2 g✝ x)) -/ ring
  --> c : ℝ;  x✝¹ x✝ : Space → ℝ;  a : CI x✝¹;  b : CI x✝  ⊢ sE (fun x => c * x✝¹ x) x✝ = c * sE x✝¹ x✝
  · simp only [sE, mul_sum]; sc j hj; rw [← sC.smull c (Tg_c a j) (Tg_c b j)]; congr 1; ext x; simp only [Tg, Er, D_smul c a, Fin.sum_univ_three]; /-> j : Fin 3;  hj : j ∈ univ;  x : Space  ⊢ c * D j x✝¹ x - x.ofLp j * (x.ofLp 0 * (c * D 0 x✝¹ x) + x.ofLp 1 * (c * D 1 x✝¹ x) + x.ofLp 2 * (c * D 2 x✝¹ x)) = c * (D j x✝¹ x - x.ofLp j * (x.ofLp 0 * D 0 x✝¹ x + x.ofLp 1 * D 1 x✝¹ x + x.ofLp 2 * D 2 x✝¹ x)) -/ ring
structure Lap (f g : Space → ℝ) : Prop where
  l : CI f
  r : CI g
  eq : ∀ {φ}, CI φ → sE f φ = sI g φ
lemma Lap.of (h : CI f) (k : CI g) (d : ℝ) (eu : ∀ x, Er f x = d * f x) (la : ∀ x, g x = d*(d+1)*f x - ∑ j, D j (D j f) x) : Lap f g := by
  refine ⟨h, k, fun {φ} p => ?_⟩
  --> φ : Space → ℝ;  p : CI φ  ⊢ sE f φ = sI g φ
  have ck : ∀ k : Fin 3, CI fun x => x k := fun k => by unfold CI; fun_prop
  have m := fun i => (ck i).mul (ciD h i)
  --> m : ∀ (i : Fin 3), ContDiff ℝ ↑⊤ fun x => x.ofLp i * D i f x
  have e2 := fun j x => congrFun (congrArg (D j) (funext eu)) x
  --> e2 : ∀ (j : Fin 3) (x : Space), D j (Er f) x = D j (fun x => d * f x) x
  unfold Er at e2
  --> e2 : ∀ (j : Fin 3) (x : Space), D j (fun x => ∑ j, x.ofLp j * D j f x) x = D j (fun x => d * f x) x
  simp only [Fin.sum_univ_three, D_add ((m 0).add (m 1)) (m 2), D_add (m 0) (m 1), D_mul (ck _) (ciD h _), D_co, D_smul d h] at e2
  --> e2 : ∀ (j : Fin 3) (x : Space), (if 0 = j then 1 else 0) * D 0 f x + x.ofLp 0 * D j (D 0 f) x + ((if 1 = j then 1 else 0) * D 1 f x + x.ofLp 1 * D j (D 1 f) x) + ((if 2 = j then 1 else 0) * D 2 f x + x.ofLp 2 * D j (D 2 f) x) = d * D j f x
  have z := sum_eq_zero (s := univ) fun j _ => SI_div ((ciD h j).mul p) j
  --> z : (∑ x, SI fun x_1 => Tg x (fun x_2 => D x f x_2 * φ x_2) x_1 - 2 * x_1.ofLp x * (D x f x_1 * φ x_1)) = 0
  have c1 := fun j => Tg_c ((ciD h j).mul p) j; have c2 := Tg_c h; have c3 := Tg_c p; have c4 := p.continuous; have c5 := k.continuous; have c6 := fun j => (ciD h j).continuous
  --> c1 : ∀ (j : Fin 3), Continuous (Tg j fun x => D j f x * φ x);  c2 : ∀ (j : Fin 3), Continuous (Tg j f)
  --> c3 : ∀ (j : Fin 3), Continuous (Tg j φ);  c4 : Continuous φ;  c5 : Continuous g
  --> c6 : ∀ (j : Fin 3), Continuous (D j f)
  rw [← SI_sum _ (fun j => by have := c1 j; fun_prop)] at z
  --> z : (SI fun x => ∑ i, (Tg i (fun x => D i f x * φ x) x - 2 * x.ofLp i * (D i f x * φ x))) = 0
  rw [← sub_eq_zero, ← z]; unfold sE sI; rw [← SI_sum _ (fun j => by fun_prop), ← SI_sub (by fun_prop) (by fun_prop)]
  --> ⊢ (SI fun x => ∑ i, Tg i f x * Tg i φ x - g x * φ x) = SI fun x => ∑ i, (Tg i (fun x => D i f x * φ x) x - 2 * x.ofLp i * (D i f x * φ x))
  refine SI_congr fun x hx => ?_
  --> x : Space;  hx : ‖x‖ = 1
  --> ⊢ ∑ i, Tg i f x * Tg i φ x - g x * φ x = ∑ i, (Tg i (fun x => D i f x * φ x) x - 2 * x.ofLp i * (D i f x * φ x))
  have a0 := e2 0 x; have a1 := e2 1 x; have a2 := e2 2 x; have b := eu x
  --> a0 : (if 0 = 0 then 1 else 0) * D 0 f x + x.ofLp 0 * D 0 (D 0 f) x + ((if 1 = 0 then 1 else 0) * D 1 f x + x.ofLp 1 * D 0 (D 1 f) x) + ((if 2 = 0 then 1 else 0) * D 2 f x + x.ofLp 2 * D 0 (D 2 f) x) = d * D 0 f x
  --> a1 : (if 0 = 1 then 1 else 0) * D 0 f x + x.ofLp 0 * D 1 (D 0 f) x + ((if 1 = 1 then 1 else 0) * D 1 f x + x.ofLp 1 * D 1 (D 1 f) x) + ((if 2 = 1 then 1 else 0) * D 2 f x + x.ofLp 2 * D 1 (D 2 f) x) = d * D 1 f x
  --> a2 : (if 0 = 2 then 1 else 0) * D 0 f x + x.ofLp 0 * D 2 (D 0 f) x + ((if 1 = 2 then 1 else 0) * D 1 f x + x.ofLp 1 * D 2 (D 1 f) x) + ((if 2 = 2 then 1 else 0) * D 2 f x + x.ofLp 2 * D 2 (D 2 f) x) = d * D 2 f x
  --> b : Er f x = d * f x
  simp at a0 a1 a2
  --> a0 : D 0 f x + x.ofLp 0 * D 0 (D 0 f) x + x.ofLp 1 * D 0 (D 1 f) x + x.ofLp 2 * D 0 (D 2 f) x = d * D 0 f x
  --> a1 : x.ofLp 0 * D 1 (D 0 f) x + (D 1 f x + x.ofLp 1 * D 1 (D 1 f) x) + x.ofLp 2 * D 1 (D 2 f) x = d * D 1 f x
  --> a2 : x.ofLp 0 * D 2 (D 0 f) x + x.ofLp 1 * D 2 (D 1 f) x + (D 2 f x + x.ofLp 2 * D 2 (D 2 f) x) = d * D 2 f x
  linear_combination (norm := skip) (Er f x * Er φ x) * unit_sq hx + φ x * (x 0 * a0 + x 1 * a1 + x 2 * a2) + (d+1) * φ x * b
  simp only [Tg, Er, la, Fin.sum_univ_three, D_mul (ciD h _) p]; ring
def mo (i j k : ℕ) (x : Space) : ℝ := x 0^i * x 1^j * x 2^k
lemma mo_ci (i j k) : CI (mo i j k) := by unfold CI mo; fun_prop
lemma pw_eu (n : ℕ) (x : ℝ) : x * (n * x^(n-1)) = n * x^n := by cases n <;> simp; ring
lemma mo_eu (i j k x) : Er (mo i j k) x = (i+j+k:ℕ) * mo i j k x := by
  unfold Er mo; simp (disch := fun_prop) only [D_mul, D_pow, D_co]; simp [Fin.sum_univ_three]
  linear_combination x 1^j*x 2^k*pw_eu i (x 0) + x 0^i*x 2^k*pw_eu j (x 1) + x 0^i*x 1^j*pw_eu k (x 2)
lemma mo_la (i j k x) : ∑ a, D a (D a (mo i j k)) x = lapm i j k (x 0) (x 1) (x 2) := by
  unfold mo lapm; simp (disch := fun_prop) only [D_mul, D_pow, D_co, D_add, D_const]; simp [Fin.sum_univ_three, Nat.sub_sub]; /-> ⊢ ↑i * (↑(i - 1) * x.ofLp 0 ^ (i - 2)) * x.ofLp 1 ^ j * x.ofLp 2 ^ k + x.ofLp 0 ^ i * (↑j * (↑(j - 1) * x.ofLp 1 ^ (j - 2))) * x.ofLp 2 ^ k + x.ofLp 0 ^ i * x.ofLp 1 ^ j * (↑k * (↑(k - 1) * x.ofLp 2 ^ (k - 2))) = ↑i * ↑(i - 1) * (x.ofLp 0 ^ (i - 2) * x.ofLp 1 ^ j * x.ofLp 2 ^ k) + ↑j * ↑(j - 1) * (x.ofLp 0 ^ i * x.ofLp 1 ^ (j - 2) * x.ofLp 2 ^ k) + ↑k * ↑(k - 1) * (x.ofLp 0 ^ i * x.ofLp 1 ^ j * x.ofLp 2 ^ (k - 2)) -/ ring
def ml (i j k : ℕ) (x : Space) : ℝ := i*(i-1:ℕ)*mo (i-2) j k x + j*(j-1:ℕ)*mo i (j-2) k x + k*(k-1:ℕ)*mo i j (k-2) x
lemma mo_lap (i j k) : Lap (mo i j k) fun x => (i+j+k:ℕ)*((i+j+k:ℕ)+1)*mo i j k x - ml i j k x :=
  .of (mo_ci _ _ _) (by unfold CI ml mo; fun_prop) _ (mo_eu i j k) fun x => by rw [mo_la]; /-> ⊢ ↑(i + j + k) * (↑(i + j + k) + 1) * mo i j k x - ml i j k x = ↑(i + j + k) * (↑(i + j + k) + 1) * mo i j k x - lapm i j k (x.ofLp 0) (x.ofLp 1) (x.ofLp 2) -/ rfl
lemma mo_SI (i j k) : SI (mo i j k) = smom i j k := by
  induction' hn : i+j+k using Nat.strong_induction_on with n ih generalizing i j k
  --> n : ℕ;  ih : ∀ m < n, ∀ (i j k : ℕ), i + j + k = m → SI (mo i j k) = smom i j k;  hn : i + j + k = n
  by_cases z : n = 0
  --> z : n = 0
  · obtain ⟨rfl, rfl, rfl⟩ : i = 0 ∧ j = 0 ∧ k = 0 := by omega
    --> ⊢ SI (mo 0 0 0) = smom 0 0 0
    unfold mo; /-> ⊢ (SI fun x => x.ofLp 0 ^ 0 * x.ofLp 1 ^ 0 * x.ofLp 2 ^ 0) = smom 0 0 0 -/ simp [SI_const, smom, df_zero, df_two]
  --> z : ¬n = 0
  have a := (mo_lap i j k).eq (φ := fun _ => 1) contDiff_const
  --> a : (sE (mo i j k) fun x => 1) = sI (fun x => ↑(i + j + k) * (↑(i + j + k) + 1) * mo i j k x - ml i j k x) fun x => 1
  have c := fun i j k => (mo_ci i j k).continuous
  --> c : ∀ (i j k : ℕ), Continuous (mo i j k)
  have z0 : sE (mo i j k) (fun _ => 1) = 0 := by simp [sE, sI, Tg, Er, D_const, SI_const]
  --> z0 : (sE (mo i j k) fun x => 1) = 0
  rw [z0] at a; simp only [sI, mul_one, ml] at a
  --> a : 0 = SI fun x => … - (↑i * ↑(i - 1) * mo (i - 2) j k x + ↑j * ↑(j - 1) * mo i (j - 2) k x + ↑k * ↑(k - 1) * mo i j (k - 2) x)
  rw [SI_sub (by fun_prop) (by fun_prop), SI_add (by fun_prop) (by fun_prop), SI_add (by fun_prop) (by fun_prop), SI_smul, SI_smul, SI_smul, SI_smul, hn] at a
  --> a : 0 = ↑n * (↑n + 1) * SI (mo i j k) - (↑i * ↑(i - 1) * SI (mo (i - 2) j k) + ↑j * ↑(j - 1) * SI (mo i (j - 2) k) + ↑k * ↑(k - 1) * SI (mo i j (k - 2)))
  have key : ∀ i j k : ℕ, i+j+k = n → ∀ v, (2 ≤ i → v = smom (i-2) j k) → i*(i-1:ℕ)*v = i*(n+1)*smom i j k := by
    rintro (_|_|i) j k e v hv
    --> hn : i + j✝ + k✝ = n;  z0 : (sE (mo i j✝ k✝) fun x => 1) = 0
    --> a : 0 = ↑n * (↑n + 1) * SI (mo i j✝ k✝) - (↑i * ↑(i - 1) * SI (mo (i - 2) j✝ k✝) + ↑j✝ * ↑(j✝ - 1) * SI (mo i (j✝ - 2) k✝) + ↑k✝ * ↑(k✝ - 1) * SI (mo i j✝ (k✝ - 2)))
    --> e : 0 + j + k = n;  v : ℝ;  hv : 2 ≤ 0 → v = smom (0 - 2) j k
    --> ⊢ ↑0 * ↑(0 - 1) * v = ↑0 * (↑n + 1) * smom 0 j k
    · simp
    --> hn : i + j✝ + k✝ = n;  z0 : (sE (mo i j✝ k✝) fun x => 1) = 0
    --> a : 0 = ↑n * (↑n + 1) * SI (mo i j✝ k✝) - (↑i * ↑(i - 1) * SI (mo (i - 2) j✝ k✝) + ↑j✝ * ↑(j✝ - 1) * SI (mo i (j✝ - 2) k✝) + ↑k✝ * ↑(k✝ - 1) * SI (mo i j✝ (k✝ - 2)))
    --> e : 0 + 1 + j + k = n;  v : ℝ;  hv : 2 ≤ 0 + 1 → v = smom (0 + 1 - 2) j k
    --> ⊢ ↑(0 + 1) * ↑(0 + 1 - 1) * v = ↑(0 + 1) * (↑n + 1) * smom (0 + 1) j k
    · simp [smom, df_one]
    --> hn : i✝ + j✝ + k✝ = n;  z0 : (sE (mo i✝ j✝ k✝) fun x => 1) = 0
    --> a : 0 = ↑n * (↑n + 1) * SI (mo i✝ j✝ k✝) - (↑i✝ * ↑(i✝ - 1) * SI (mo (i✝ - 2) j✝ k✝) + ↑j✝ * ↑(j✝ - 1) * SI (mo i✝ (j✝ - 2) k✝) + ↑k✝ * ↑(k✝ - 1) * SI (mo i✝ j✝ (k✝ - 2)))
    --> e : i + 1 + 1 + j + k = n;  v : ℝ;  hv : 2 ≤ i + 1 + 1 → v = smom (i + 1 + 1 - 2) j k
    --> ⊢ ↑(i + 1 + 1) * ↑(i + 1 + 1 - 1) * v = ↑(i + 1 + 1) * (↑n + 1) * smom (i + 1 + 1) j k
    rw [hv (by omega), ← e]; simp only [smom, show i+1+1-2 = i by omega, show i+1+1+j+k = i+j+k+2 by omega, Nat.add_mod_right]
    --> ⊢ (↑(i + 1 + 1) * ↑(i + 1 + 1 - 1) * if (i + j + k) % 2 = 0 then 4 * Real.pi * (df i * df j * df k) / df (i + j + k + 2) else 0) = ↑(i + 1 + 1) * (↑(i + j + k + 2) + 1) * if (i + j + k) % 2 = 0 then 4 * Real.pi * (df (i + 1 + 1) * df j * df k) / df (i + j + k + 2 + 2) else 0
    split_ifs with h
    --> h : (i + j + k) % 2 = 0
    --> ⊢ ↑(i + 1 + 1) * ↑(i + 1 + 1 - 1) * (4 * Real.pi * (df i * df j * df k) / df (i + j + k + 2)) = … * (… / df (i + j + k + 2 + 2))
    · have := df_pos (i+j+k+2) (by omega); rw [df_two (i+j+k+2), df_two i]; push_cast; /-> this : 0 < df (i + j + k + 2)  ⊢ (↑i + 1 + 1) * (↑i + 1) * … = (↑i + 1 + 1) * (↑i + ↑j + ↑k + 2 + 1) * (4 * Real.pi * ((↑i + 1) * df i * df j * df k) / ((↑i + ↑j + ↑k + 2 + 1) * df (i + j + k + 2))) -/ field_simp
    --> h : ¬(i + j + k) % 2 = 0
    --> ⊢ ↑(i + 1 + 1) * ↑(i + 1 + 1 - 1) * 0 = ↑(i + 1 + 1) * (↑(i + j + k + 2) + 1) * 0
    · simp
  have s1 : ∀ i j k, smom i j k = smom j i k := fun i j k => by simp only [smom, add_comm i j, mul_comm (df i)]
  have s2 : ∀ i j k, smom i j k = smom k j i := fun i j k => by simp only [smom, show i+j+k = k+j+i by omega]; congr 1; /-> hn : i✝ + j✝ + k✝ = n;  z0 : (sE (mo i✝ j✝ k✝) fun x => 1) = 0;  a : 0 = ↑n * (↑n + 1) * SI (mo i✝ j✝ k✝) - (↑i✝ * ↑(i✝ - 1) * SI (mo (i✝ - 2) j✝ k✝) + ↑j✝ * ↑(j✝ - 1) * SI (mo i✝ (j✝ - 2) k✝) + ↑k✝ * ↑(k✝ - 1) * SI (mo i✝ j✝ (k✝ - 2)))  ⊢ 4 * Real.pi * (df i * df j * df k) / df (k + j + i + 2) = 4 * Real.pi * (df k * df j * df i) / df (k + j + i + 2) -/ ring
  rw [key i j k hn _ (fun _ => ih _ (by omega) _ _ _ rfl), key j i k (by omega) _ (fun _ => (ih _ (by omega) _ _ _ rfl).trans (s1 _ _ _)), key k j i (by omega) _ (fun _ => (ih _ (by omega) _ _ _ rfl).trans (s2 _ _ _)), s1 j, s2 k] at a
  --> a : 0 = ↑n * (↑n + 1) * SI (mo i j k) - (↑i * (↑n + 1) * smom i j k + ↑j * (↑n + 1) * smom i j k + ↑k * (↑n + 1) * smom i j k)
  apply mul_left_cancel₀ (a := (n:ℝ)*(n+1)) (by positivity); subst hn; push_cast at a ⊢; linarith
def Vs (n : ℕ) : Finset (ℕ×ℕ×ℕ) := (range n ×ˢ range n ×ˢ range n).filter fun p => p.1+p.2.1+p.2.2 < n
def VV (n : ℕ) : Submodule ℝ (Space → ℝ) := Submodule.span ℝ ((fun p : ℕ×ℕ×ℕ => mo p.1 p.2.1 p.2.2) '' Vs n)
lemma mo_mem {i j k n} (h : i+j+k < n) : mo i j k ∈ VV n := Submodule.subset_span ⟨(i,j,k), by simp [Vs]; omega, rfl⟩
lemma vL (n) : Lin (· ∈ VV n) := ⟨(VV n).zero_mem, (VV n).add_mem, fun c _ h => (VV n).smul_mem c h⟩
lemma V_ind {n} (P : (Space → ℝ) → Prop) (L : Lin P) (h : ∀ i j k, i+j+k < n → P (mo i j k)) (m : f ∈ VV n) : P f := by
  induction m using Submodule.span_induction with
  --> x : Space → ℝ;  hx : x ∈ (fun p => mo p.1 p.2.1 p.2.2) '' ↑(Vs n)  ⊢ P x
  | mem x hx => obtain ⟨p, hp, rfl⟩ := hx; /-> p : ℕ × ℕ × ℕ;  hp : p ∈ ↑(Vs n)  ⊢ P ((fun p => mo p.1 p.2.1 p.2.2) p) -/ exact h _ _ _ (mem_filter.1 hp).2
  --> ⊢ P 0
  | zero => exact L.zero
  --> x y : Space → ℝ;  hx✝ : x ∈ Submodule.span ℝ ((fun p => mo p.1 p.2.1 p.2.2) '' ↑(Vs n))
  --> hy✝ : y ∈ Submodule.span ℝ ((fun p => mo p.1 p.2.1 p.2.2) '' ↑(Vs n));  a : P x;  b : P y
  --> ⊢ P (x + y)
  | add x y _ _ a b => exact L.add a b
  --> c : ℝ;  x : Space → ℝ;  hx✝ : x ∈ Submodule.span ℝ ((fun p => mo p.1 p.2.1 p.2.2) '' ↑(Vs n))
  --> a : P x  ⊢ P (c • x)
  | smul c x _ a => exact L.smul c a
lemma V_ci {n} (m : f ∈ VV n) : CI f := V_ind _ ciL (fun _ _ _ _ => mo_ci _ _ _) m
lemma V_up {n k} (m : f ∈ VV n) (h : n ≤ k) : f ∈ VV k := V_ind _ (vL k) (fun _ _ _ _ => mo_mem (by omega)) m
lemma V_orth {n} (p : CI φ) (h : ∀ i j k, i+j+k < n → sI (mo i j k) φ = 0) (m : f ∈ VV n) : sI f φ = 0 :=
  (V_ind (fun f => CI f ∧ sI f φ = 0) ⟨⟨ciL.zero, by simp [sI, SI_const]⟩, fun a b => ⟨a.1.add b.1, by rw [sIF.addl a.1 b.1 p, a.2, b.2, add_zero]⟩, fun c _ a => ⟨ciL.smul c a.1, by rw [sIF.smull c a.1 p, a.2, mul_zero]⟩⟩ (fun i j k l => ⟨mo_ci _ _ _, h i j k l⟩) m).2
lemma V_proj (n) (p : CI φ) : ∃ f ∈ VV n, ∀ g ∈ VV n, sI g φ = sI g f := by
  obtain ⟨c, hc⟩ := sIF.proj (s := Vs n) (fun p _ => mo_ci p.1 p.2.1 p.2.2) p
  --> c : ℕ × ℕ × ℕ → ℝ
  --> hc : ∀ j ∈ Vs n, sI (fun x => φ x - ∑ i ∈ Vs n, c i * mo i.1 i.2.1 i.2.2 x) (mo j.1 j.2.1 j.2.2) = 0
  have m := (vL n).comb (s := Vs n) c fun p hp => mo_mem (mem_filter.1 hp).2
  --> m : (fun x => ∑ i ∈ Vs n, c i * mo i.1 i.2.1 i.2.2 x) ∈ VV n
  refine ⟨_, m, fun g hg => ?_⟩
  --> g : Space → ℝ;  hg : g ∈ VV n  ⊢ sI g φ = sI g fun x => ∑ i ∈ Vs n, c i * mo i.1 i.2.1 i.2.2 x
  have := V_orth (ciL.sub p (V_ci m)) (fun i j k l => by rw [sC.symm]; exact hc (i,j,k) (by simp [Vs]; omega)) hg
  --> this : (sI g fun x => φ x - ∑ i ∈ Vs n, c i * mo i.1 i.2.1 i.2.2 x) = 0
  rw [sC.symm, sIF.subl p (V_ci m) (V_ci hg), sub_eq_zero] at this; /-> this : sI φ g = sI (fun x => ∑ i ∈ Vs n, c i * mo i.1 i.2.1 i.2.2 x) g -/ rw [sC.symm, this, sC.symm]
lemma V_lap {n : ℕ} (m : f ∈ VV (n+1)) : ∃ v ∈ VV n, ∀ {φ}, CI φ → sE f φ = n*(n+1)*sI f φ + sI v φ := by
  refine (V_ind (fun f => CI f ∧ ∃ v ∈ VV n, ∀ {φ}, CI φ → sE f φ = n*(n+1)*sI f φ + sI v φ) ⟨⟨ciL.zero, _, (vL n).zero, fun _ => by simp [sE, sI, Tg, Er, D_const, SI_const]⟩, ?_, ?_⟩ (fun i j k l => ⟨mo_ci _ _ _, ?_⟩) m).2
  --> ⊢ ∀ {f g : Space → ℝ}, (CI f ∧ …) → (CI g ∧ ∃ v ∈ VV n, ∀ {φ : Space → ℝ}, CI φ → sE g φ = ↑n * (↑n + 1) * sI g φ + sI v φ) → (CI fun x => f x + g x) ∧ ∃ v ∈ VV n, ∀ {φ : Space → ℝ}, CI φ → sE (fun x => f x + g x) φ = ↑n * (↑n + 1) * sI (fun x => f x + g x) φ + sI v φ
  · rintro f g ⟨a, v, mv, hv⟩ ⟨b, w, mw, hw⟩
    --> m : f✝ ∈ VV (n + 1);  g : Space → ℝ;  a : CI f;  v : Space → ℝ;  mv : v ∈ VV n
    --> hv : ∀ {φ : Space → ℝ}, CI φ → sE f φ = ↑n * (↑n + 1) * sI f φ + sI v φ;  b : CI g;  w : Space → ℝ
    --> mw : w ∈ VV n;  hw : ∀ {φ : Space → ℝ}, CI φ → sE g φ = ↑n * (↑n + 1) * sI g φ + sI w φ
    exact ⟨a.add b, _, (vL n).add mv mw, fun p => by rw [sEF.addl a b p, sIF.addl a b p, sIF.addl (V_ci mv) (V_ci mw) p, hv p, hw p]; /-> p : CI φ✝  ⊢ ↑n * (↑n + 1) * sI f φ✝ + sI v φ✝ + (↑n * (↑n + 1) * sI g φ✝ + sI w φ✝) = ↑n * (↑n + 1) * (sI f φ✝ + sI g φ✝) + (sI v φ✝ + sI w φ✝) -/ ring⟩
  --> ⊢ ∀ (c : ℝ) {f : Space → ℝ}, (CI f ∧ …) → (CI fun x => c * f x) ∧ ∃ v ∈ VV n, ∀ {φ : Space → ℝ}, CI φ → sE (fun x => c * f x) φ = ↑n * (↑n + 1) * sI (fun x => c * f x) φ + sI v φ
  · rintro c f ⟨a, v, mv, hv⟩
    --> m : f✝ ∈ VV (n + 1);  c : ℝ;  a : CI f;  v : Space → ℝ;  mv : v ∈ VV n
    --> hv : ∀ {φ : Space → ℝ}, CI φ → sE f φ = ↑n * (↑n + 1) * sI f φ + sI v φ
    exact ⟨ciL.smul c a, _, (vL n).smul c mv, fun p => by rw [sEF.smull c a p, sIF.smull c a p, sIF.smull c (V_ci mv) p, hv p]; /-> p : CI φ✝  ⊢ c * (↑n * (↑n + 1) * sI f φ✝ + sI v φ✝) = ↑n * (↑n + 1) * (c * sI f φ✝) + c * sI v φ✝ -/ ring⟩
  --> i j k : ℕ;  l : i + j + k < n + 1
  --> ⊢ ∃ v ∈ VV n, ∀ {φ : Space → ℝ}, CI φ → sE (mo i j k) φ = ↑n * (↑n + 1) * sI (mo i j k) φ + sI v φ
  have t : ∀ (c : ℝ) i j k, (n ≤ i+j+k → c = 0) → (fun x => c * mo i j k x) ∈ VV n := fun c i j k h => by
    --> l : i✝ + j✝ + k✝ < n + 1;  c : ℝ;  h : n ≤ i + j + k → c = 0  ⊢ (fun x => c * mo i j k x) ∈ VV n
    by_cases e : n ≤ i+j+k
    --> e : n ≤ i + j + k
    · simpa [h e] using (vL n).zero
    --> e : ¬n ≤ i + j + k
    · exact (vL n).smul c (mo_mem (by omega))
  have m2 : ml i j k ∈ VV n := (vL n).add ((vL n).add (t _ _ _ _ fun _ => by simp [show i-1 = 0 by omega]) (t _ _ _ _ fun _ => by simp [show j-1 = 0 by omega])) (t _ _ _ _ fun _ => by simp [show k-1 = 0 by omega])
  refine ⟨_, (vL n).sub (t ((i+j+k:ℕ)*((i+j+k:ℕ)+1)-n*(n+1)) i j k fun _ => by rw [show i+j+k = n by omega, sub_self]) m2, fun p => ?_⟩
  --> p : CI φ✝
  --> ⊢ sE (mo i j k) φ✝ = ↑n * (↑n + 1) * sI (mo i j k) φ✝ + sI (fun x => (↑(i + j + k) * (↑(i + j + k) + 1) - ↑n * (↑n + 1)) * mo i j k x - ml i j k x) φ✝
  have c := mo_ci i j k
  --> c : CI (mo i j k)
  rw [(mo_lap i j k).eq p]; simp only [sIF.subl (ciL.smul _ c) (V_ci m2) p, sIF.smull _ c p]; /-> ⊢ ↑(i + j + k) * (↑(i + j + k) + 1) * sI (mo i j k) φ✝ - sI (ml i j k) φ✝ = ↑n * (↑n + 1) * sI (mo i j k) φ✝ + (… * sI (mo i j k) φ✝ - sI (ml i j k) φ✝) -/ ring
lemma V_dense (p : Continuous φ) {e : ℝ} (he : 0 < e) : ∃ n, ∃ f ∈ VV n, ∀ x, ‖x‖ = 1 → |f x - φ x| < e := by
  have mul : ∀ {n m f g}, f ∈ VV n → g ∈ VV m → f * g ∈ VV (n+m) := fun {n m f g} a b => by
    --> n m : ℕ;  f g : Space → ℝ;  a : f ∈ VV n;  b : g ∈ VV m  ⊢ f * g ∈ VV (n + m)
    have := Submodule.mul_mem_mul a b
    --> this : f * g ∈ VV n * VV m
    rw [VV, VV, Submodule.span_mul_span] at this
    --> this : f * g ∈ Submodule.span ℝ ((fun p => mo p.1 p.2.1 p.2.2) '' ↑(Vs n) * (fun p => mo p.1 p.2.1 p.2.2) '' ↑(Vs m))
    refine Submodule.span_le.2 ?_ this
    --> ⊢ (fun p => mo p.1 p.2.1 p.2.2) '' ↑(Vs n) * (fun p => mo p.1 p.2.1 p.2.2) '' ↑(Vs m) ⊆ ↑(VV (n + m))
    rintro _ ⟨_, ⟨p, hp, rfl⟩, _, ⟨q, hq, rfl⟩, rfl⟩
    --> p : ℕ × ℕ × ℕ;  hp : p ∈ ↑(Vs n);  q : ℕ × ℕ × ℕ;  hq : q ∈ ↑(Vs m)
    --> ⊢ (fun x1 x2 => x1 * x2) ((fun p => mo p.1 p.2.1 p.2.2) p) ((fun p => mo p.1 p.2.1 p.2.2) q) ∈ ↑(VV (n + m))
    have h1 := (mem_filter.1 hp).2; have h2 := (mem_filter.1 hq).2
    --> h1 : p.1 + p.2.1 + p.2.2 < n;  h2 : q.1 + q.2.1 + q.2.2 < m
    have : mo p.1 p.2.1 p.2.2 * mo q.1 q.2.1 q.2.2 = mo (p.1+q.1) (p.2.1+q.2.1) (p.2.2+q.2.2) := by ext x; simp [mo]; /-> x : Space  ⊢ x.ofLp 0 ^ p.1 * x.ofLp 1 ^ p.2.1 * x.ofLp 2 ^ p.2.2 * (x.ofLp 0 ^ q.1 * x.ofLp 1 ^ q.2.1 * x.ofLp 2 ^ q.2.2) = x.ofLp 0 ^ (p.1 + q.1) * x.ofLp 1 ^ (p.2.1 + q.2.1) * x.ofLp 2 ^ (p.2.2 + q.2.2) -/ ring
    simp only [this]; /-> ⊢ mo (p.1 + q.1) (p.2.1 + q.2.1) (p.2.2 + q.2.2) ∈ ↑(VV (n + m)) -/ exact mo_mem (by omega)
  let A : Subalgebra ℝ C(Sp, ℝ) :=
    { carrier := {g | ∃ n, ∃ f ∈ VV n, ∀ x, g x = f x}
      mul_mem' := fun ⟨n, f, a, b⟩ ⟨m, g, c, d⟩ => ⟨_, _, mul a c, fun x => by simp [b, d]⟩
      add_mem' := fun ⟨n, f, a, b⟩ ⟨m, g, c, d⟩ => ⟨n+m, f+g, add_mem (V_up a (by omega)) (V_up c (by omega)), fun x => by simp [b, d]⟩
      algebraMap_mem' := fun c => ⟨1, c • mo 0 0 0, Submodule.smul_mem _ _ (mo_mem (by simp)), by simp [mo]⟩ }
  obtain ⟨⟨g, n, f, a, b⟩, hg⟩ := ContinuousMap.exists_mem_subalgebra_near_continuous_of_separatesPoints A (by
    --> ⊢ A.SeparatesPoints
    intro x y h
    --> x y : ↑Sp;  h : x ≠ y  ⊢ ∃ f ∈ (fun f => ⇑f) '' ↑A, f x ≠ f y
    obtain ⟨j, hj⟩ : ∃ j, x.1 j ≠ y.1 j := by by_contra! H; /-> H : ∀ (j : Fin 3), (↑x).ofLp j = (↑y).ofLp j  ⊢ False -/ exact h (by ext j; /-> j : Fin 3  ⊢ (↑x).ofLp j = (↑y).ofLp j -/ exact H j)
    refine ⟨_, ⟨⟨fun x => x.1 j, by fun_prop⟩, ⟨2, ?_⟩, rfl⟩, hj⟩
    --> ⊢ ∃ f ∈ VV 2, ∀ (x : ↑Sp), { toFun := fun x => (↑x).ofLp j, continuous_toFun := ⋯ } x = f ↑x
    fin_cases j
    --> hj : (↑x).ofLp ((fun i => i) ⟨0, ⋯⟩) ≠ (↑y).ofLp ((fun i => i) ⟨0, ⋯⟩)
    --> ⊢ ∃ f ∈ VV 2, ∀ (x : ↑Sp), { toFun := fun x => (↑x).ofLp ((fun i => i) ⟨0, ⋯⟩), continuous_toFun := ⋯ } x = f ↑x
    exacts [⟨mo 1 0 0, mo_mem (by simp), by simp [mo]⟩, ⟨mo 0 1 0, mo_mem (by simp), by simp [mo]⟩, ⟨mo 0 0 1, mo_mem (by simp), by simp [mo]⟩]) (fun x => φ x) (by fun_prop) e he
  --> g : C(↑Sp, ℝ);  n : ℕ;  f : Space → ℝ;  a : f ∈ VV n;  b : ∀ (x : ↑Sp), g x = f ↑x
  --> hg : ∀ (x : ↑Sp), ‖↑⟨g, ⋯⟩ x - φ ↑x‖ < e
  exact ⟨n, f, a, fun x hx => by have := hg ⟨x, by simpa using hx⟩; /-> x : Space;  hx : ‖x‖ = 1;  this : ‖↑⟨g, ⋯⟩ ⟨x, ⋯⟩ - φ ↑⟨x, ⋯⟩‖ < e -/ rwa [b] at this⟩
lemma gap (p : CI φ) (o : ∀ f ∈ VV 8, sI f φ = 0) : 72 * sI φ φ ≤ sE φ φ := by
  have ex : ∀ n f g, f ∈ VV (n+1) → CI g → (∀ h ∈ VV (n+1), sI h φ = sI h g) → sE f φ = sE f g := fun n f g a c h => by
    --> n : ℕ;  f g : Space → ℝ;  a : f ∈ VV (n + 1);  c : CI g;  h : ∀ h ∈ VV (n + 1), sI h φ = sI h g
    --> ⊢ sE f φ = sE f g
    obtain ⟨v, mv, hv⟩ := V_lap a; /-> v : Space → ℝ;  mv : v ∈ VV n;  hv : ∀ {φ : Space → ℝ}, CI φ → sE f φ = ↑n * (↑n + 1) * sI f φ + sI v φ -/ rw [hv p, hv c, h f a, h v (V_up mv (by omega))]
  have key : ∀ n, 7 ≤ n → ∃ f ∈ VV (n+1), (∀ g ∈ VV (n+1), sI g φ = sI g f) ∧ 72 * sI f f ≤ sE f f := by
    intro n hn
    --> n : ℕ;  hn : 7 ≤ n
    induction n, hn using Nat.le_induction with
    --> ⊢ ∃ f ∈ VV (7 + 1), (∀ g ∈ VV (7 + 1), sI g φ = sI g f) ∧ 72 * sI f f ≤ sE f f
    | base => exact ⟨_, (vL _).zero, fun g hg => by rw [o g hg]; simp [sI, SI_const], by simpa [sI, SI_const] using sEF.pos _⟩
    | succ n hn ih =>
      --> ih : ∃ f ∈ VV (n + 1), (∀ g ∈ VV (n + 1), sI g φ = sI g f) ∧ 72 * sI f f ≤ sE f f
      --> ⊢ ∃ f ∈ VV (n + 1 + 1), (∀ g ∈ VV (n + 1 + 1), sI g φ = sI g f) ∧ 72 * sI f f ≤ sE f f
      obtain ⟨f, mf, hf, e⟩ := ih
      --> f : Space → ℝ;  mf : f ∈ VV (n + 1);  hf : ∀ g ∈ VV (n + 1), sI g φ = sI g f
      --> e : 72 * sI f f ≤ sE f f
      obtain ⟨g, mg, hg⟩ := V_proj (n+1+1) p
      --> g : Space → ℝ;  mg : g ∈ VV (n + 1 + 1);  hg : ∀ g_1 ∈ VV (n + 1 + 1), sI g_1 φ = sI g_1 g
      refine ⟨g, mg, hg, ?_⟩
      --> ⊢ 72 * sI g g ≤ sE g g
      have cf := V_ci mf; have cg := V_ci mg
      --> cf : CI f;  cg : CI g
      have mw := (vL _).sub mg (V_up mf (by omega))
      --> mw : (fun x => g x - f x) ∈ VV (n + 1 + 1)
      obtain ⟨v, mv, hv⟩ := V_lap mw
      --> v : Space → ℝ;  mv : v ∈ VV (n + 1)
      --> hv : ∀ {φ : Space → ℝ}, CI φ → sE (fun x => g x - f x) φ = ↑(n + 1) * (↑(n + 1) + 1) * sI (fun x => g x - f x) φ + sI v φ
      have a := hv (V_ci mw); have b := sIF.pos (fun x => g x - f x)
      --> a : (sE (fun x => g x - f x) fun x => g x - f x) = (↑(n + 1) * (↑(n + 1) + 1) * sI (fun x => g x - f x) fun x => g x - f x) + sI v fun x => g x - f x
      --> b : 0 ≤ sI (fun x => g x - f x) fun x => g x - f x
      rw [sC.symm v, sIF.subl cg cf (V_ci mv), sC.symm _ v, sC.symm _ v, ← hf v mv, ← hg v (V_up mv (by omega)), sEF.sub2 cg cf, sEF.symm g f, ← ex n f g mf cg (fun h m => hg h (V_up m (by omega))), ex n f f mf cf hf] at a
      --> a : sE g g - 2 * sE f f + sE f f = … + (sI v φ - sI v φ)
      rw [sIF.sub2 cg cf, sC.symm g f, ← hg f (V_up mf (by omega)), hf f mf] at a b
      --> a : sE g g - 2 * sE f f + sE f f = ↑(n + 1) * (↑(n + 1) + 1) * (sI g g - 2 * sI f f + sI f f) + (sI v φ - sI v φ)
      --> b : 0 ≤ sI g g - 2 * sI f f + sI f f
      have : (72:ℝ) ≤ (n+1:ℕ)*((n+1:ℕ)+1) := by norm_cast; /-> ⊢ 72 ≤ (n + 1) * (n + 1 + 1) -/ nlinarith
      nlinarith
  have : ∀ e : ℝ, 0 < e → 72 * sI φ φ ≤ sE φ φ + 72*(4*Real.pi*e^2) := fun e he => by
    --> e : ℝ;  he : 0 < e  ⊢ 72 * sI φ φ ≤ sE φ φ + 72 * (4 * Real.pi * e ^ 2)
    obtain ⟨n, g, mg, hg⟩ := V_dense p.continuous he
    --> n : ℕ;  g : Space → ℝ;  mg : g ∈ VV n;  hg : ∀ (x : Space), ‖x‖ = 1 → |g x - φ x| < e
    obtain ⟨f, mf, hf, l⟩ := key (n+7) (by omega)
    --> f : Space → ℝ;  mf : f ∈ VV (n + 7 + 1);  hf : ∀ g ∈ VV (n + 7 + 1), sI g φ = sI g f
    --> l : 72 * sI f f ≤ sE f f
    have cf := V_ci mf; have cg := V_ci mg
    --> cf : CI f;  cg : CI g
    have a : sI (fun x => g x - φ x) (fun x => g x - φ x) ≤ SI fun _ => e^2 := SI_le ((cg.sub p).mul (cg.sub p)).continuous continuous_const fun x hx => by have := abs_lt.1 (hg x hx); /-> x : Space;  hx : ‖x‖ = 1;  this : -e < g x - φ x ∧ g x - φ x < e  ⊢ (fun x => g x - φ x) x * (fun x => g x - φ x) x ≤ e ^ 2 -/ nlinarith
    --> a : (sI (fun x => g x - φ x) fun x => g x - φ x) ≤ SI fun x => e ^ 2
    rw [SI_const, sIF.sub2 cg p, hf g (V_up mg (by omega))] at a
    --> a : sI g g - 2 * sI g f + sI φ φ ≤ 4 * Real.pi * e ^ 2
    linarith [sIF.quad cg cf (-1), sEF.quad cf p (-1), ex _ f f mf cf hf]
  refine le_of_forall_pos_le_add fun e he => (this (√(e/(288*Real.pi))) (by positivity)).trans (le_of_eq ?_)
  --> e : ℝ;  he : 0 < e  ⊢ sE φ φ + 72 * (4 * Real.pi * √(e / (288 * Real.pi)) ^ 2) = sE φ φ + e
  rw [Real.sq_sqrt (by positivity)]; field_simp; /-> ⊢ sE φ φ * 288 + 72 * 4 * e = 288 * (sE φ φ + e) -/ ring
end
def gN (a : ℝ) (c x : Space) : ℝ := ga a (x-c)
lemma gN_sm {a : ℝ} (h : 0 < a) (c) : Sm (gN a c) := (ga_sm h).shift c
lemma g1 {a : ℝ} (h : 0 < a) : ∀ n : ℕ, HI (fun x : ℝ => x^n * exp (-a*x^2)) (√(Real.pi/a) * (df n * (1/(2*a))^(n/2))) := by
  have I : ∀ n : ℕ, Integrable fun x : ℝ => x^n * exp (-a*x^2) := fun n => by simpa using (mod_id.pow n (dec_gauss h)).int
  have R : ∀ n : ℕ, n * (∫ x : ℝ, x^(n-1) * exp (-a*x^2)) - 2*a * (∫ x : ℝ, x^(n+1) * exp (-a*x^2)) = 0 := fun n => by
    --> n : ℕ
    --> ⊢ (↑n * ∫ (x : ℝ), x ^ (n - 1) * exp (-a * x ^ 2)) - 2 * a * ∫ (x : ℝ), x ^ (n + 1) * exp (-a * x ^ 2) = 0
    have J := ((HI.of (I (n-1))).smul n).sub ((HI.of (I (n+1))).smul (2*a))
    --> J : HI (fun x => ↑n * (x ^ (n - 1) * exp (-a * x ^ 2)) - 2 * a * (x ^ (n + 1) * exp (-a * x ^ 2))) ((↑n * ∫ (x : ℝ), x ^ (n - 1) * exp (-a * x ^ 2)) - 2 * a * ∫ (x : ℝ), x ^ (n + 1) * exp (-a * x ^ 2))
    rw [← J.2]; refine integral_eq_zero_of_hasDerivAt_of_integrable (fun x => ?_) J.1 (I n)
    --> x : ℝ
    --> ⊢ HasDerivAt (fun x => x ^ n * exp (-a * x ^ 2)) (↑n * (x ^ (n - 1) * exp (-a * x ^ 2)) - 2 * a * (x ^ (n + 1) * exp (-a * x ^ 2))) x
    exact ((hasDerivAt_pow n x).mul ((hasDerivAt_pow 2 x).const_mul (-a)).exp).congr_deriv (by simp; /-> ⊢ ↑n * x ^ (n - 1) * exp (-(a * x ^ 2)) + -(x ^ n * (exp (-(a * x ^ 2)) * (a * (2 * x)))) = ↑n * (x ^ (n - 1) * exp (-(a * x ^ 2))) - 2 * a * (x ^ (n + 1) * exp (-(a * x ^ 2))) -/ ring)
  intro n; refine ⟨I n, ?_⟩
  --> n : ℕ
  --> ⊢ ∫ (x : ℝ), (fun x => x ^ n * exp (-a * x ^ 2)) x = √(Real.pi / a) * (df n * (1 / (2 * a)) ^ (n / 2))
  induction n using Nat.twoStepInduction with
  --> ⊢ ∫ (x : ℝ), (fun x => x ^ 0 * exp (-a * x ^ 2)) x = √(Real.pi / a) * (df 0 * (1 / (2 * a)) ^ (0 / 2))
  | zero => simpa [df_zero] using integral_gaussian a
  --> ⊢ ∫ (x : ℝ), (fun x => x ^ 1 * exp (-a * x ^ 2)) x = √(Real.pi / a) * (df 1 * (1 / (2 * a)) ^ (1 / 2))
  | one => simpa [df_one, h.ne'] using R 0
  | more n ih _ =>
    --> ih : ∫ (x : ℝ), (fun x => x ^ n * exp (-a * x ^ 2)) x = √(Real.pi / a) * (df n * (1 / (2 * a)) ^ (n / 2))
    --> a✝ : ∫ (x : ℝ), (fun x => x ^ (n + 1) * exp (-a * x ^ 2)) x = √(Real.pi / a) * (df (n + 1) * (1 / (2 * a)) ^ ((n + 1) / 2))
    --> ⊢ ∫ (x : ℝ), (fun x => x ^ (n + 2) * exp (-a * x ^ 2)) x = √(Real.pi / a) * (df (n + 2) * (1 / (2 * a)) ^ ((n + 2) / 2))
    have := R (n+1); rw [Nat.add_sub_cancel, ih, sub_eq_zero] at this
    --> this : ↑(n + 1) * (√(Real.pi / a) * (df n * (1 / (2 * a)) ^ (n / 2))) = 2 * a * ∫ (x : ℝ), x ^ (n + 1 + 1) * exp (-a * x ^ 2)
    apply mul_left_cancel₀ (a := 2*a) (by positivity)
    --> ⊢ 2 * a * … = 2 * a * (√(Real.pi / a) * …)
    rw [← this, df_two, Nat.add_div_right _ two_pos, pow_succ]; push_cast; /-> ⊢ (↑n + 1) * (√(Real.pi / a) * (df n * (1 / (2 * a)) ^ (n / 2))) = 2 * a * (√(Real.pi / a) * ((↑n + 1) * df n * ((1 / (2 * a)) ^ (n / 2) * (1 / (2 * a))))) -/ field_simp
def gz (k : ℕ) (w d : ℝ) : ℝ := ∑ m ∈ range (k+1), k.choose m * df m * (w^(m/2) * d^(k-m))
lemma g1s {a : ℝ} (h : 0 < a) (k : ℕ) (o p : ℝ) : HI (fun x : ℝ => (x-o)^k * exp (-a*(x-p)^2)) (√(Real.pi/a) * gz k (1/(2*a)) (p-o)) := by
  have s := fun m => (⟨(g1 h m).1.comp_sub_right p, (integral_sub_right_eq_self (fun x : ℝ => x^m * exp (-a*x^2)) p).trans (g1 h m).2⟩ : HI _ _)
  --> s : ∀ (m : ℕ), Integrable (fun t => (t - p) ^ m * exp (-a * (t - p) ^ 2)) volume ∧ ∫ (x : ℝ), (x - p) ^ m * exp (-a * (x - p) ^ 2) = √(Real.pi / a) * (df m * (1 / (2 * a)) ^ (m / 2))
  refine (HI.sum (range (k+1)) fun m _ => HI.smul (s m) ((p-o)^(k-m)*k.choose m)).congr (fun x => ?_) ?_
  --> x : ℝ
  --> ⊢ … = ∑ i ∈ range (k + 1), (p - o) ^ (k - i) * ↑(k.choose i) * ((x - p) ^ i * exp (-a * (x - p) ^ 2))
  · rw [show x-o = (x-p)+(p-o) by ring, add_pow, sum_mul]; sc m hm; /-> m : ℕ;  hm : m ∈ range (k + 1)  ⊢ (x - p) ^ m * (p - o) ^ (k - m) * ↑(k.choose m) * exp (-a * (x - p) ^ 2) = (p - o) ^ (k - m) * ↑(k.choose m) * ((x - p) ^ m * exp (-a * (x - p) ^ 2)) -/ ring
  --> ⊢ √(Real.pi / a) * gz k (1 / (2 * a)) (p - o) = ∑ i ∈ range (k + 1), (p - o) ^ (k - i) * ↑(k.choose i) * (√(Real.pi / a) * (df i * (1 / (2 * a)) ^ (i / 2)))
  · rw [gz, mul_sum]; sc m hm; /-> m : ℕ;  hm : m ∈ range (k + 1)  ⊢ √(Real.pi / a) * (↑(k.choose m) * df m * ((1 / (2 * a)) ^ (m / 2) * (p - o) ^ (k - m))) = (p - o) ^ (k - m) * ↑(k.choose m) * (√(Real.pi / a) * (df m * (1 / (2 * a)) ^ (m / 2))) -/ ring
lemma HI.three {f g h : ℝ → ℝ} {a b c : ℝ} (A : HI f a) (B : HI g b) (C : HI h c) : HI (fun x : Space => f (x 0) * g (x 1) * h (x 2)) (a*b*c) := …  -- left out, as it's proved elsewhere
lemma g3 {a : ℝ} (h : 0 < a) (i j k : ℕ) (o p : Space) : HI (fun x : Space => (x 0-o 0)^i*(x 1-o 1)^j*(x 2-o 2)^k * gN a p x) (√(Real.pi/a)^3 * (gz i (1/(2*a)) (p 0-o 0) * gz j (1/(2*a)) (p 1-o 1) * gz k (1/(2*a)) (p 2-o 2))) :=
  ((g1s h i (o 0) (p 0)).three (g1s h j (o 1) (p 1)) (g1s h k (o 2) (p 2))).congr (fun x => by simp only [gN, ga, nsq, PiLp.sub_apply, mul_add, Real.exp_add]; ring) (by ring)
lemma gz0 (k w) : gz k w 0 = df k * w^(k/2) := by
  rw [gz, sum_range_succ, sum_eq_zero fun m hm => by rw [zero_pow (by have := mr hm; omega)]; ring]; /-> ⊢ 0 + ↑(k.choose k) * df k * (w ^ (k / 2) * 0 ^ (k - k)) = df k * w ^ (k / 2) -/ simp
lemma gN_int {a : ℝ} (h : 0 < a) (p) : HI (gN a p) (√(Real.pi/a)^3) := by simpa [gz, df_zero] using g3 h 0 0 0 p p
def gmid (a b : ℝ) (A B : Space) : Space := (a+b)⁻¹ • (a • A + b • B)
lemma gmid_ap (a b A B j) : gmid a b A B j = (a*A j+b*B j)/(a+b) := by simp [gmid]; ring
lemma gN_mul {a b : ℝ} (h : 0 < a+b) (A B x) : gN a A x * gN b B x = exp (-(a*b/(a+b))*‖A-B‖^2) * gN (a+b) (gmid a b A B) x := by
  simp only [gN, ga, ← Real.exp_add, nsq, PiLp.sub_apply, gmid_ap]; congr 1; field_simp; ring
lemma gN_ip {a b : ℝ} (h : 0 < a+b) (A B) : ip (gN a A) (gN b B) = ov a b (‖A-B‖^2) := by
  simp only [ip, gN_mul h, integral_const_mul, (gN_int h _).2, ov]; /-> ⊢ exp (-(a * b / (a + b)) * ‖A - B‖ ^ 2) * √(Real.pi / (a + b)) ^ 3 = √(Real.pi / (a + b)) ^ 3 * exp (-(a * b / (a + b)) * ‖A - B‖ ^ 2) -/ ring
lemma gN_kin {a b : ℝ} (h : 0 < a+b) (A B) : kin (gN a A) (gN b B) = ov a b (‖A-B‖^2) * (a*b/(a+b)) * (6-4*(a*b/(a+b))*‖A-B‖^2) := by
  have m : ∀ (j : Fin 3) (n : ℕ), HI (fun x : Space => (x j-A j)^n * gN (a+b) (gmid a b A B) x) (√(Real.pi/(a+b))^3 * gz n (1/(2*(a+b))) (gmid a b A B j - A j)) := fun j n => by
    --> j : Fin 3;  n : ℕ
    --> ⊢ HI (fun x => (x.ofLp j - A.ofLp j) ^ n * gN (a + b) (gmid a b A B) x) (√(Real.pi / (a + b)) ^ 3 * gz n (1 / (2 * (a + b))) ((gmid a b A B).ofLp j - A.ofLp j))
    have z : ∀ w d, gz 0 w d = 1 := by simp [gz, df_zero]
    fin_cases j
    --> ⊢ HI (fun x => (x.ofLp ((fun i => i) ⟨0, ⋯⟩) - A.ofLp ((fun i => i) ⟨0, ⋯⟩)) ^ n * gN (a + b) (gmid a b A B) x) (√(Real.pi / (a + b)) ^ 3 * gz n (1 / (2 * (a + b))) ((gmid a b A B).ofLp ((fun i => i) ⟨0, ⋯⟩) - A.ofLp ((fun i => i) ⟨0, ⋯⟩)))
    · simpa [z] using g3 h n 0 0 A (gmid a b A B)
    --> ⊢ HI (fun x => (x.ofLp ((fun i => i) ⟨1, ⋯⟩) - A.ofLp ((fun i => i) ⟨1, ⋯⟩)) ^ n * gN (a + b) (gmid a b A B) x) (√(Real.pi / (a + b)) ^ 3 * gz n (1 / (2 * (a + b))) ((gmid a b A B).ofLp ((fun i => i) ⟨1, ⋯⟩) - A.ofLp ((fun i => i) ⟨1, ⋯⟩)))
    · simpa [z] using g3 h 0 n 0 A (gmid a b A B)
    --> ⊢ HI (fun x => (x.ofLp ((fun i => i) ⟨2, ⋯⟩) - A.ofLp ((fun i => i) ⟨2, ⋯⟩)) ^ n * gN (a + b) (gmid a b A B) x) (√(Real.pi / (a + b)) ^ 3 * gz n (1 / (2 * (a + b))) ((gmid a b A B).ofLp ((fun i => i) ⟨2, ⋯⟩) - A.ofLp ((fun i => i) ⟨2, ⋯⟩)))
    · simpa [z] using g3 h 0 0 n A (gmid a b A B)
  have d : ∀ a A j x, D j (gN a A) x = -2*a*((x j-A j)*gN a A x) := fun a A j x => by unfold gN; rw [D_shift, ga_D]; /-> h : 0 < a✝ + b;  m : ∀ (j : Fin 3) (n : ℕ), HI (fun x => (x.ofLp j - A✝.ofLp j) ^ n * gN (a✝ + b) (gmid a✝ b A✝ B) x) (√(Real.pi / (a✝ + b)) ^ 3 * gz n (1 / (2 * (a✝ + b))) ((gmid a✝ b A✝ B).ofLp j - A✝.ofLp j));  j : Fin 3;  x : Space  ⊢ (fun x => (fun x => -2 * a * (x.ofLp j * ga a x)) (x - A)) x = -2 * a * ((x.ofLp j - A.ofLp j) * ga a (x - A)) -/ rfl
  have := fun j => ((((m j 2).add ((m j 1).smul (A j-B j))).smul (4*a*b*exp (-(a*b/(a+b))*‖A-B‖^2))).congr (g := fun x => D j (gN a A) x * D j (gN b B) x) (fun x => by simp only [d]; linear_combination 4*a*b*(x j-A j)*(x j-B j)*gN_mul h A B x) rfl).2
  --> this : ∀ (j : Fin 3), ∫ (x : Space), (fun x => D j (gN a A) x * D j (gN b B) x) x = 4 * a * b * exp (-(a * b / (a + b)) * ‖A - B‖ ^ 2) * (√(Real.pi / (a + b)) ^ 3 * gz 2 (1 / (2 * (a + b))) ((gmid a b A B).ofLp j - A.ofLp j) + (A.ofLp j - B.ofLp j) * (√(Real.pi / (a + b)) ^ 3 * gz 1 (1 / (2 * (a + b))) ((gmid a b A B).ofLp j - A.ofLp j)))
  simp only [kin, ip, this, ov]; generalize exp _ = E
  --> E : ℝ
  --> ⊢ ∑ j, 4 * a * b * E * (√(Real.pi / (a + b)) ^ 3 * gz 2 (1 / (2 * (a + b))) ((gmid a b A B).ofLp j - A.ofLp j) + (A.ofLp j - B.ofLp j) * (√(Real.pi / (a + b)) ^ 3 * gz 1 (1 / (2 * (a + b))) ((gmid a b A B).ofLp j - A.ofLp j))) = √(Real.pi / (a + b)) ^ 3 * E * (a * b / (a + b)) * …
  simp [gz, sum_range_succ, df_zero, df_one, df_two, Fin.sum_univ_three, nsq, gmid_ap]; field_simp; ring
def nv (a t s : ℝ) : ℝ := √(a/(a+t))^3 * exp (-(a*t/(a+t))*s)
lemma nv_int {a : ℝ} (h : 0 < a) (s : ℝ) : ∫ t in Set.Ioi (0:ℝ), nv a (t^2) s = √a * boys 0 (a*s) := by
  have c : Continuous fun u : ℝ => exp (-(a*s)*u^2) := by fun_prop
  have P := fun u => ((c.integral_hasStrictDerivAt 0 u).hasDerivAt).const_mul √a
  --> P : ∀ (u : ℝ), HasDerivAt (fun y => √a * ∫ (x : ℝ) in 0..y, exp (-(a * s) * x ^ 2)) (√a * exp (-(a * s) * u ^ 2)) u
  have T : Filter.Tendsto (fun t : ℝ => t/√(a+t^2)) .atTop (nhds 1) := by
    have : ContinuousAt (fun u : ℝ => (√(a*u^2+1))⁻¹) 0 := ContinuousAt.inv₀ (by fun_prop) (by simp)
    have := this.tendsto.comp tendsto_inv_atTop_zero
    --> this : Filter.Tendsto ((fun u => (√(a * u ^ 2 + 1))⁻¹) ∘ fun r => r⁻¹) Filter.atTop (nhds (√(a * 0 ^ 2 + 1))⁻¹)
    simp only [ne_eq, OfNat.ofNat_ne_zero, not_false_eq_true, zero_pow, mul_zero, zero_add, Real.sqrt_one, inv_one] at this
    --> this : Filter.Tendsto ((fun u => (√(a * u ^ 2 + 1))⁻¹) ∘ fun r => r⁻¹) Filter.atTop (nhds 1)
    refine this.congr' ((Filter.eventually_gt_atTop 0).mono fun t ht => ?_)
    --> t : ℝ;  ht : 0 < t
    --> ⊢ ((fun u => (√(a * u ^ 2 + 1))⁻¹) ∘ fun r => r⁻¹) t = (fun t => t / √(a + t ^ 2)) t
    simp only [Function.comp]; /-> ⊢ (√(a * t⁻¹ ^ 2 + 1))⁻¹ = t / √(a + t ^ 2) -/ rw [show a*t⁻¹^2+1 = (a+t^2)/t^2 by field_simp, Real.sqrt_div (by positivity), Real.sqrt_sq ht.le, inv_div]
  rw [integral_Ioi_of_hasDerivAt_of_nonneg' (fun t _ => ?_) (fun t _ => by unfold nv; positivity) ((P 1).continuousAt.tendsto.comp T)]
  --> ⊢ (√a * ∫ (x : ℝ) in 0..1, exp (-(a * s) * x ^ 2)) - ((fun y => √a * ∫ (x : ℝ) in 0..y, exp (-(a * s) * x ^ 2)) ∘ fun t => t / √(a + t ^ 2)) 0 = √a * boys 0 (a * s)
  · simp [boys]
  --> t : ℝ;  x✝ : t ∈ Set.Ici 0
  --> ⊢ HasDerivAt ((fun y => √a * ∫ (x : ℝ) in 0..y, exp (-(a * s) * x ^ 2)) ∘ fun t => t / √(a + t ^ 2)) (nv a (t ^ 2) s) t
  have p : 0 < a+t^2 := by positivity
  refine ((P _).comp t ((hasDerivAt_id' t).fun_div (((hasDerivAt_pow 2 t).const_add a).sqrt p.ne') (by positivity))).congr_deriv ?_
  --> ⊢ √a * exp (-(a * s) * (t / √(a + t ^ 2)) ^ 2) * ((1 * √(a + t ^ 2) - t * (↑2 * t ^ (2 - 1) / (2 * √(a + t ^ 2)))) / √(a + t ^ 2) ^ 2) = nv a (t ^ 2) s
  have e := Real.sq_sqrt p.le; have := Real.sqrt_pos.2 p
  --> e : √(a + t ^ 2) ^ 2 = a + t ^ 2;  this : 0 < √(a + t ^ 2)
  rw [nv, Real.sqrt_div h.le, show -(a*s)*(t/√(a+t^2))^2 = -(a*t^2/(a+t^2))*s by rw [div_pow, e]; /-> ⊢ -(a * s) * (t ^ 2 / (a + t ^ 2)) = -(a * t ^ 2 / (a + t ^ 2)) * s -/ ring]
  --> ⊢ √a * exp (-(a * t ^ 2 / (a + t ^ 2)) * s) * … = (√a / √(a + t ^ 2)) ^ 3 * exp (-(a * t ^ 2 / (a + t ^ 2)) * s)
  generalize √(a+t^2) = w at *; generalize exp _ = E
  --> w : ℝ;  e : w ^ 2 = a + t ^ 2;  this : 0 < w;  E : ℝ
  --> ⊢ √a * E * ((1 * w - t * (↑2 * t ^ (2 - 1) / (2 * w))) / w ^ 2) = (√a / w) ^ 3 * E
  rw [div_pow, pow_succ √a, Real.sq_sqrt h.le, show a*√a = (w^2-t^2)*√a by rw [e]; ring]; simp; /-> ⊢ √a * E * ((w - t * (2 * t / (2 * w))) / w ^ 2) = (w ^ 2 - t ^ 2) * √a / w ^ 3 * E -/ field_simp
lemma cou_rep {X : Type} [MeasureSpace X] [SFinite (volume : Measure X)] {f d : X → ℝ} (mf : Measurable f) (md : Measurable d) (p : ∀ᵐ x, 0 < d x) (I : Integrable fun x => 1/d x * f x) {a s C : ℝ} (h : 0 < a) (e : ∀ t : ℝ, 0 < t → ∫ x, f x * exp (-t*d x^2) = C * nv a t s) : ∫ x, 1/d x * f x = C * cou a s := by
  have g : ∀ x, 0 < d x → ∫ t in Set.Ioi (0:ℝ), exp (-d x^2*t^2) = √Real.pi/2 * (1/d x) := fun x hx => by
    --> x : X;  hx : 0 < d x  ⊢ ∫ (t : ℝ) in Set.Ioi 0, exp (-d x ^ 2 * t ^ 2) = √Real.pi / 2 * (1 / d x)
    rw [integral_gaussian_Ioi, Real.sqrt_div Real.pi_pos.le, Real.sqrt_sq hx.le]; /-> ⊢ √Real.pi / d x / 2 = √Real.pi / 2 * (1 / d x) -/ ring
  have S := integral_integral_swap (μ := volume) (ν := volume.restrict (Set.Ioi (0:ℝ))) (f := fun x t => f x * exp (-d x^2*t^2)) (by
    --> ⊢ Integrable (Function.uncurry fun x t => f x * exp (-d x ^ 2 * t ^ 2)) (volume.prod (volume.restrict (Set.Ioi 0)))
    refine (integrable_prod_iff (by apply Measurable.aestronglyMeasurable; unfold Function.uncurry; fun_prop)).2 ⟨p.mono fun x hx => ((integrable_exp_neg_mul_sq (pow_pos hx 2)).const_mul (f x)).integrableOn, (I.norm.const_mul (√Real.pi/2)).congr (p.mono fun x hx => ?_)⟩
    --> x : X;  hx : 0 < d x
    --> ⊢ (fun x => √Real.pi / 2 * ‖1 / d x * f x‖) x = (fun x => ∫ (y : ℝ) in Set.Ioi 0, ‖Function.uncurry (fun x t => f x * exp (-d x ^ 2 * t ^ 2)) (x, y)‖) x
    simp only [Function.uncurry, norm_mul, integral_const_mul, Real.norm_eq_abs, Real.abs_exp, g x hx, abs_of_pos (one_div_pos.2 hx)]; /-> ⊢ √Real.pi / 2 * (1 / d x * |f x|) = |f x| * (√Real.pi / 2 * (1 / d x)) -/ ring)
  --> S : ∫ (x : X), ∫ (y : ℝ) in Set.Ioi 0, f x * exp (-d x ^ 2 * y ^ 2) = ∫ (y : ℝ) in Set.Ioi 0, ∫ (x : X), f x * exp (-d x ^ 2 * y ^ 2)
  rw [integral_congr_ae (g := fun x => √Real.pi/2 * (1/d x * f x)) (p.mono fun x hx => by simp only [integral_const_mul, g x hx]; ring), integral_const_mul, setIntegral_congr_fun (g := fun t => C * nv a (t^2) s) measurableSet_Ioi (fun t ht => by simp only [← e _ (pow_pos ht 2), neg_mul, mul_comm (t^2)]), integral_const_mul, nv_int h] at S
  --> S : √Real.pi / 2 * ∫ (a : X), 1 / d a * f a = C * (√a * boys 0 (a * s))
  apply mul_left_cancel₀ (a := √Real.pi/2) (by positivity); rw [S, cou]; /-> ⊢ C * (√a * boys 0 (a * s)) = √Real.pi / 2 * (C * (2 / √Real.pi * √a * boys 0 (a * s))) -/ field_simp
lemma ov_nv {a t : ℝ} (h : 0 < a) (k : 0 < t) (s) : ov a t s = √(Real.pi/a)^3 * nv a t s := by
  rw [ov, nv, ← mul_assoc, ← mul_pow, ← Real.sqrt_mul (by positivity)]; congr 3; /-> ⊢ Real.pi / (a + t) = Real.pi / a * (a / (a + t)) -/ field_simp
lemma cou1 {a : ℝ} (h : 0 < a) (A c : Space) : HI (fun x => 1/‖x-c‖ * gN a A x) (√(Real.pi/a)^3 * cou a (‖A-c‖^2)) :=
  have I := sing1.int (gN_sm h A).2 c
  ⟨I, cou_rep (gN_sm h A).2.1 (by fun_prop) ((ae_ne' c).mono fun x hx => norm_pos_iff.2 (sub_ne_zero.2 hx)) I h fun t ht => (gN_ip (add_pos h ht) A c).trans (ov_nv h ht _)⟩
lemma Dec.ten {f g : Space → ℝ} (h : Dec f) (k : Dec g) : Dec fun p : Space × Space => f p.1 * g p.2 := by
  refine ⟨(h.1.comp measurable_fst).mul (k.1.comp measurable_snd), fun n => ?_⟩
  --> n : ℕ  ⊢ ∃ C, ∀ (x : Space × Space), |(fun p => f p.1 * g p.2) x| * (1 + ‖x‖) ^ n ≤ C
  obtain ⟨C, hC⟩ := h.2 n; obtain ⟨E, hE⟩ := k.2 n
  --> C : ℝ;  hC : ∀ (x : Space), |f x| * (1 + ‖x‖) ^ n ≤ C;  E : ℝ
  --> hE : ∀ (x : Space), |g x| * (1 + ‖x‖) ^ n ≤ E
  refine ⟨C*E, fun p => le_trans ?_ (mul_le_mul (hC p.1) (hE p.2) (by positivity) (le_trans (by positivity) (hC 0)))⟩
  --> p : Space × Space
  --> ⊢ |(fun p => f p.1 * g p.2) p| * (1 + ‖p‖) ^ n ≤ |f p.1| * (1 + ‖p.1‖) ^ n * (|g p.2| * (1 + ‖p.2‖) ^ n)
  have : ‖p‖ ≤ ‖p.1‖+‖p.2‖ := by simp [norm_prod_le_iff]
  have : 1+‖p‖ ≤ (1+‖p.1‖)*(1+‖p.2‖) := by nlinarith [norm_nonneg p.1, norm_nonneg p.2]
  dsimp only; grw [this, abs_mul, mul_pow]; apply le_of_eq; /-> ⊢ |f p.1| * |g p.2| * ((1 + ‖p.1‖) ^ n * (1 + ‖p.2‖) ^ n) = … -/ ring
lemma cou2 {a b : ℝ} (h : 0 < a) (k : 0 < b) (A B : Space) : HI (fun p : Space × Space => 1/‖p.2-p.1‖ * (gN a A p.1 * gN b B p.2)) (√(Real.pi/a)^3 * √(Real.pi/b)^3 * cou (a*b/(a+b)) (‖A-B‖^2)) := by
  have d := (gN_sm h A).2.ten (gN_sm k B).2
  --> d : Dec fun p => gN a A p.1 * gN b B p.2
  have I := sing1.int2 d measurable_id'
  --> I : Integrable (fun x => 1 / ‖x.2 - x.1‖ * (gN a A x.1 * gN b B x.2)) volume
  refine ⟨I, cou_rep d.1 (by fun_prop) ((Measure.ae_prod_iff_ae_ae (measurableSet_lt (by fun_prop) (by fun_prop))).2 (.of_forall fun c => (ae_ne' c).mono fun x hx => show 0 < ‖x-c‖ from norm_pos_iff.2 (sub_ne_zero.2 hx))) I (by positivity) fun t ht => ?_⟩
  --> t : ℝ;  ht : 0 < t
  --> ⊢ ∫ (x : Space × Space), gN a A x.1 * gN b B x.2 * exp (-t * ‖x.2 - x.1‖ ^ 2) = … * nv (a * b / (a + b)) t (‖A - B‖ ^ 2)
  refine (integral_prod _ (((gN_sm h A).2.int.mul_prod (gN_sm k B).2.int).mul_bdd (c := 1) (by fun_prop) (.of_forall fun p => by simp; positivity))).trans ?_
  --> ⊢ ∫ (x : Space) (y : Space), gN a A (x, y).1 * gN b B (x, y).2 * exp (-t * ‖(x, y).2 - (x, y).1‖ ^ 2) = …
  have : ∀ x, ∫ y, gN a A x * gN b B y * exp (-t*‖y-x‖^2) = √(Real.pi/(b+t))^3 * (gN a A x * gN (b*t/(b+t)) B x) := fun x => by
    --> x : Space
    --> ⊢ ∫ (y : Space), gN a A x * gN b B y * exp (-t * ‖y - x‖ ^ 2) = √(Real.pi / (b + t)) ^ 3 * (gN a A x * gN (b * t / (b + t)) B x)
    simp only [mul_assoc, integral_const_mul]; rw [mul_left_comm]; congr 1
    --> ⊢ ∫ (a : Space), gN b B a * exp (-t * ‖a - x‖ ^ 2) = √(Real.pi / (b + t)) ^ 3 * gN (b * t / (b + t)) B x
    refine (gN_ip (add_pos k ht) B x).trans ?_; rw [norm_sub_rev]; /-> ⊢ ov b t (‖x - B‖ ^ 2) = √(Real.pi / (b + t)) ^ 3 * gN (b * t / (b + t)) B x -/ rfl
  simp only [this, integral_const_mul]
  --> ⊢ √(Real.pi / (b + t)) ^ 3 * ∫ (a_1 : Space), gN a A a_1 * gN (b * t / (b + t)) B a_1 = …
  rw [← ip, gN_ip (by positivity), ov, nv]; simp only [← mul_assoc, ← mul_pow]
  --> ⊢ (√(Real.pi / (b + t)) * √(Real.pi / (a + b * t / (b + t)))) ^ 3 * exp (-(a * (b * t / (b + t)) / (a + b * t / (b + t))) * ‖A - B‖ ^ 2) = (√(Real.pi / a) * √(Real.pi / b) * √(a * b / (a + b) / (a * b / (a + b) + t))) ^ 3 * exp (-(a * b / (a + b) * t / (a * b / (a + b) + t)) * ‖A - B‖ ^ 2)
  rw [← Real.sqrt_mul (by positivity), ← Real.sqrt_mul (by positivity), ← Real.sqrt_mul (by positivity)]
  --> ⊢ √(Real.pi / (b + t) * (Real.pi / (a + b * t / (b + t)))) ^ 3 * … = √(Real.pi / a * (Real.pi / b) * …) ^ 3 * …
  congr 3 <;> field_simp <;> ring
def zz (z : ℝ) : Space := !₂[0,0,z]
@[simp] lemma zz0 (z) : zz z 0 = 0 := rfl
@[simp] lemma zz1 (z) : zz z 1 = 0 := rfl
@[simp] lemma zz2 (z) : zz z 2 = z := rfl
lemma zz_d (a b) : ‖zz a - zz b‖^2 = (a-b)^2 := by simp [nsq]
lemma zz_R : ‖zz (-0.812) - zz 3.045‖ = 3.857 := by rw [← sq_eq_sq₀ (norm_nonneg _) (by norm_num), zz_d]; /-> ⊢ (-0.812 - 3.045) ^ 2 = 3.857 ^ 2 -/ norm_num
lemma pair_sum (w : Fin 18 → Fin 18 → ℝ) (s : ∀ i j, w i j = w j i) (z : ∀ i, w i i = 0) : ∑ i, ∑ j, w i j = 2 * ∑ i, ∑ j ∈ Iio i, w i j := by
  have : ∀ i j, w i j = (if j < i then w i j else 0) + (if i < j then w j i else 0) := fun i j => by
    --> i j : Fin 18  ⊢ w i j = (if j < i then w i j else 0) + if i < j then w j i else 0
    rcases lt_trichotomy i j with h | h | h
    --> h : i < j
    · simp [h, h.not_gt, s i j]
    --> h : i = j
    · simp [h, z]
    --> h : j < i
    · simp [h, h.not_gt]
  rw [sum_congr rfl fun i _ => sum_congr rfl fun j _ => this i j]; simp only [sum_add_distrib]
  --> ⊢ ((∑ x, ∑ x_1, if x_1 < x then w x x_1 else 0) + ∑ x, ∑ x_1, if x < x_1 then w x_1 x else 0) = 2 * ∑ i, ∑ j < i, w i j
  rw [sum_comm (f := fun i j => if i < j then w j i else 0), ← two_mul]; /-> ⊢ (2 * ∑ x, ∑ x_1, if x_1 < x then w x x_1 else 0) = 2 * ∑ i, ∑ j < i, w i j -/ simp only [← sum_filter, filter_gt_eq_Iio]
def Vn (y : Space) : ℝ := 15 * (1/‖y - zz (-0.812)‖) + 4 * (1/‖y - zz 3.045‖)
lemma pot_eq (x : Fin 18 → Space) : states.potential x = (∑ i, ∑ j, 1/‖x i-x j‖)/2 - ∑ i, Vn (x i) + 60/3.857 := by
  rw [pair_sum _ (fun i j => by rw [norm_sub_rev]) (by simp)]
  --> ⊢ states.potential x = (2 * ∑ i, ∑ j < i, 1 / ‖x i - x j‖) / 2 - ∑ i, Vn (x i) + 60 / 3.857
  show coulomb nuclei x + nuclearRepulsion nuclei = _
  --> ⊢ coulomb nuclei x + nuclearRepulsion nuclei = …
  congr 1
  --> ⊢ coulomb nuclei x = (2 * ∑ i, ∑ j < i, 1 / ‖x i - x j‖) / 2 - ∑ i, Vn (x i)
  · rw [coulomb, sum_sub_distrib]; congr 1; /-> ⊢ ∑ x_1, ∑ j < x_1, 1 / ‖x x_1 - x j‖ = (2 * ∑ i, ∑ j < i, 1 / ‖x i - x j‖) / 2 -/ ring
    --> ⊢ ∑ x_1, (List.map (fun n => n.1 / ‖x x_1 - n.2‖) nuclei).sum = ∑ i, Vn (x i)
    sc i hi; /-> i : Fin 18;  hi : i ∈ univ  ⊢ (List.map (fun n => n.1 / ‖x i - n.2‖) nuclei).sum = Vn (x i) -/ simp [nuclei, Vn, zz, div_eq_mul_inv]
  --> ⊢ nuclearRepulsion nuclei = 60 / 3.857
  · have := zz_R; unfold zz at this; simp only [nuclei, nuclearRepulsion, List.map, this]; /-> this : ‖!₂[0, 0, -0.812] - !₂[0, 0, 3.045]‖ = 3.857  ⊢ [15 * 4 / 3.857].sum + ([].sum + 0) = 60 / 3.857 -/ norm_num
abbrev Cf := Fin 18 → Space
abbrev Cz := Fin 17 → Space
def ins (m : Fin 18) (z : Cz) (y : Space) : Cf := Fin.insertNth (α := fun _ => Space) m y z
def insE (m : Fin 18) : Cz × Space ≃ᵐ Cf := MeasurableEquiv.prodComm.trans (MeasurableEquiv.piFinSuccAbove (fun _ => Space) m).symm
lemma insE_eq (m : Fin 18) (p : Cz × Space) : insE m p = ins m p.1 p.2 := rfl
lemma insP (m : Fin 18) : MeasurePreserving (insE m) := (volume_preserving_piFinSuccAbove (fun _ => Space) m).symm.comp Measure.measurePreserving_swap
@[simp] lemma ins_same (m z y) : ins m z y m = y := by simp [ins]
@[simp] lemma ins_above (m z y j) : ins m z y (m.succAbove j) = z j := by simp [ins]
@[simp] lemma ins_upd (m z y w) : Function.update (ins m z y) m w = ins m z w := by simp [ins]
section
variable {Ψ Φ : Cf → ℝ} {u v w f g : Space → ℝ} {m n : Fin 18}
lemma HI.slice {r : ℝ} (h : HI Ψ r) (m : Fin 18) : HI (fun z => ∫ y, Ψ (ins m z y)) r := by
  have := ((insP m).integrable_comp_emb (insE m).measurableEmbedding).2 h.1
  --> this : Integrable (Ψ ∘ ⇑(insE m)) volume
  exact ⟨this.integral_prod_left, by rw [← h.2, ← (insP m).integral_comp']; /-> ⊢ ∫ (x : Cz), (fun z => ∫ (y : Space), Ψ (ins m z y)) x = ∫ (x : Cz × Space), Ψ ((insE m) x) ∂volume -/ exact (integral_prod _ this).symm⟩
lemma Dec.slice (h : Dec Ψ) (m z) : Dec fun y => Ψ (ins m z y) := h.comp ((insE m).measurable.comp (measurable_prodMk_left (x := z))) 0 le_rfl fun y => by simpa [insE_eq] using norm_le_pi_norm (ins m z y) m
lemma Dec.pair (h : Dec Ψ) (m) : Dec fun p => Ψ (insE m p) := h.comp (insE m).measurable 0 le_rfl fun p => by
  --> ⊢ ‖p‖ ≤ ‖(insE m) p‖ + 0
  rw [add_zero, insE_eq, norm_prod_le_iff, pi_norm_le_iff_of_nonneg (norm_nonneg _)]
  --> ⊢ (∀ (i : Fin 17), ‖p.1 i‖ ≤ ‖ins m p.1 p.2‖) ∧ ‖p.2‖ ≤ ‖ins m p.1 p.2‖
  exact ⟨fun j => by simpa using norm_le_pi_norm (ins m p.1 p.2) (m.succAbove j), by simpa using norm_le_pi_norm (ins m p.1 p.2) m⟩
lemma Sing.intN {k} (s : Sing k) (h : Dec Ψ) (m) (c : Space) : Integrable fun x => k (x m - c) * Ψ x := by
  rw [← (insP m).integrable_comp_emb (insE m).measurableEmbedding]
  --> ⊢ Integrable ((fun x => k (x m - c) * Ψ x) ∘ ⇑(insE m)) volume
  simpa [Function.comp_def, insE_eq] using s.int2 (h.pair m) (measurable_const (a := c))
lemma Sing.intE {k} (s : Sing k) (h : Dec Ψ) (e : n ≠ m) : Integrable fun x => k (x m - x n) * Ψ x := by
  obtain ⟨j, rfl⟩ := Fin.exists_succAbove_eq e
  --> j : Fin 17;  e : m.succAbove j ≠ m  ⊢ Integrable (fun x => k (x m - x (m.succAbove j)) * Ψ x) volume
  rw [← (insP m).integrable_comp_emb (insE m).measurableEmbedding]
  --> ⊢ Integrable ((fun x => k (x m - x (m.succAbove j)) * Ψ x) ∘ ⇑(insE m)) volume
  simpa [Function.comp_def, insE_eq] using s.int2 (h.pair m) (measurable_pi_apply j)
lemma ae_slice (m) {p : Cf → Prop} (hp : MeasurableSet {x | p x}) (h : ∀ z, ∀ᵐ y, p (ins m z y)) : ∀ᵐ x, p x := by
  rw [← (insP m).map_eq, ae_map_iff (insE m).measurable.aemeasurable hp]
  --> ⊢ ∀ᵐ (x : Cz × Space), p ((insE m) x)
  exact (Measure.ae_prod_iff_ae_ae ((insE m).measurable hp)).2 (.of_forall h)
lemma ae_nuc (m) (c : Space) : ∀ᵐ x : Cf, x m ≠ c := ae_slice m (measurableSet_eq_fun (by fun_prop) (by fun_prop)).compl fun z => by simpa using ae_ne' c
lemma ae_el (e : n ≠ m) : ∀ᵐ x : Cf, x m ≠ x n := by
  obtain ⟨j, rfl⟩ := Fin.exists_succAbove_eq e
  --> j : Fin 17;  e : m.succAbove j ≠ m  ⊢ ∀ᵐ (x : Cf), x m ≠ x (m.succAbove j)
  exact ae_slice m (measurableSet_eq_fun (by fun_prop) (by fun_prop)).compl fun z => by simpa using ae_ne' (z j)
lemma Tem.co (h : Tem f) (m : Fin 18) : Tem fun x : Cf => f (x m) := h.comp (measurable_pi_apply m) fun x => norm_le_pi_norm x m
def Op (m : Fin 18) (u v : Space → ℝ) (Ψ : Cf → ℝ) (x : Cf) : ℝ := u (x m) * ∫ y, v y * Ψ (Function.update x m y)
def an (m : Fin 18) (u : Space → ℝ) (Ψ : Cf → ℝ) (z : Cz) : ℝ := ip u fun y => Ψ (ins m z y)
lemma Dec.op (h : Dec Ψ) (m) (hu : Dec u) (hv : Dec v) : Dec (Op m u v Ψ) := by
  refine ⟨(hu.1.comp (measurable_pi_apply m)).mul (StronglyMeasurable.integral_prod_right' (f := fun p : Cf × Space => v p.2 * Ψ (Function.update p.1 m p.2)) ((hv.1.comp measurable_snd).mul (h.1.comp measurable_update')).stronglyMeasurable).measurable, fun k => ?_⟩
  --> k : ℕ  ⊢ ∃ C, ∀ (x : Cf), |Op m u v Ψ x| * (1 + ‖x‖) ^ k ≤ C
  obtain ⟨C, hC⟩ := hu.2 k; obtain ⟨E, hE⟩ := h.2 k
  --> C : ℝ;  hC : ∀ (x : Space), |u x| * (1 + ‖x‖) ^ k ≤ C;  E : ℝ
  --> hE : ∀ (x : Cf), |Ψ x| * (1 + ‖x‖) ^ k ≤ E
  refine ⟨∫ y, |v y| * (C*E), fun x => ?_⟩
  --> x : Cf  ⊢ |Op m u v Ψ x| * (1 + ‖x‖) ^ k ≤ ∫ (y : Space), |v y| * (C * E)
  rw [← abs_of_nonneg (a := (1+‖x‖)^k) (by positivity), ← abs_mul, Op, ← integral_const_mul, ← integral_mul_const, ← Real.norm_eq_abs]
  --> ⊢ ‖∫ (a : Space), u (x m) * (v a * Ψ (Function.update x m a)) * (1 + ‖x‖) ^ k‖ ≤ ∫ (y : Space), |v y| * (C * E)
  refine norm_integral_le_of_norm_le (hv.int.abs.mul_const _) (.of_forall fun y => ?_)
  --> y : Space  ⊢ ‖u (x m) * (v y * Ψ (Function.update x m y)) * (1 + ‖x‖) ^ k‖ ≤ |v y| * (C * E)
  have a : ‖x‖ ≤ ‖x m‖ + ‖Function.update x m y‖ := (pi_norm_le_iff_of_nonneg (by positivity)).2 fun i => by
    --> i : Fin 18  ⊢ ‖x i‖ ≤ ‖x m‖ + ‖Function.update x m y‖
    by_cases e : i = m
    --> e : i = m
    · simp [e]
    --> e : ¬i = m
    · have := norm_le_pi_norm (Function.update x m y) i; rw [Function.update_of_ne e] at this; /-> this : ‖x i‖ ≤ ‖Function.update x m y‖ -/ linarith [norm_nonneg (x m)]
  have b : 1+‖x‖ ≤ (1+‖x m‖)*(1+‖Function.update x m y‖) := by nlinarith [norm_nonneg (x m), norm_nonneg (Function.update x m y)]
  have c := mul_le_mul (hC (x m)) (hE (Function.update x m y)) (by positivity) (le_trans (by positivity) (hC 0))
  --> c : |u (x m)| * (1 + ‖x m‖) ^ k * (|Ψ (Function.update x m y)| * (1 + ‖Function.update x m y‖) ^ k) ≤ C * E
  rw [Real.norm_eq_abs, abs_mul, abs_mul, abs_mul, abs_of_nonneg (a := (1+‖x‖)^k) (by positivity)]
  --> ⊢ |u (x m)| * (|v y| * |Ψ (Function.update x m y)|) * (1 + ‖x‖) ^ k ≤ |v y| * (C * E)
  grw [b, ← c, mul_pow]; apply le_of_eq; /-> ⊢ … * ((1 + ‖x m‖) ^ k * (1 + ‖Function.update x m y‖) ^ k) = |v y| * (|u (x m)| * (1 + ‖x m‖) ^ k * (|Ψ (Function.update x m y)| * (1 + ‖Function.update x m y‖) ^ k)) -/ ring
lemma opI (a : Dec Φ) (b : Dec Ψ) (m) (hu : Dec u) (hv : Dec v) : HI (fun z => an m u Φ z * an m v Ψ z) (ip Φ (Op m u v Ψ)) := by
  refine ((HI.of (a.mul (b.op m hu hv)).int).slice m).congr (fun z => ?_) rfl
  --> z : Cz  ⊢ an m u Φ z * an m v Ψ z = ∫ (y : Space), Φ (ins m z y) * Op m u v Ψ (ins m z y)
  simp only [Op, ins_same, ins_upd, an, ip]; rw [← integral_mul_const]; congr 1; ext y; /-> y : Space  ⊢ u y * Φ (ins m z y) * ∫ (x : Space), v x * Ψ (ins m z x) = Φ (ins m z y) * (u y * ∫ (x : Space), v x * Ψ (ins m z x)) -/ ring
lemma op_adj (a : Dec Φ) (b : Dec Ψ) (m) (hu : Dec u) (hv : Dec v) : ip (Op m u v Φ) Ψ = ip Φ (Op m v u Ψ) := by
  rw [ipF.symm, ← (opI b a m hu hv).2, ← (opI a b m hv hu).2]; /-> ⊢ ∫ (x : Cz), (fun z => an m u Ψ z * an m v Φ z) x = ∫ (x : Cz), (fun z => an m v Φ z * an m u Ψ z) x -/ simp only [mul_comm]
lemma op_op : Op m u v (Op m f g Ψ) = fun x => ip v f * Op m u g Ψ x := by
  ext x; simp only [Op, Function.update_self, Function.update_idem, ← mul_assoc, integral_mul_const, ip]; ring
lemma op2 (e : m ≠ n) (x) : Op m u v (Op n f g Ψ) x = u (x m) * f (x n) * ∫ y, ∫ z, v y * g z * Ψ (Function.update (Function.update x m y) n z) := by
  simp only [Op, Function.update_of_ne e.symm, ← integral_const_mul]; congr 1; ext y; congr 1; ext z; /-> y z : Space  ⊢ u (x m) * (v y * (f (x n) * (g z * …))) = u (x m) * f (x n) * (v y * g z * Ψ (Function.update (Function.update x m y) n z)) -/ ring
lemma op_comm (h : Dec Ψ) (hv : Dec v) (hg : Dec g) (e : m ≠ n) : Op m u v (Op n f g Ψ) = Op n f g (Op m u v Ψ) := by
  ext x; obtain ⟨C, hC⟩ := h.bd
  --> x : Cf;  C : ℝ;  hC : ∀ (x : Cf), |Ψ x| ≤ C  ⊢ Op m u v (Op n f g Ψ) x = Op n f g (Op m u v Ψ) x
  rw [op2 e, op2 e.symm, integral_integral_swap]
  --> ⊢ u (x m) * f (x n) * ∫ (y : Space) (x_1 : Space), v x_1 * g y * Ψ (Function.update (Function.update x m x_1) n y) = f (x n) * u (x m) * ∫ (y : Space) (z : Space), g y * v z * Ψ (Function.update (Function.update x n y) m z)
  · simp only [Function.update_comm e, mul_comm]
  --> ⊢ Integrable (Function.uncurry fun y z => v y * g z * Ψ (Function.update (Function.update x m y) n z)) (volume.prod volume)
  · exact (hv.int.mul_prod hg.int).mul_bdd (c := C) (h.1.comp (by fun_prop)).aestronglyMeasurable (.of_forall fun p => hC _)
lemma int_perm {ι : Type} [Fintype ι] (σ : Equiv.Perm ι) (G : (ι → Space) → ℝ) : ∫ x : ι → Space, G (x ∘ σ) = ∫ x, G x :=
  (volume_measurePreserving_piCongrLeft (fun _ : ι => Space) σ).symm.integral_comp' G
lemma op_swap (e : m ≠ n) (p : ∀ x, Ψ (x ∘ Equiv.swap m n) = -Ψ x) : ip Ψ (Op m u v (Op n f g Ψ)) = - ip Ψ (Op m f v (Op n u g Ψ)) := by
  unfold ip; rw [← int_perm (Equiv.swap m n), ← integral_neg]; congr 1; ext x
  --> x : Fin 18 → Space
  --> ⊢ Ψ (x ∘ ⇑(Equiv.swap m n)) * Op m u v (Op n f g Ψ) (x ∘ ⇑(Equiv.swap m n)) = -(Ψ x * Op m f v (Op n u g Ψ) x)
  have : ∀ y z, Function.update (Function.update (x ∘ Equiv.swap m n) m y) n z = Function.update (Function.update x m y) n z := fun y z => by
    --> y z : Space
    --> ⊢ Function.update (Function.update (x ∘ ⇑(Equiv.swap m n)) m y) n z = Function.update (Function.update x m y) n z
    funext i; simp only [Function.update_apply, Function.comp, Equiv.swap_apply_def]; /-> i : Fin 18  ⊢ (if i = n then z else if i = m then y else x (if i = m then n else if i = n then m else i)) = if i = n then z else if i = m then y else x i -/ split_ifs <;> rfl
  simp only [op2 e, p, this, Function.comp_apply, Equiv.swap_apply_left, Equiv.swap_apply_right]; /-> ⊢ -Ψ x * (u (x n) * f (x m) * ∫ (y : Space) (z : Space), v y * g z * Ψ (Function.update (Function.update x m y) n z)) = -(Ψ x * (f (x m) * u (x n) * ∫ (y : Space) (z : Space), v y * g z * Ψ (Function.update (Function.update x m y) n z))) -/ ring
lemma ip_sr (c : ℝ) : ip Φ (fun x => c * Ψ x) = c * ip Φ Ψ := by simp only [ip, mul_left_comm _ c, integral_const_mul]
lemma op_smul (c : ℝ) : Op m u v (fun x => c * Ψ x) = fun x => c * Op m u v Ψ x := by ext x; /-> x : Cf  ⊢ Op m u v (fun x => c * Ψ x) x = c * Op m u v Ψ x -/ simp only [Op, mul_left_comm _ c, integral_const_mul]
lemma op_pos (h : Dec Ψ) (hu : Dec u) (m) : 0 ≤ ip Ψ (Op m u u Ψ) := by rw [← (opI h h m hu hu).2]; /-> ⊢ 0 ≤ ∫ (x : Cz), (fun z => an m u Ψ z * an m u Ψ z) x -/ exact integral_nonneg fun z => mul_self_nonneg _
lemma op_null (hu : Dec u) (z : ip u u = 0) : Op m u u Ψ = fun _ => 0 := by
  have := (integral_eq_zero_iff_of_nonneg (fun x => mul_self_nonneg (u x)) (hu.mul hu).int).1 z
  --> this : (fun x => u x * u x) =ᵐ[volume] 0
  ext x; rw [Op, integral_eq_zero_of_ae, mul_zero]; filter_upwards [this] with y hy; /-> x : Cf;  y : Space;  hy : u y * u y = 0 y  ⊢ u y * Ψ (Function.update x m y) = 0 y -/ simp_all
lemma op_pos2 (h : Dec Ψ) (hu : Dec u) (hv : Dec v) (e : m ≠ n) : 0 ≤ ip Ψ (Op m u u (Op n v v Ψ)) := by
  rcases (ipF.pos u).eq_or_lt with z | z
  --> z : 0 = ip u u
  · rw [op_null hu z.symm]; /-> ⊢ 0 ≤ ip Ψ fun x => 0 -/ simp [ip]
  --> z : 0 < ip u u
  have := op_pos (h.op m hu hu) hv n
  --> this : 0 ≤ ip (Op m u u Ψ) (Op n v v (Op m u u Ψ))
  rw [← op_comm h hu hv e, op_adj h ((h.op n hv hv).op m hu hu) m hu hu, op_op, ip_sr] at this
  --> this : 0 ≤ ip u u * ip Ψ (Op m u u (Op n v v Ψ))
  exact nonneg_of_mul_nonneg_right this z
def gam (Ψ : Cf → ℝ) (u v : Space → ℝ) : ℝ := ∑ m, ∫ z, an m u Ψ z * an m v Ψ z
lemma gam_eq (h : Dec Ψ) (hu : Dec u) (hv : Dec v) : gam Ψ u v = ∑ m, ip Ψ (Op m u v Ψ) := sum_congr rfl fun m _ => (opI h h m hu hv).2
lemma gamF (h : Dec Ψ) : Form Dec (gam Ψ) := by
  refine ⟨decL, fun f g => by simp only [gam, mul_comm], fun a b c => ?_, fun c f g a b => ?_, fun f => sum_nonneg fun m _ => integral_nonneg fun z => mul_self_nonneg _⟩
  --> f✝ g✝ h✝ : Space → ℝ;  a : Dec f✝;  b : Dec g✝;  c : Dec h✝
  --> ⊢ gam Ψ (fun x => f✝ x + g✝ x) h✝ = gam Ψ f✝ h✝ + gam Ψ g✝ h✝
  · simp only [gam, ← sum_add_distrib]; sc m hm
    --> m : Fin 18;  hm : m ∈ univ
    --> ⊢ ∫ (z : Cz), an m (fun x => f✝ x + g✝ x) Ψ z * an m h✝ Ψ z = (∫ (z : Cz), an m f✝ Ψ z * an m h✝ Ψ z) + ∫ (z : Cz), an m g✝ Ψ z * an m h✝ Ψ z
    rw [← integral_add (opI h h m a c).1 (opI h h m b c).1]; /-> ⊢ … = ∫ (a : Cz), an m f✝ Ψ a * an m h✝ Ψ a + an m g✝ Ψ a * an m h✝ Ψ a -/ simp only [an, ipF.addl a b (h.slice _ _), add_mul]
  --> c : ℝ;  f g : Space → ℝ;  a : Dec f;  b : Dec g  ⊢ gam Ψ (fun x => c * f x) g = c * gam Ψ f g
  · simp only [gam, an, ipF.smull c a (h.slice _ _), mul_assoc, integral_const_mul, mul_sum]
def BB (u v : Space → ℝ) (Ψ : Cf → ℝ) (x : Cf) : ℝ := ∑ m, Op m u v Ψ x
lemma Dec.bb (h : Dec Ψ) (hu : Dec u) (hv : Dec v) : Dec (BB u v Ψ) := decL.sum fun m _ => h.op m hu hv
lemma ip_ss {ι : Type} {s : Finset ι} {a b : ι → Cf → ℝ} (ha : ∀ i ∈ s, Dec (a i)) (hb : ∀ i ∈ s, Dec (b i)) : ip (fun x => ∑ i ∈ s, a i x) (fun x => ∑ i ∈ s, b i x) = ∑ i ∈ s, ∑ j ∈ s, ip (a i) (b j) := by
  rw [ipF.suml ha (decL.sum hb)]; sc i hi; rw [ipF.symm, ipF.suml hb (ha i hi)]; sc j hj; /-> i : ι;  hi : i ∈ s;  j : ι;  hj : j ∈ s  ⊢ ip (b j) (a i) = ip (a i) (b j) -/ exact ipF.symm _ _
lemma bb_le (h : Dec Ψ) (p : Pauli 9 Ψ) (hu : Dec u) (hv : Dec v) : ip (BB u v Ψ) (BB u v Ψ) ≤ 2 * ip u u * gam Ψ v v := by
  have d := fun m => h.op m hu hv
  --> d : ∀ (m : Fin 18), Dec (Op m u v Ψ)
  have k : ∀ s : Finset (Fin 18), (∀ m ∈ s, ∀ n ∈ s, (m.val < 9 ↔ n.val < 9)) → ip (fun x => ∑ m ∈ s, Op m u v Ψ x) (fun x => ∑ m ∈ s, Op m u v Ψ x) ≤ ip u u * ∑ m ∈ s, ip Ψ (Op m v v Ψ) := by
    intro s hs; rw [ip_ss (fun m _ => d m) (fun m _ => d m), mul_sum]; refine sum_le_sum fun m hm => ?_
    --> s : Finset (Fin 18);  hs : ∀ m ∈ s, ∀ n ∈ s, ↑m < 9 ↔ ↑n < 9;  m : Fin 18;  hm : m ∈ s
    --> ⊢ ∑ j ∈ s, ip (Op m u v Ψ) (Op j u v Ψ) ≤ ip u u * ip Ψ (Op m v v Ψ)
    rw [← add_sum_erase _ _ hm, op_adj h (d m) m hu hv, op_op, ip_sr, add_le_iff_nonpos_right]
    --> ⊢ ∑ x ∈ s.erase m, ip (Op m u v Ψ) (Op x u v Ψ) ≤ 0
    refine sum_nonpos fun n hn => ?_
    --> n : Fin 18;  hn : n ∈ s.erase m  ⊢ ip (Op m u v Ψ) (Op n u v Ψ) ≤ 0
    have e := (ne_of_mem_erase hn).symm
    --> e : m ≠ n
    rw [op_adj h (d n) m hu hv, op_swap e (p m n e (hs m hm n (mem_of_mem_erase hn)))]; /-> ⊢ -ip Ψ (Op m u u (Op n v v Ψ)) ≤ 0 -/ linarith [op_pos2 h hu hv e]
  have a := k (univ.filter fun m => m.val < 9) (by simp only [mem_filter]; /-> ⊢ ∀ (m : Fin 18), m ∈ univ ∧ ↑m < 9 → ∀ (n : Fin 18), n ∈ univ ∧ ↑n < 9 → (↑m < 9 ↔ ↑n < 9) -/ tauto)
  --> a : (ip (fun x => ∑ m with ↑m < 9, Op m u v Ψ x) fun x => ∑ m with ↑m < 9, Op m u v Ψ x) ≤ ip u u * ∑ m with ↑m < 9, ip Ψ (Op m v v Ψ)
  have b := k (univ.filter fun m => ¬ m.val < 9) (by simp only [mem_filter]; /-> ⊢ ∀ (m : Fin 18), m ∈ univ ∧ ¬↑m < 9 → ∀ (n : Fin 18), n ∈ univ ∧ ¬↑n < 9 → (↑m < 9 ↔ ↑n < 9) -/ tauto)
  --> b : (ip (fun x => ∑ m with ¬↑m < 9, Op m u v Ψ x) fun x => ∑ m with ¬↑m < 9, Op m u v Ψ x) ≤ ip u u * ∑ m with ¬↑m < 9, ip Ψ (Op m v v Ψ)
  have da := decL.sum (s := univ.filter fun m : Fin 18 => m.val < 9) fun m _ => d m
  --> da : Dec fun x => ∑ i with ↑i < 9, Op i u v Ψ x
  have db := decL.sum (s := univ.filter fun m : Fin 18 => ¬ m.val < 9) fun m _ => d m
  --> db : Dec fun x => ∑ i with ¬↑i < 9, Op i u v Ψ x
  have c := ipF.add2 da db; simp only [sum_filter_add_sum_filter_not] at c
  --> c : (ip (fun x => ∑ i, Op i u v Ψ x) fun x => ∑ i, Op i u v Ψ x) = ((ip (fun x => ∑ i with ↑i < 9, Op i u v Ψ x) fun x => ∑ i with ↑i < 9, Op i u v Ψ x) + 2 * ip (fun x => ∑ i with ↑i < 9, Op i u v Ψ x) fun x => ∑ i with ¬↑i < 9, Op i u v Ψ x) + ip (fun x => ∑ i with ¬↑i < 9, Op i u v Ψ x) fun x => ∑ i with ¬↑i < 9, Op i u v Ψ x
  rw [gam_eq h hv hv, ← sum_filter_add_sum_filter_not univ (fun m : Fin 18 => m.val < 9)]; unfold BB
  --> ⊢ (ip (fun x => ∑ m, Op m u v Ψ x) fun x => ∑ m, Op m u v Ψ x) ≤ 2 * ip u u * (∑ x with ↑x < 9, ip Ψ (Op x v v Ψ) + ∑ x with ¬↑x < 9, ip Ψ (Op x v v Ψ))
  linarith [ipF.quad da db (-1)]
lemma gam_le (h : Dec Ψ) (p : Pauli 9 Ψ) (n1 : ip Ψ Ψ = 1) (hu : Dec u) : gam Ψ u u ≤ 2 * ip u u := by
  have a := bb_le h p hu hu
  --> a : ip (BB u u Ψ) (BB u u Ψ) ≤ 2 * ip u u * gam Ψ u u
  have b := ipF.quad (h.bb hu hu) h (-gam Ψ u u)
  --> b : 0 ≤ ip (BB u u Ψ) (BB u u Ψ) + 2 * -gam Ψ u u * ip (BB u u Ψ) Ψ + (-gam Ψ u u) ^ 2 * ip Ψ Ψ
  have c : ip (BB u u Ψ) Ψ = gam Ψ u u := by unfold BB; rw [ipF.suml (fun m _ => h.op m hu hu) h, gam_eq h hu hu]; sc m hm; /-> m : Fin 18;  hm : m ∈ univ  ⊢ ip (Op m u u Ψ) Ψ = ip Ψ (Op m u u Ψ) -/ exact ipF.symm _ _
  rw [c, n1] at b; by_contra! H; /-> b : 0 ≤ ip (BB u u Ψ) (BB u u Ψ) + 2 * -gam Ψ u u * gam Ψ u u + (-gam Ψ u u) ^ 2 * 1;  H : 2 * ip u u < gam Ψ u u  ⊢ False -/ nlinarith [ipF.pos u]
lemma bb_comm (h : Dec Ψ) (hu : Dec u) (hv : Dec v) (hf : Dec f) (hg : Dec g) : ip (BB v u Ψ) (BB g f Ψ) - ip (BB u v Ψ) (BB f g Ψ) = ip v g * gam Ψ u f - ip u f * gam Ψ v g := by
  unfold BB
  --> ⊢ ((ip (fun x => ∑ m, Op m v u Ψ x) fun x => ∑ m, Op m g f Ψ x) - ip (fun x => ∑ m, Op m u v Ψ x) fun x => ∑ m, Op m f g Ψ x) = …
  rw [ip_ss (fun m _ => h.op m hv hu) (fun m _ => h.op m hg hf), ip_ss (fun m _ => h.op m hu hv) (fun m _ => h.op m hf hg), gam_eq h hu hf, gam_eq h hv hg]
  --> ⊢ ∑ i, ∑ j, ip (Op i v u Ψ) (Op j g f Ψ) - ∑ i, ∑ j, ip (Op i u v Ψ) (Op j f g Ψ) = ip v g * ∑ m, ip Ψ (Op m u f Ψ) - ip u f * ∑ m, ip Ψ (Op m v g Ψ)
  simp only [mul_sum, ← sum_sub_distrib]; sc m hm
  --> m : Fin 18;  hm : m ∈ univ
  --> ⊢ ∑ x, (ip (Op m v u Ψ) (Op x g f Ψ) - ip (Op m u v Ψ) (Op x f g Ψ)) = ip v g * ip Ψ (Op m u f Ψ) - ip u f * ip Ψ (Op m v g Ψ)
  rw [sum_eq_single_of_mem m hm]
  --> ⊢ ip (Op m v u Ψ) (Op m g f Ψ) - ip (Op m u v Ψ) (Op m f g Ψ) = …
  · rw [op_adj h (h.op m hg hf) m hv hu, op_adj h (h.op m hf hg) m hu hv, op_op, op_op, ip_sr, ip_sr]
  --> ⊢ ∀ b ∈ univ, b ≠ m → ip (Op m v u Ψ) (Op b g f Ψ) - ip (Op m u v Ψ) (Op b f g Ψ) = 0
  · intro n _ e
    --> n : Fin 18;  a✝ : n ∈ univ;  e : n ≠ m
    --> ⊢ ip (Op m v u Ψ) (Op n g f Ψ) - ip (Op m u v Ψ) (Op n f g Ψ) = 0
    rw [op_adj h (h.op n hg hf) m hv hu, ipF.symm (Op m u v Ψ), op_adj h (h.op m hu hv) n hf hg, op_comm h hf hv e, sub_self]
lemma f_comm (h : Dec Ψ) (hu : Dec u) (hv : Dec v) (hf : Tem f) : ip (BB u v Ψ) (fun x => ∑ m, f (x m) * Ψ x) - ip (BB v u Ψ) (fun x => ∑ m, f (x m) * Ψ x) = gam Ψ (fun x => f x * u x) v - gam Ψ (fun x => f x * v x) u := by
  unfold BB
  --> ⊢ ((ip (fun x => ∑ m, Op m u v Ψ x) fun x => ∑ m, f (x m) * Ψ x) - ip (fun x => ∑ m, Op m v u Ψ x) fun x => ∑ m, f (x m) * Ψ x) = …
  have d := fun m => (hf.co m).mul h
  --> d : ∀ (m : Fin 18), Dec fun x => f (x m) * Ψ x
  rw [ip_ss (fun m _ => h.op m hv hu) (fun m _ => d m), ip_ss (fun m _ => h.op m hu hv) (fun m _ => d m), gam_eq h (hf.mul hu) hv, gam_eq h (hf.mul hv) hu]
  --> ⊢ ((∑ i, ∑ j, ip (Op i u v Ψ) fun x => f (x j) * Ψ x) - ∑ i, ∑ j, ip (Op i v u Ψ) fun x => f (x j) * Ψ x) = ∑ m, ip Ψ (Op m (fun x => f x * u x) v Ψ) - ∑ m, ip Ψ (Op m (fun x => f x * v x) u Ψ)
  simp only [← sum_sub_distrib]; sc m hm
  --> m : Fin 18;  hm : m ∈ univ
  --> ⊢ ∑ x, ((ip (Op m u v Ψ) fun x_1 => f (x_1 x) * Ψ x_1) - ip (Op m v u Ψ) fun x_1 => f (x_1 x) * Ψ x_1) = … - …
  rw [sum_eq_single_of_mem m hm]
  --> ⊢ ((ip (Op m u v Ψ) fun x => f (x m) * Ψ x) - ip (Op m v u Ψ) fun x => f (x m) * Ψ x) = …
  · unfold ip Op; /-> ⊢ (∫ (x : Cf), (u (x m) * ∫ (y : Space), v y * Ψ (Function.update x m y)) * (fun x => f (x m) * Ψ x) x) - ∫ (x : Cf), (v (x m) * ∫ (y : Space), u y * Ψ (Function.update x m y)) * (fun x => f (x m) * Ψ x) x = (∫ (x : Cf), Ψ x * ((fun x => f x * u x) (x m) * ∫ (y : Space), v y * Ψ (Function.update x m y))) - ∫ (x : Cf), Ψ x * ((fun x => f x * v x) (x m) * ∫ (y : Space), u y * Ψ (Function.update x m y)) -/ congr 2 <;> (ext x; ring)
  --> ⊢ ∀ b ∈ univ, b ≠ m → ((ip (Op m u v Ψ) fun x => f (x b) * Ψ x) - ip (Op m v u Ψ) fun x => f (x b) * Ψ x) = 0
  · intro n _ e
    --> n : Fin 18;  a✝ : n ∈ univ;  e : n ≠ m
    --> ⊢ ((ip (Op m u v Ψ) fun x => f (x n) * Ψ x) - ip (Op m v u Ψ) fun x => f (x n) * Ψ x) = 0
    rw [op_adj h (d n) m hu hv, sub_eq_zero]; unfold ip Op; congr 1; ext x
    --> x : Cf
    --> ⊢ Ψ x * (v (x m) * ∫ (y : Space), u y * (fun x => f (x n) * Ψ x) (Function.update x m y)) = (v (x m) * ∫ (y : Space), u y * Ψ (Function.update x m y)) * (fun x => f (x n) * Ψ x) x
    simp only [Function.update_of_ne e, mul_left_comm _ (f _), integral_const_mul]; /-> ⊢ f (x n) * (Ψ x * (v (x m) * ∫ (a : Space), u a * Ψ (Function.update x m a))) = f (x n) * (… * Ψ x) -/ ring
lemma sos (h : Dec Ψ) (P : Pauli 9 Ψ) (hf : Tem f) (c : ℝ) {ι : Type} (s : Finset ι) (o g : ι → Space → ℝ) (ho : ∀ i ∈ s, Dec (o i)) (hg : ∀ i ∈ s, Dec (g i)) {t : ℝ} (ht : 0 < t) (p : ι → ℝ) (hp : ∀ i ∈ s, 0 < p i) (p1 : ∑ i ∈ s, p i ≤ 1) :
    ∃ r, HI (fun x => (∑ m, f (x m) - c)^2 * Ψ x^2) r ∧ 0 ≤ r + ∑ i ∈ s, (2 * gam Ψ (fun x => f x * o i x) (g i) - 2 * gam Ψ (fun x => f x * g i x) (o i) + (1+t) * ∑ j ∈ s, ip (g i) (g j) * gam Ψ (o i) (o j) - (1+t) * ∑ j ∈ s, ip (o i) (o j) * gam Ψ (g i) (g j) + (2+t+1/t) * (2 * ip (o i) (o i) / p i * gam Ψ (g i) (g i))) := by
  have d1 := fun i hi => h.bb (ho i hi) (hg i hi)
  --> d1 : ∀ i ∈ s, Dec (BB (o i) (g i) Ψ)
  have d2 := fun i hi => h.bb (hg i hi) (ho i hi)
  --> d2 : ∀ i ∈ s, Dec (BB (g i) (o i) Ψ)
  have b1 := decL.sum d1; have b2 := decL.sum d2
  --> b1 : Dec fun x => ∑ i ∈ s, BB (o i) (g i) Ψ x;  b2 : Dec fun x => ∑ i ∈ s, BB (g i) (o i) Ψ x
  have dF := decL.sum (s := univ) fun m _ => (hf.co m).mul h
  --> dF : Dec fun x => ∑ i, f (x i) * Ψ x
  have dG := dF.sub (h.smul c)
  --> dG : Dec fun x => ∑ i, f (x i) * Ψ x - c * Ψ x
  refine ⟨ip (fun x => ∑ m, f (x m) * Ψ x - c * Ψ x) (fun x => ∑ m, f (x m) * Ψ x - c * Ψ x), (HI.of (dG.mul dG).int).congr (fun x => by rw [← sum_mul]; ring) rfl, ?_⟩
  --> ⊢ 0 ≤ (ip (fun x => ∑ m, f (x m) * Ψ x - c * Ψ x) fun x => ∑ m, f (x m) * Ψ x - c * Ψ x) + …
  have q := ipF.quad dG (b1.sub b2) 1
  --> q : 0 ≤ ((ip (fun x => ∑ i, f (x i) * Ψ x - c * Ψ x) fun x => ∑ i, f (x i) * Ψ x - c * Ψ x) + 2 * 1 * ip (fun x => ∑ i, f (x i) * Ψ x - c * Ψ x) fun x => ∑ i ∈ s, BB (o i) (g i) Ψ x - ∑ i ∈ s, BB (g i) (o i) Ψ x) + 1 ^ 2 * ip (fun x => ∑ i ∈ s, BB (o i) (g i) Ψ x - ∑ i ∈ s, BB (g i) (o i) Ψ x) fun x => ∑ i ∈ s, BB (o i) (g i) Ψ x - ∑ i ∈ s, BB (g i) (o i) Ψ x
  have z : ip Ψ (fun x => ∑ i ∈ s, BB (o i) (g i) Ψ x - ∑ i ∈ s, BB (g i) (o i) Ψ x) = 0 := by
    rw [ipF.symm, ipF.subl b1 b2 h, ipF.suml d1 h, ipF.suml d2 h, sub_eq_zero]; sc i hi
    --> i : ι;  hi : i ∈ s  ⊢ ip (BB (o i) (g i) Ψ) Ψ = ip (BB (g i) (o i) Ψ) Ψ
    unfold BB; rw [ipF.suml (fun m _ => h.op m (ho i hi) (hg i hi)) h, ipF.suml (fun m _ => h.op m (hg i hi) (ho i hi)) h]; sc m hm
    --> m : Fin 18;  hm : m ∈ univ  ⊢ ip (Op m (o i) (g i) Ψ) Ψ = ip (Op m (g i) (o i) Ψ) Ψ
    rw [op_adj h h m (ho i hi) (hg i hi), ipF.symm]
  rw [ipF.subl dF (h.smul c) (b1.sub b2), ipF.smull c h (b1.sub b2), z, ipF.symm (fun x : Cf => ∑ m, f (x m) * Ψ x), ipF.subl b1 b2 dF, ipF.suml d1 dF, ipF.suml d2 dF, ← sum_sub_distrib, sum_congr rfl fun i hi => f_comm h (ho i hi) (hg i hi) hf, ipF.sub2 b1 b2] at q
  --> q : 0 ≤ … + 2 * 1 * (∑ i ∈ s, (gam Ψ (fun x => f x * o i x) (g i) - gam Ψ (fun x => f x * g i x) (o i)) - c * 0) + 1 ^ 2 * (((ip (fun x => ∑ i ∈ s, BB (o i) (g i) Ψ x) fun x => ∑ i ∈ s, BB (o i) (g i) Ψ x) - 2 * ip (fun x => ∑ i ∈ s, BB (o i) (g i) Ψ x) fun x => ∑ i ∈ s, BB (g i) (o i) Ψ x) + ip (fun x => ∑ i ∈ s, BB (g i) (o i) Ψ x) fun x => ∑ i ∈ s, BB (g i) (o i) Ψ x)
  have y := (abs_le.1 (ipF.young b1 b2 ht)).1
  --> y : -((ip (fun x => ∑ i ∈ s, BB (o i) (g i) Ψ x) fun x => ∑ i ∈ s, BB (o i) (g i) Ψ x) / t + t * ip (fun x => ∑ i ∈ s, BB (g i) (o i) Ψ x) fun x => ∑ i ∈ s, BB (g i) (o i) Ψ x) ≤ 2 * ip (fun x => ∑ i ∈ s, BB (o i) (g i) Ψ x) fun x => ∑ i ∈ s, BB (g i) (o i) Ψ x
  have cm := sum_congr rfl fun i hi => sum_congr rfl fun j hj => bb_comm h (ho i hi) (hg i hi) (ho j hj) (hg j hj)
  --> cm : ∑ i ∈ s, ∑ j ∈ s, (ip (BB (g i) (o i) Ψ) (BB (g j) (o j) Ψ) - ip (BB (o i) (g i) Ψ) (BB (o j) (g j) Ψ)) = ∑ i ∈ s, ∑ j ∈ s, (ip (g i) (g j) * gam Ψ (o i) (o j) - ip (o i) (o j) * gam Ψ (g i) (g j))
  simp only [sum_sub_distrib] at cm q
  --> cm : ∑ x ∈ s, ∑ x_1 ∈ s, ip (BB (g x) (o x) Ψ) (BB (g x_1) (o x_1) Ψ) - ∑ x ∈ s, ∑ x_1 ∈ s, ip (BB (o x) (g x) Ψ) (BB (o x_1) (g x_1) Ψ) = ∑ x ∈ s, ∑ x_1 ∈ s, ip (g x) (g x_1) * gam Ψ (o x) (o x_1) - ∑ x ∈ s, ∑ x_1 ∈ s, ip (o x) (o x_1) * gam Ψ (g x) (g x_1)
  --> q : 0 ≤ … + 2 * 1 * (∑ x ∈ s, gam Ψ (fun x_1 => f x_1 * o x x_1) (g x) - ∑ x ∈ s, gam Ψ (fun x_1 => f x_1 * g x x_1) (o x) - c * 0) + …
  rw [← ip_ss d1 d1, ← ip_ss d2 d2] at cm
  --> cm : ((ip (fun x => ∑ i ∈ s, BB (g i) (o i) Ψ x) fun x => ∑ i ∈ s, BB (g i) (o i) Ψ x) - ip (fun x => ∑ i ∈ s, BB (o i) (g i) Ψ x) fun x => ∑ i ∈ s, BB (o i) (g i) Ψ x) = …
  have cs := (ipF.cs d1 p hp p1).trans (sum_le_sum (g := fun i => 2 * ip (o i) (o i) / p i * gam Ψ (g i) (g i)) fun i hi => by rw [div_mul_eq_mul_div]; /-> i : ι;  hi : i ∈ s  ⊢ ip (BB (o i) (g i) Ψ) (BB (o i) (g i) Ψ) / p i ≤ 2 * ip (o i) (o i) * gam Ψ (g i) (g i) / p i -/ exact div_le_div_of_nonneg_right (bb_le h P (ho i hi) (hg i hi)) (hp i hi).le)
  --> cs : (ip (fun x => ∑ i ∈ s, BB (o i) (g i) Ψ x) fun x => ∑ i ∈ s, BB (o i) (g i) Ψ x) ≤ ∑ i ∈ s, 2 * ip (o i) (o i) / p i * gam Ψ (g i) (g i)
  simp only [sum_add_distrib, sum_sub_distrib, ← mul_sum]
  --> ⊢ 0 ≤ … + (2 * ∑ i ∈ s, gam Ψ (fun x => f x * o i x) (g i) - 2 * ∑ i ∈ s, gam Ψ (fun x => f x * g i x) (o i) + (1 + t) * ∑ i ∈ s, … - (1 + t) * ∑ i ∈ s, … + (2 + t + 1 / t) * ∑ i ∈ s, 2 * ip (o i) (o i) / p i * gam Ψ (g i) (g i))
  linear_combination q + y + (1+t) * cm + (2+t+1/t) * cs
/-- expectation of a one-electron quadratic form -/
def Ex (Ψ : Cf → ℝ) (q : (Space → ℝ) → ℝ) (r : ℝ) : Prop := HI (fun z : Cz => ∑ m, q fun y => Ψ (ins m z y)) r
lemma Ex.add {p q a b} (h : Ex Ψ p a) (k : Ex Ψ q b) : Ex Ψ (fun f => p f + q f) (a+b) := (HI.add h k).congr (fun _ => sum_add_distrib) rfl
lemma Ex.smul {p a} (h : Ex Ψ p a) (c : ℝ) : Ex Ψ (fun f => c * p f) (c*a) := (HI.smul h c).congr (fun _ => (mul_sum _ _ _).symm) rfl
lemma Ex.sum {ι : Type} (s : Finset ι) {p : ι → _} {a : ι → ℝ} (h : ∀ i ∈ s, Ex Ψ (p i) (a i)) : Ex Ψ (fun f => ∑ i ∈ s, p i f) (∑ i ∈ s, a i) := (HI.sum s h).congr (fun _ => sum_comm) rfl
lemma ex_gam (h : Dec Ψ) (hu : Dec u) (hv : Dec v) : Ex Ψ (fun f => ip u f * ip v f) (gam Ψ u v) := HI.sum _ fun m _ => .of (opI h h m hu hv).1
lemma ex_pot (h : ∀ m, Integrable fun x => v (x m) * Ψ x^2) : ∃ r, HI (fun x => (∑ m, v (x m)) * Ψ x^2) r ∧ Ex Ψ (fun f => ∫ y, v y * f y^2) r :=
  ⟨_, (HI.sum univ fun m _ => .of (h m)).congr (fun _ => sum_mul _ _ _) rfl, HI.sum _ fun m _ => by simpa using (HI.of (h m)).slice m⟩
lemma ins_cd (m z) : ContDiff ℝ (⊤:ℕ∞) (ins m z) := by
  have := contDiff_update (𝕜 := ℝ) (⊤:ℕ∞) (ins m z 0) m
  --> this : ContDiff ℝ (↑⊤) (Function.update (ins m z 0) m)
  rwa [funext (ins_upd m z 0)] at this
lemma sm_slice (h : ContDiff ℝ (⊤:ℕ∞) Ψ) (k : HasCompactSupport Ψ) (m z) : Sm fun y => Ψ (ins m z y) :=
  .cs (h.comp (ins_cd m z)) (HasCompactSupport.intro (IsCompact.image k (continuous_apply m)) fun y hy => by by_contra n; /-> n : ¬Ψ (ins m z y) = 0  ⊢ False -/ exact hy ⟨_, subset_tsupport _ n, ins_same m z y⟩)
lemma ex_kin (h : ContDiff ℝ (⊤:ℕ∞) Ψ) (k : HasCompactSupport Ψ) : ∃ r, HI (fun x => 2 * kinetic (fun _ => 1) Ψ x) r ∧ Ex Ψ (fun f => kin f f) r := by
  have d : ∀ m j, Dec fun x => fderiv ℝ Ψ x (Pi.single m (ee j)) := fun m j => .cs ((h.continuous_fderiv (by simp)).clm_apply continuous_const) (k.fderiv_apply ℝ _)
  have I := fun m j => HI.of ((d m j).mul (d m j)).int
  --> I : ∀ (m : Fin 18) (j : Fin 3), HI (fun x => (fderiv ℝ Ψ x) (Pi.single m (ee j)) * (fderiv ℝ Ψ x) (Pi.single m (ee j))) (∫ (x : Cf), (fderiv ℝ Ψ x) (Pi.single m (ee j)) * (fderiv ℝ Ψ x) (Pi.single m (ee j)))
  refine ⟨_, (HI.sum univ fun m _ => HI.sum univ fun j _ => I m j).congr (fun x => ?_) rfl, HI.sum _ fun m _ => HI.sum _ fun j _ => ((I m j).slice m).congr (fun z => ?_) rfl⟩
  --> x : Cf
  --> ⊢ 2 * kinetic (fun x => 1) Ψ x = ∑ i, ∑ i_1, (fderiv ℝ Ψ x) (Pi.single i (ee i_1)) * (fderiv ℝ Ψ x) (Pi.single i (ee i_1))
  · simp only [kinetic, mul_sum, ee]; sc m hm; sc j hj; /-> m : Fin 18;  hm : m ∈ univ;  j : Fin 3;  hj : j ∈ univ  ⊢ 2 * ((fderiv ℝ Ψ x) (Pi.single m (EuclideanSpace.single j 1)) ^ 2 / (2 * 1)) = (fderiv ℝ Ψ x) (Pi.single m (EuclideanSpace.single j 1)) * (fderiv ℝ Ψ x) (Pi.single m (EuclideanSpace.single j 1)) -/ ring
  --> m : Fin 18;  x✝¹ : m ∈ univ;  j : Fin 3;  x✝ : j ∈ univ;  z : Cz
  --> ⊢ ip (D j fun y => Ψ (ins m z y)) (D j fun y => Ψ (ins m z y)) = ∫ (y : Space), (fderiv ℝ Ψ (ins m z y)) (Pi.single m (ee j)) * (fderiv ℝ Ψ (ins m z y)) (Pi.single m (ee j))
  · have : ∀ y, D j (fun y => Ψ (ins m z y)) y = fderiv ℝ Ψ (ins m z y) (Pi.single m (ee j)) := fun y => by
      --> y : Space  ⊢ D j (fun y => Ψ (ins m z y)) y = (fderiv ℝ Ψ (ins m z y)) (Pi.single m (ee j))
      have a := hasFDerivAt_update (𝕜 := ℝ) (ins m z 0) (i := m) y
      --> a : HasFDerivAt (Function.update (ins m z 0) m) (ContinuousLinearMap.pi (Pi.single m (ContinuousLinearMap.id ℝ Space))) y
      rw [funext (ins_upd m z 0)] at a
      --> a : HasFDerivAt (ins m z) (ContinuousLinearMap.pi (Pi.single m (ContinuousLinearMap.id ℝ Space))) y
      refine (congrArg (· (ee j)) ((h.differentiable (by simp) _).hasFDerivAt.comp y a).fderiv).trans ?_
      --> ⊢ (fderiv ℝ Ψ (ins m z y) ∘SL ContinuousLinearMap.pi (Pi.single m (ContinuousLinearMap.id ℝ Space))) (ee j) = …
      simp only [ContinuousLinearMap.comp_apply]; congr 1; funext i; by_cases e : i = m
      --> i : Fin 18;  e : i = m
      --> ⊢ (ContinuousLinearMap.pi (Pi.single m (ContinuousLinearMap.id ℝ Space))) (ee j) i = Pi.single m (ee j) i
      · subst e; /-> x✝ : i ∈ univ;  a : HasFDerivAt (ins i z) (ContinuousLinearMap.pi (Pi.single i (ContinuousLinearMap.id ℝ Space))) y  ⊢ (ContinuousLinearMap.pi (Pi.single i (ContinuousLinearMap.id ℝ Space))) (ee j) i = Pi.single i (ee j) i -/ simp
      --> i : Fin 18;  e : ¬i = m
      --> ⊢ (ContinuousLinearMap.pi (Pi.single m (ContinuousLinearMap.id ℝ Space))) (ee j) i = Pi.single m (ee j) i
      · simp [e]
    simp only [ip, this]
end
lemma pot_int {F : Cf → ℝ} (h : Dec F) : Integrable fun x => states.potential x * F x := by
  have a : ∀ i j : Fin 18, Integrable fun x : Cf => 1/‖x i-x j‖ * F x := fun i j => by
    --> i j : Fin 18  ⊢ Integrable (fun x => 1 / ‖x i - x j‖ * F x) volume
    by_cases e : j = i
    --> e : j = i
    · simp [e]
    --> e : ¬j = i
    · exact sing1.intE h e
  have b : ∀ i, Integrable fun x : Cf => Vn (x i) * F x := fun i => by
    --> i : Fin 18  ⊢ Integrable (fun x => Vn (x i) * F x) volume
    simp only [Vn, add_mul, mul_assoc]; /-> ⊢ Integrable (fun x => 15 * (1 / ‖x i - zz (-0.812)‖ * F x) + 4 * (1 / ‖x i - zz 3.045‖ * F x)) volume -/ exact ((sing1.intN h i _).const_mul _).add ((sing1.intN h i _).const_mul _)
  simp only [pot_eq, add_mul, sub_mul, div_mul_eq_mul_div _ (2:ℝ), sum_mul]
  --> ⊢ Integrable (fun x => (∑ x_1, ∑ i, 1 / ‖x x_1 - x i‖ * F x) / 2 - ∑ i, Vn (x i) * F x + 60 / 3.857 * F x) volume
  exact (((integrable_finset_sum _ fun i _ => integrable_finset_sum _ fun j _ => a i j).div_const 2).sub (integrable_finset_sum _ fun i _ => b i)).add (h.int.const_mul _)
def DN (m : Fin 18) (j : Fin 3) (Ψ : Cf → ℝ) (x : Cf) : ℝ := fderiv ℝ Ψ x (Pi.single m (ee j))
def eD (Ψ : Cf → ℝ) (x : Cf) : ℝ := ∑ m, ∑ j, DN m j Ψ x^2/2 + states.potential x * Ψ x^2
lemma en_eq (Ψ) : states.energy Ψ = ∫ x, eD Ψ x := by simp only [Particles.energy, kinetic, show ∀ i, states.mass i = 1 from fun _ => rfl, mul_one]; /-> ⊢ ∫ (x : Fin 18 → Space), ∑ x_1, ∑ x_2, (fderiv ℝ Ψ x) (Pi.single x_1 (EuclideanSpace.single x_2 1)) ^ 2 / 2 + states.potential x * Ψ x ^ 2 = ∫ (x : Cf), eD Ψ x -/ rfl
lemma allowed_mul {Ψ b : Cf → ℝ} (h : states.Allowed Ψ) (s : ∀ x i j, b (x ∘ Equiv.swap i j) = b x) : states.Allowed fun x => b x * Ψ x :=
  ⟨fun i j e k x => by simp only [s, h.1 i j e k x, mul_neg], fun j hj x => by simp only [s, ← mul_sum]; /-> ⊢ b x * Ψ x = b x * ∑ i with ↑i < 9, Ψ (x ∘ ⇑(Equiv.swap i j)) -/ rw [← h.2 j hj x]⟩
lemma vari0 {E : ℝ} (H : ∀ Ψ, states.IsState Ψ → E ≤ states.energy Ψ) {Ψ : Cf → ℝ} (c : ContDiff ℝ (⊤:ℕ∞) Ψ) (k : HasCompactSupport Ψ) (a : states.Allowed Ψ) (p : 0 < ∫ x, Ψ x^2) : E * ∫ x, Ψ x^2 ≤ ∫ x, eD Ψ x := by
  obtain ⟨t, ht⟩ : ∃ t : ℝ, t^2 = (∫ x, Ψ x^2)⁻¹ := ⟨_, Real.sq_sqrt (inv_pos.2 p).le⟩
  have := H (fun x => t * Ψ x) ⟨contDiff_const.mul c, k.mul_left, allowed_mul a fun _ _ _ => rfl, by simp only [mul_pow, integral_const_mul, ht]; /-> ⊢ (∫ (x : Cf), Ψ x ^ 2)⁻¹ * ∫ (a : Fin 18 → Space), Ψ a ^ 2 = 1 -/ exact inv_mul_cancel₀ p.ne'⟩
  --> this : E ≤ states.energy fun x => t * Ψ x
  have e : ∀ x, eD (fun x => t * Ψ x) x = t^2 * eD Ψ x := fun x => by
    --> x : Cf  ⊢ eD (fun x => t * Ψ x) x = t ^ 2 * eD Ψ x
    simp only [eD, DN, fderiv_const_mul (c.differentiable (by simp) x), ContinuousLinearMap.smul_apply, smul_eq_mul, mul_pow, mul_div_assoc, ← mul_sum]; /-> ⊢ t ^ 2 * ∑ i, ∑ i_1, (fderiv ℝ Ψ x) (Pi.single i (ee i_1)) ^ 2 / 2 + states.potential x * (t ^ 2 * Ψ x ^ 2) = t ^ 2 * (∑ m, ∑ j, (fderiv ℝ Ψ x) (Pi.single m (ee j)) ^ 2 / 2 + states.potential x * Ψ x ^ 2) -/ ring
  simp only [en_eq, e, integral_const_mul, ht] at this; /-> this : E ≤ (∫ (x : Cf), Ψ x ^ 2)⁻¹ * ∫ (a : Cf), eD Ψ a -/ rwa [le_inv_mul_iff₀' p] at this
def CT (G : ℝ → Cf → ℝ) : Prop := (∀ s, Integrable (G s)) ∧ Continuous fun s => ∫ x, G s x
lemma CT.add {G H} (a : CT G) (b : CT H) : CT fun s x => G s x + H s x := ⟨fun s => (a.1 s).add (b.1 s), by simp only [integral_add (a.1 _) (b.1 _)]; /-> ⊢ Continuous fun s => ∫ (a : Cf), G s a ∂volume + ∫ (a : Cf), H s a ∂volume -/ exact a.2.add b.2⟩
lemma CT.sum {n} {G : Fin n → _} (a : ∀ i, CT (G i)) : CT fun s x => ∑ i, G i s x := ⟨fun s => integrable_finset_sum _ fun i _ => (a i).1 s, (continuous_finset_sum univ fun i _ => (a i).2).congr fun s => (integral_finset_sum _ fun i _ => (a i).1 s).symm⟩
lemma CT.base {b F : Cf → ℝ} (c : Continuous b) (k : HasCompactSupport b) (I : Integrable F) (n : ℕ) : CT fun s x => s^n * (b (s • x) * F x) := by
  obtain ⟨C, hC⟩ := k.exists_bound_of_continuous c
  --> C : ℝ;  hC : ∀ (x : Cf), ‖b x‖ ≤ C
  have J : ∀ s : ℝ, Integrable fun x => b (s • x) * F x := fun s => I.bdd_mul (c := C) (by fun_prop) (.of_forall fun x => hC _)
  refine ⟨fun s => (J s).const_mul _, ?_⟩
  --> ⊢ Continuous fun s => ∫ (x : Cf), (fun s x => s ^ n * (b (s • x) * F x)) s x
  simp only [integral_const_mul]
  --> ⊢ Continuous fun s => s ^ n * ∫ (a : Cf), b (s • a) * F a
  exact (continuous_pow n).mul (continuous_of_dominated (fun s => (J s).1) (fun s => .of_forall fun x => by rw [norm_mul]; exact mul_le_mul_of_nonneg_right (hC _) (norm_nonneg _)) (I.norm.const_mul C) (.of_forall fun x => by fun_prop))
lemma vari {E : ℝ} (H : ∀ Ψ, states.IsState Ψ → E ≤ states.energy Ψ) {Ψ : Cf → ℝ} (c : ContDiff ℝ (⊤:ℕ∞) Ψ) (d : Dec Ψ) (dd : ∀ m j, Dec (DN m j Ψ)) (a : states.Allowed Ψ) (p : 0 < ∫ x, Ψ x^2) : E * ∫ x, Ψ x^2 ≤ ∫ x, eD Ψ x := by
  obtain ⟨b, cb, kb, b0, sb⟩ : ∃ b : Cf → ℝ, ContDiff ℝ (⊤:ℕ∞) b ∧ HasCompactSupport b ∧ b 0 = 1 ∧ ∀ x i j, b (x ∘ Equiv.swap i j) = b x := by
    let b : ContDiffBump (0:Space) := ⟨1, 2, one_pos, one_lt_two⟩
    refine ⟨fun x => ∏ i, b (x i), contDiff_prod fun i _ => b.contDiff.comp (contDiff_apply ℝ Space i), HasCompactSupport.intro (isCompact_univ_pi fun _ => b.hasCompactSupport) fun x hx => ?_, prod_eq_one fun i _ => b.one_of_mem_closedBall (Metric.mem_closedBall_self b.rIn_pos.le), fun x i j => Equiv.prod_comp (Equiv.swap i j) fun i => b (x i)⟩
    --> x : Cf;  hx : x ∉ Set.univ.pi fun x => tsupport ↑b  ⊢ ∏ i, ↑b (x i) = 0
    by_contra n; /-> n : ¬∏ i, ↑b (x i) = 0  ⊢ False -/ exact hx fun i _ => subset_tsupport _ (prod_ne_zero_iff.1 n i (mem_univ _))
  have cs : ∀ s : ℝ, ContDiff ℝ (⊤:ℕ∞) fun x : Cf => b (s • x) := fun s => cb.comp (contDiff_const_smul s)
  have B := cb.continuous
  --> B : Continuous b
  have N : CT fun s x => (b (s • x) * Ψ x)^2 := by
    convert CT.base (B.mul B) kb.mul_left d.sq.int 0 using 3; simp; /-> x✝ : Cf  ⊢ (b (x✝¹ • x✝) * Ψ x✝) ^ 2 = b (x✝¹ • x✝) * b (x✝¹ • x✝) * Ψ x✝ ^ 2 -/ ring
  have K : CT fun s x => eD (fun x => b (s • x) * Ψ x) x := by
    refine CT.add (CT.sum fun m => CT.sum fun j => ?_) ?_
    --> m : Fin 18;  j : Fin 3  ⊢ CT fun s x => DN m j (fun x => b (s • x) * Ψ x) x ^ 2 / 2
    · have B' : Continuous (DN m j b) := (cb.continuous_fderiv (by simp)).clm_apply continuous_const
      have k' : HasCompactSupport (DN m j b) := kb.fderiv_apply ℝ _
      convert ((CT.base (B.mul B) kb.mul_left ((dd m j).sq.int.div_const 2) 0).add (CT.base (B'.mul B) kb.mul_left ((dd m j).mul d).int 1)).add (CT.base (B'.mul B') k'.mul_left (d.sq.int.div_const 2) 2) using 3 with s x
      --> s : ℝ;  x : Cf
      --> ⊢ … = s ^ 0 * ((b * b) (s • x) * (DN m j Ψ x ^ 2 / 2)) + s ^ 1 * ((DN m j b * b) (s • x) * (DN m j Ψ x * Ψ x)) + s ^ 2 * ((DN m j b * DN m j b) (s • x) * (Ψ x ^ 2 / 2))
      simp [DN, fderiv_fun_mul ((cs s).differentiable (by simp) x) (c.differentiable (by simp) x), fderiv_comp_smul]; /-> ⊢ (b (s • x) * (fderiv ℝ Ψ x) (Pi.single m (ee j)) + Ψ x * (s * (fderiv ℝ b (s • x)) (Pi.single m (ee j)))) ^ 2 / 2 = b (s • x) * b (s • x) * ((fderiv ℝ Ψ x) (Pi.single m (ee j)) ^ 2 / 2) + s * ((fderiv ℝ b (s • x)) (Pi.single m (ee j)) * b (s • x) * ((fderiv ℝ Ψ x) (Pi.single m (ee j)) * Ψ x)) + s ^ 2 * ((fderiv ℝ b (s • x)) (Pi.single m (ee j)) * (fderiv ℝ b (s • x)) (Pi.single m (ee j)) * (Ψ x ^ 2 / 2)) -/ ring
    --> ⊢ CT fun s x => states.potential x * (fun x => b (s • x) * Ψ x) x ^ 2
    · convert CT.base (B.mul B) kb.mul_left (pot_int d.sq) 0 using 3; simp; /-> x✝ : Cf  ⊢ states.potential x✝ * (b (x✝¹ • x✝) * Ψ x✝) ^ 2 = b (x✝¹ • x✝) * b (x✝¹ • x✝) * (states.potential x✝ * Ψ x✝ ^ 2) -/ ring
  have n := (N.2.tendsto 0).mono_left (nhdsWithin_le_nhds (s := {0}ᶜ)); have k := (K.2.tendsto 0).mono_left (nhdsWithin_le_nhds (s := {0}ᶜ))
  --> n : Filter.Tendsto (fun s => ∫ (x : Cf), (fun s x => (b (s • x) * Ψ x) ^ 2) s x) (nhdsWithin 0 {0}ᶜ) (nhds (∫ (x : Cf), (fun s x => (b (s • x) * Ψ x) ^ 2) 0 x))
  --> k : Filter.Tendsto (fun s => ∫ (x : Cf), (fun s x => eD (fun x => b (s • x) * Ψ x) x) s x) (nhdsWithin 0 {0}ᶜ) (nhds (∫ (x : Cf), (fun s x => eD (fun x => b (s • x) * Ψ x) x) 0 x))
  simp only [zero_smul, b0, one_mul] at n k
  --> n : Filter.Tendsto (fun s => ∫ (x : Cf), (b (s • x) * Ψ x) ^ 2) (nhdsWithin 0 {0}ᶜ) (nhds (∫ (x : Cf), Ψ x ^ 2))
  --> k : Filter.Tendsto (fun s => ∫ (x : Cf), eD (fun x => b (s • x) * Ψ x) x) (nhdsWithin 0 {0}ᶜ) (nhds (∫ (x : Cf), eD (fun x => Ψ x) x))
  refine le_of_tendsto_of_tendsto (n.const_mul E) k ?_
  --> ⊢ (fun x => E * ∫ (x_1 : Cf), (b (x • x_1) * Ψ x_1) ^ 2) ≤ᶠ[nhdsWithin 0 {0}ᶜ] fun s => ∫ (x : Cf), eD (fun x => b (s • x) * Ψ x) x
  filter_upwards [n.eventually (lt_mem_nhds p), self_mem_nhdsWithin] with s hs s0
  --> s : ℝ;  hs : 0 < ∫ (x : Cf), (b (s • x) * Ψ x) ^ 2;  s0 : s ∈ {0}ᶜ
  --> ⊢ E * ∫ (x : Cf), (b (s • x) * Ψ x) ^ 2 ≤ ∫ (x : Cf), eD (fun x => b (s • x) * Ψ x) x
  exact vari0 H ((cs s).mul c) (kb.comp_smul s0).mul_right (allowed_mul a fun x i j => sb (s • x) i j) hs
def PP (f : Fin 18 → Space → ℝ) (x : Cf) : ℝ := ∏ i, f i (x i)
lemma PP_dec {f} (h : ∀ i, Dec (f i)) : Dec (PP f) := by
  refine ⟨Finset.measurable_prod _ fun i _ => (h i).1.comp (measurable_pi_apply i), fun n => ?_⟩
  --> n : ℕ  ⊢ ∃ C, ∀ (x : Cf), |PP f x| * (1 + ‖x‖) ^ n ≤ C
  choose C hC using fun i => (h i).2 n
  --> C : Fin 18 → ℝ;  hC : ∀ (i : Fin 18) (x : Space), |f i x| * (1 + ‖x‖) ^ n ≤ C i
  refine ⟨∏ i, C i, fun x => le_trans ?_ (prod_le_prod (fun i _ => by positivity) fun i _ => hC i (x i))⟩
  --> x : Cf  ⊢ |PP f x| * (1 + ‖x‖) ^ n ≤ ∏ i, |f i (x i)| * (1 + ‖x i‖) ^ n
  have a : ∀ i, 1+‖x i‖ ≤ ∏ j, (1+‖x j‖) := fun i => by
    --> i : Fin 18  ⊢ 1 + ‖x i‖ ≤ ∏ j, (1 + ‖x j‖)
    rw [← mul_prod_erase _ _ (mem_univ i)]; /-> ⊢ 1 + ‖x i‖ ≤ (1 + ‖x i‖) * ∏ x_1 ∈ univ.erase i, (1 + ‖x x_1‖) -/ exact le_mul_of_one_le_right (by positivity) (Finset.one_le_prod (by simp))
  have : ‖x‖ ≤ ∏ j, (1+‖x j‖) - 1 := (pi_norm_le_iff_of_nonempty _).2 fun i => by linarith [a i]
  rw [prod_mul_distrib, PP, abs_prod, prod_pow]; gcongr; /-> ⊢ 1 + ‖x‖ ≤ ∏ x_1, (1 + ‖x x_1‖) -/ linarith
lemma PP_one (f : Fin 18 → Space → ℝ) (m g x) : PP (Function.update f m g) x = g (x m) * ∏ i ∈ univ.erase m, f i (x i) := by
  rw [PP, ← mul_prod_erase _ _ (mem_univ m), Function.update_self]; congr 1; /-> ⊢ ∏ x_1 ∈ univ.erase m, Function.update f m g x_1 (x x_1) = ∏ i ∈ univ.erase m, f i (x i) -/ exact prod_congr rfl fun i hi => by rw [Function.update_of_ne (ne_of_mem_erase hi)]
lemma PP_I {f} (h : ∀ i, Integrable (f i)) : HI (PP f) (∏ i, ∫ y, f i y) := ⟨Integrable.fintype_prod h, integral_fintype_prod_volume_eq_prod f⟩
lemma PP_I1 {f : Fin 18 → Space → ℝ} (h : ∀ i, Integrable (f i)) (m) {g r} (k : HI g r) : HI (fun x : Cf => g (x m) * ∏ i ∈ univ.erase m, f i (x i)) (r * ∏ i ∈ univ.erase m, ∫ y, f i y) := by
  refine (PP_I (f := Function.update f m g) fun i => by rw [Function.update_apply]; split_ifs; exacts [k.1, h i]).congr (fun x => (PP_one _ _ _ _).symm) ?_
  --> ⊢ r * ∏ i ∈ univ.erase m, ∫ (y : Space), f i y = ∏ i, ∫ (y : Space), Function.update f m g i y
  rw [← mul_prod_erase _ _ (mem_univ m), Function.update_self, k.2]; congr 1; /-> ⊢ ∏ i ∈ univ.erase m, ∫ (y : Space), f i y = ∏ x ∈ univ.erase m, ∫ (y : Space), Function.update f m g x y -/ exact prod_congr rfl fun i hi => by rw [Function.update_of_ne (ne_of_mem_erase hi)]
lemma PP_I2 {f} (h : ∀ i, Dec (f i)) (m : Fin 18) (j : Fin 17) {r} (k : HI (fun p : Space × Space => 1/‖p.2-p.1‖ * (f (m.succAbove j) p.1 * f m p.2)) r) : HI (fun x => 1/‖x m-x (m.succAbove j)‖ * PP f x) (r * ∏ i ∈ univ.erase j, ∫ y, f (m.succAbove i) y) := by
  have I := sing1.intE (PP_dec h) (Fin.succAbove_ne m j)
  --> I : Integrable (fun x => 1 / ‖x m - x (m.succAbove j)‖ * PP f x) volume
  refine ⟨I, ?_⟩
  --> ⊢ ∫ (x : Cf), … x = r * …
  rw [← ((HI.of I).slice m).2]
  --> ⊢ ∫ (x : Cz), (fun z => ∫ (y : Space), 1 / ‖ins m z y m - ins m z y (m.succAbove j)‖ * PP f (ins m z y)) x = …
  let g : Fin 17 → Space → ℝ := fun i => if i = j then fun x => ∫ y, 1/‖y-x‖ * (f (m.succAbove j) x * f m y) else f (m.succAbove i)
  refine Eq.trans ?_ ((integral_fintype_prod_volume_eq_prod g).trans ?_)
  --> ⊢ … = ∫ (x : Fin 17 → Space), ∏ i, g i (x i)
  · congr 1; ext z
    --> z : Cz
    --> ⊢ (fun z => ∫ (y : Space), 1 / ‖ins m z y m - ins m z y (m.succAbove j)‖ * PP f (ins m z y)) z = ∏ i, g i (z i)
    rw [← mul_prod_erase _ _ (mem_univ j), prod_congr rfl (g := fun i => f (m.succAbove i) (z i)) fun i hi => by simp [g, ne_of_mem_erase hi]]
    --> ⊢ … = g j (z j) * ∏ i ∈ univ.erase j, f (m.succAbove i) (z i)
    simp only [g, if_true, ← integral_mul_const]; congr 1; ext y
    --> y : Space  ⊢ … = 1 / ‖y - z j‖ * (f (m.succAbove j) (z j) * f m y) * …
    simp only [PP, Fin.prod_univ_succAbove _ m, ins_same, ins_above]; rw [← mul_prod_erase _ _ (mem_univ j)]; /-> ⊢ 1 / ‖y - z j‖ * (f m y * (f (m.succAbove j) (z j) * ∏ x ∈ univ.erase j, f (m.succAbove x) (z x))) = … * ∏ x ∈ univ.erase j, f (m.succAbove x) (z x) -/ ring
  --> ⊢ ∏ i, ∫ (x : Space), g i x = r * ∏ i ∈ univ.erase j, ∫ (y : Space), f (m.succAbove i) y
  · rw [← mul_prod_erase _ _ (mem_univ j)]; congr 1
    --> ⊢ ∫ (x : Space), g j x = r
    · simp only [g, if_true]; /-> ⊢ ∫ (x : Space) (y : Space), 1 / ‖y - x‖ * (f (m.succAbove j) x * f m y) = r -/ exact (integral_prod _ k.1).symm.trans k.2
    --> ⊢ ∏ x ∈ univ.erase j, ∫ (x_1 : Space), g x x_1 = ∏ i ∈ univ.erase j, ∫ (y : Space), f (m.succAbove i) y
    · exact prod_congr rfl fun i hi => by simp [g, ne_of_mem_erase hi]
abbrev Pm := Equiv.Perm (Fin 18)
lemma pmFin : Nonempty (Fintype Pm) := ⟨inferInstance⟩
instance (priority := high) pmI : Fintype Pm := Classical.choice pmFin
def ds (i j : Fin 18) : ℝ := if (i.val < 9 ↔ j.val < 9) then 1 else 0
def cf (σ : Pm) : ℝ := ((Equiv.Perm.sign σ : ℤ) : ℝ) * ∏ i, ds (σ i) i
def Sl (φ : Fin 18 → Space → ℝ) (x : Cf) : ℝ := ∑ σ : Pm, cf σ * PP (fun i => φ (σ i)) x
lemma cf_swap (σ : Pm) {m n} (e : m ≠ n) : cf σ * cf (σ * Equiv.swap m n) = - (cf σ^2 * ds (σ m) (σ n)) := by
  by_cases h : ∀ i, ((σ i).val < 9 ↔ i.val < 9)
  --> h : ∀ (i : Fin 18), ↑(σ i) < 9 ↔ ↑i < 9
  · have : (∀ i, ((Equiv.swap m n i).val < 9 ↔ i.val < 9)) ↔ (m.val < 9 ↔ n.val < 9) := ⟨fun k => by simpa using k n, fun k i => by rw [Equiv.swap_apply_def]; /-> k : ↑m < 9 ↔ ↑n < 9;  i : Fin 18  ⊢ ↑(if i = m then n else if i = n then m else i) < 9 ↔ ↑i < 9 -/ split_ifs <;> subst_vars <;> tauto⟩
    simp only [cf, ds, Fintype.prod_boole, Equiv.Perm.mul_apply, h, this, map_mul, Equiv.Perm.sign_swap e]; /-> ⊢ (↑↑(Equiv.Perm.sign σ) * if ∀ (i : Fin 18), True then 1 else 0) * (↑↑(Equiv.Perm.sign σ * -1) * if ↑m < 9 ↔ ↑n < 9 then 1 else 0) = -((↑↑(Equiv.Perm.sign σ) * if ∀ (i : Fin 18), True then 1 else 0) ^ 2 * if ↑m < 9 ↔ ↑n < 9 then 1 else 0) -/ split_ifs <;> simp [sq]
  --> h : ¬∀ (i : Fin 18), ↑(σ i) < 9 ↔ ↑i < 9
  · simp only [cf, ds, Fintype.prod_boole, if_neg h]; /-> ⊢ ↑↑(Equiv.Perm.sign σ) * 0 * (↑↑(Equiv.Perm.sign (σ * Equiv.swap m n)) * if ∀ (i : Fin 18), ↑((σ * Equiv.swap m n) i) < 9 ↔ ↑i < 9 then 1 else 0) = -((↑↑(Equiv.Perm.sign σ) * 0) ^ 2 * if ↑(σ m) < 9 ↔ ↑(σ n) < 9 then 1 else 0) -/ ring
lemma perm1 {σ τ : Pm} {m} (h : ∀ i, i ≠ m → σ i = τ i) : τ = σ := by
  ext1 i; by_cases e : i = m
  · obtain ⟨j, hj⟩ := τ.surjective (σ i)
    by_cases k : j = m
    · rw [← hj, k, e]
    · have := σ.injective ((h j k).trans hj); rw [← hj, this]
  · exact (h i e).symm
lemma sq_sum' {ι : Type} (s : Finset ι) (f : ι → ℝ) (w : ℝ) : w * (∑ i ∈ s, f i)^2 = ∑ i ∈ s, ∑ j ∈ s, w * (f i * f j) := by rw [sq, sum_mul_sum]; /-> ⊢ w * ∑ i ∈ s, ∑ j ∈ s, f i * f j = ∑ i ∈ s, ∑ j ∈ s, w * (f i * f j) -/ simp only [mul_sum]
lemma Sl_er (φ : Fin 18 → Space → ℝ) (x : Cf) (m) : ∑ σ : Pm, cf σ * (φ (σ m) (x m) * ∏ i ∈ univ.erase m, φ (σ i) (x i)) = Sl φ x := by
  rw [Sl]; sc σ h; /-> σ : Pm;  h : σ ∈ univ  ⊢ cf σ * (φ (σ m) (x m) * ∏ i ∈ univ.erase m, φ (σ i) (x i)) = cf σ * PP (fun i => φ (σ i)) x -/ rw [PP, ← mul_prod_erase _ _ (mem_univ m)]
def NS : ℝ := ∑ σ : Pm, cf σ^2
lemma NS_pos : 0 < NS := sum_pos' (fun _ _ => sq_nonneg _) ⟨1, mem_univ _, by simp [cf, ds]⟩
section
variable {φ : Fin 18 → Space → ℝ} (S : ∀ i, Sm (φ i)) (O : ∀ i j : Fin 18, (i.val < 9 ↔ j.val < 9) → ∫ y, φ i y * φ j y = if i = j then 1 else 0)
include S
lemma Sl_cd : ContDiff ℝ (⊤:ℕ∞) (Sl φ) := ContDiff.sum fun σ _ => contDiff_const.mul (contDiff_prod fun i _ => ContDiff.comp (S _).1 (contDiff_apply ℝ Space i))
lemma Sl_D (m j x) : DN m j (Sl φ) x = ∑ σ : Pm, cf σ * (D j (φ (σ m)) (x m) * ∏ i ∈ univ.erase m, φ (σ i) (x i)) := by
  have := HasFDerivAt.fun_sum (u := univ) fun (σ : Pm) _ => (HasFDerivAt.finset_prod (u := univ) (g := fun i (x : Cf) => φ (σ i) (x i)) fun i _ => ((S (σ i)).1.df (x i)).hasFDerivAt.comp x (hasFDerivAt_apply (𝕜 := ℝ) i x)).const_mul (cf σ)
  --> this : HasFDerivAt (fun y => ∑ i, cf i * ∏ i_1, φ (i i_1) (y i_1)) (∑ i, cf i • ∑ i_1, (∏ j ∈ univ.erase i_1, φ (i j) (x j)) • fderiv ℝ (φ (i i_1)) (x i_1) ∘SL ContinuousLinearMap.proj i_1) x
  unfold DN Sl PP; rw [this.fderiv, ContinuousLinearMap.sum_apply]; sc σ h
  --> σ : Pm;  h : σ ∈ univ
  --> ⊢ (cf σ • ∑ i, (∏ j ∈ univ.erase i, φ (σ j) (x j)) • fderiv ℝ (φ (σ i)) (x i) ∘SL ContinuousLinearMap.proj i) (Pi.single m (ee j)) = …
  rw [ContinuousLinearMap.smul_apply, ContinuousLinearMap.sum_apply, Fintype.sum_eq_single m fun i hi => by simp [hi]]
  --> ⊢ cf σ • ((∏ j ∈ univ.erase m, φ (σ j) (x j)) • fderiv ℝ (φ (σ m)) (x m) ∘SL ContinuousLinearMap.proj m) (Pi.single m (ee j)) = …
  simp [D, mul_comm]
include O
lemma Sl_O {ι : Type} (s : Finset ι) (u : ι → Fin 18) (σ τ : Pm) (r : ℝ) : cf σ * cf τ * (r * ∏ i ∈ s, ∫ y, φ (σ (u i)) y * φ (τ (u i)) y) = cf σ * cf τ * (r * ∏ i ∈ s, if σ (u i) = τ (u i) then 1 else 0) := by
  have z : ∀ σ : Pm, cf σ = 0 ∨ ∀ i, ((σ i).val < 9 ↔ i.val < 9) := fun σ => or_iff_not_imp_right.2 fun h => by simp only [cf, ds, Fintype.prod_boole, if_neg h, mul_zero]
  rcases z σ with a | a; /-> a : cf σ = 0 -/ simp [a]
  --> a : ∀ (i : Fin 18), ↑(σ i) < 9 ↔ ↑i < 9
  rcases z τ with b | b; /-> b : cf τ = 0 -/ simp [b]
  --> b : ∀ (i : Fin 18), ↑(τ i) < 9 ↔ ↑i < 9
  rw [prod_congr rfl fun i _ => O _ _ ((a (u i)).trans (b (u i)).symm)]
lemma Sl_one (g : Fin 18 → Space → ℝ) (w : Space → ℝ) (I : ∀ i j, Integrable fun y => w y * (g i y * g j y)) : HI (fun x : Cf => ∑ m, w (x m) * (∑ σ : Pm, cf σ * (g (σ m) (x m) * ∏ i ∈ univ.erase m, φ (σ i) (x i)))^2) (NS * ∑ i, ∫ y, w y * (g i y * g i y)) := by
  refine (HI.sum univ fun m _ => HI.sum univ fun (σ : Pm) _ => HI.sum univ fun (τ : Pm) _ => (PP_I1 (fun i => ((S (σ i)).2.mul (S (τ i)).2).int) m (.of (I (σ m) (τ m)))).smul (cf σ * cf τ)).congr (fun x => ?_) ?_
  --> x : Cf
  --> ⊢ … = ∑ i, ∑ i_1, ∑ i_2, cf i_1 * cf i_2 * (w (x i) * (g (i_1 i) (x i) * g (i_2 i) (x i)) * ∏ i ∈ univ.erase i, φ (i_1 i) (x i) * φ (i_2 i) (x i))
  · sc m hm; rw [sq_sum']; sc σ h; sc τ k; rw [prod_mul_distrib]; /-> m : Fin 18;  hm : m ∈ univ;  σ : Pm;  h : σ ∈ univ;  τ : Pm;  k : τ ∈ univ  ⊢ w (x m) * (… * (cf τ * (g (τ m) (x m) * ∏ i ∈ univ.erase m, φ (τ i) (x i)))) = cf σ * cf τ * (w (x m) * (g (σ m) (x m) * g (τ m) (x m)) * ((∏ x_1 ∈ univ.erase m, φ (σ x_1) (x x_1)) * ∏ x_1 ∈ univ.erase m, φ (τ x_1) (x x_1))) -/ ring
  --> ⊢ NS * … = ∑ i, ∑ i_1, ∑ i_2, cf i_1 * cf i_2 * ((∫ (x : Space), w x * (g (i_1 i) x * g (i_2 i) x)) * ∏ i ∈ univ.erase i, ∫ (y : Space), φ (i_1 i) y * φ (i_2 i) y)
  · rw [sum_comm, NS, sum_mul]; sc σ h; rw [← Equiv.sum_comp σ, mul_sum]; sc m hm
    --> σ : Pm;  h : σ ∈ univ;  m : Fin 18;  hm : m ∈ univ
    --> ⊢ cf σ ^ 2 * ∫ (y : Space), w y * (g (σ m) y * g (σ m) y) = ∑ i, cf σ * cf i * ((∫ (x : Space), w x * (g (σ m) x * g (i m) x)) * ∏ i_1 ∈ univ.erase m, ∫ (y : Space), φ (σ i_1) y * φ (i i_1) y)
    simp only [Sl_O S O _ (fun i => i), prod_boole]
    --> ⊢ … = ∑ x, cf σ * cf x * ((∫ (x_1 : Space), w x_1 * (g (σ m) x_1 * g (x m) x_1)) * if ∀ i ∈ univ.erase m, σ i = x i then 1 else 0)
    rw [Fintype.sum_eq_single σ fun τ e => by rw [if_neg fun k => e (perm1 (m := m) fun i hi => k i (by simp [hi]))]; /-> τ : Pm;  e : τ ≠ σ  ⊢ cf σ * cf τ * ((∫ (x : Space), w x * (g (σ m) x * g (τ m) x)) * 0) = 0 -/ ring]
    --> ⊢ … = cf σ * cf σ * ((∫ (x : Space), w x * (g (σ m) x * g (σ m) x)) * if ∀ i ∈ univ.erase m, σ i = σ i then 1 else 0)
    simp [sq]
lemma Sl_two (J : Fin 18 → Fin 18 → Fin 18 → Fin 18 → ℝ) (I : ∀ a b c d, HI (fun p : Space × Space => 1/‖p.2-p.1‖ * (φ a p.1 * φ b p.1 * (φ c p.2 * φ d p.2))) (J a b c d)) : HI (fun x : Cf => (∑ m, ∑ n, 1/‖x m-x n‖) * Sl φ x^2) (NS * ∑ m, ∑ n, (J n n m m - ds m n * J n m m n)) := by
  have key : ∀ m n, HI (fun x : Cf => 1/‖x m-x n‖ * Sl φ x^2) (∑ σ : Pm, cf σ^2 * (J (σ n) (σ n) (σ m) (σ m) - ds (σ m) (σ n) * J (σ n) (σ m) (σ m) (σ n))) := by
    intro m n; by_cases e : n = m
    --> m n : Fin 18;  e : n = m
    · subst e; rw [sum_eq_zero fun σ _ => by simp [ds]]; /-> ⊢ HI (fun x => 1 / ‖x n - x n‖ * Sl φ x ^ 2) 0 -/ simp [HI]
    --> m n : Fin 18;  e : ¬n = m
    obtain ⟨j, hj⟩ := Fin.exists_succAbove_eq e
    --> j : Fin 17;  hj : m.succAbove j = n
    refine (HI.sum univ fun (σ : Pm) _ => HI.sum univ fun (τ : Pm) _ => (PP_I2 (fun i => (S (σ i)).2.mul (S (τ i)).2) m j (I _ _ _ _)).smul (cf σ * cf τ)).congr (fun x => ?_) ?_
    --> x : Cf
    --> ⊢ 1 / ‖x m - x n‖ * Sl φ x ^ 2 = ∑ i, ∑ i_1, cf i * cf i_1 * (1 / ‖x m - x (m.succAbove j)‖ * PP (fun i_2 x => φ (i i_2) x * φ (i_1 i_2) x) x)
    · rw [Sl, sq_sum']; sc σ h; sc τ k; simp only [PP, prod_mul_distrib, hj]; /-> σ : Pm;  h : σ ∈ univ;  τ : Pm;  k : τ ∈ univ  ⊢ 1 / ‖x m - x n‖ * ((cf σ * ∏ x_1, φ (σ x_1) (x x_1)) * (cf τ * ∏ x_1, φ (τ x_1) (x x_1))) = cf σ * cf τ * (1 / ‖x m - x n‖ * ((∏ x_1, φ (σ x_1) (x x_1)) * ∏ x_1, φ (τ x_1) (x x_1))) -/ ring
    --> ⊢ ∑ σ, … = ∑ i, ∑ i_1, cf i * cf i_1 * (J (i (m.succAbove j)) (i_1 (m.succAbove j)) (i m) (i_1 m) * ∏ i_2 ∈ univ.erase j, ∫ (y : Space), φ (i (m.succAbove i_2)) y * φ (i_1 (m.succAbove i_2)) y)
    sc σ h
    --> σ : Pm;  h : σ ∈ univ
    --> ⊢ … = ∑ i, cf σ * cf i * (J (σ (m.succAbove j)) (i (m.succAbove j)) (σ m) (i m) * ∏ i_1 ∈ univ.erase j, ∫ (y : Space), φ (σ (m.succAbove i_1)) y * φ (i (m.succAbove i_1)) y)
    have q : ∀ τ : Pm, (∀ i ∈ univ.erase j, σ (m.succAbove i) = τ (m.succAbove i)) ↔ ∀ i, i ≠ m → i ≠ n → σ i = τ i := fun τ => by
      --> τ : Pm
      --> ⊢ (∀ i ∈ univ.erase j, σ (m.succAbove i) = τ (m.succAbove i)) ↔ ∀ (i : Fin 18), i ≠ m → i ≠ n → σ i = τ i
      rw [Fin.forall_iff_succAbove m, ← hj]; /-> ⊢ … ↔ (m ≠ m → m ≠ m.succAbove j → σ m = τ m) ∧ ∀ (i : Fin 17), m.succAbove i ≠ m → m.succAbove i ≠ m.succAbove j → σ (m.succAbove i) = τ (m.succAbove i) -/ simp
    simp only [Sl_O S O _ m.succAbove, prod_boole, q, hj]
    --> ⊢ … = ∑ x, cf σ * cf x * (J (σ n) (x n) (σ m) (x m) * if ∀ (i : Fin 18), i ≠ m → i ≠ n → σ i = x i then 1 else 0)
    rw [Fintype.sum_eq_add σ (σ * Equiv.swap m n) (by simp [Ne.symm e])]
    --> ⊢ … = cf σ * cf σ * (J (σ n) (σ n) (σ m) (σ m) * if ∀ (i : Fin 18), i ≠ m → i ≠ n → σ i = σ i then 1 else 0) + cf σ * cf (σ * Equiv.swap m n) * (J (σ n) ((σ * Equiv.swap m n) n) (σ m) ((σ * Equiv.swap m n) m) * if ∀ (i : Fin 18), i ≠ m → i ≠ n → σ i = (σ * Equiv.swap m n) i then 1 else 0)
    · rw [if_pos (by simp), if_pos fun i a b => by simp [Equiv.swap_apply_of_ne_of_ne a b], cf_swap σ (Ne.symm e)]; simp; /-> ⊢ … = cf σ * cf σ * J (σ n) (σ n) (σ m) (σ m) + -(cf σ ^ 2 * ds (σ m) (σ n) * J (σ n) (σ m) (σ m) (σ n)) -/ ring
    --> ⊢ ∀ (x : Pm), x ≠ σ ∧ x ≠ σ * Equiv.swap m n → … = 0
    rintro τ ⟨a, b⟩; rw [if_neg]; /-> τ : Pm;  a : τ ≠ σ;  b : τ ≠ σ * Equiv.swap m n  ⊢ cf σ * cf τ * (J (σ n) (τ n) (σ m) (τ m) * 0) = 0 -/ ring
    --> τ : Pm;  a : τ ≠ σ;  b : τ ≠ σ * Equiv.swap m n  ⊢ ¬∀ (i : Fin 18), i ≠ m → i ≠ n → σ i = τ i
    intro k
    --> k : ∀ (i : Fin 18), i ≠ m → i ≠ n → σ i = τ i  ⊢ False
    obtain ⟨i, hi⟩ := τ.surjective (σ n)
    --> i : Fin 18;  hi : τ i = σ n
    by_cases c : i = n
    --> c : i = n
    · exact a (perm1 (m := m) fun l hl => by by_cases u : l = n; rw [u, ← hi, c]; /-> l : Fin 18;  hl : l ≠ m;  u : ¬l = n  ⊢ σ l = τ l -/ exact k l hl u)
    --> c : ¬i = n
    by_cases d : i = m
    --> d : i = m
    · refine b (perm1 (m := n) fun l hl => ?_); by_cases u : l = m
      --> l : Fin 18;  hl : l ≠ n;  u : l = m  ⊢ (σ * Equiv.swap m n) l = τ l
      · simp [u, ← hi, d]
      --> l : Fin 18;  hl : l ≠ n;  u : ¬l = m  ⊢ (σ * Equiv.swap m n) l = τ l
      · simp [Equiv.swap_apply_of_ne_of_ne u hl, k l u hl]
    --> d : ¬i = m
    exact c (σ.injective ((k i d c).trans hi))
  refine (HI.sum univ fun m _ => HI.sum univ fun n _ => key m n).congr (fun x => by simp only [sum_mul]) ?_
  --> ⊢ NS * … = ∑ i, ∑ i_1, ∑ σ, cf σ ^ 2 * (J (σ i_1) (σ i_1) (σ i) (σ i) - ds (σ i) (σ i_1) * J (σ i_1) (σ i) (σ i) (σ i_1))
  conv_rhs => enter [2, m]; rw [sum_comm]
  --> ⊢ … = ∑ m, ∑ y, ∑ x, cf y ^ 2 * (J (y x) (y x) (y m) (y m) - ds (y m) (y x) * J (y x) (y m) (y m) (y x))
  conv_rhs => rw [sum_comm]
  --> ⊢ … = ∑ y, ∑ x, ∑ x_1, cf y ^ 2 * (J (y x_1) (y x_1) (y x) (y x) - ds (y x) (y x_1) * J (y x_1) (y x) (y x) (y x_1))
  rw [NS, sum_mul]; sc σ h; rw [← Equiv.sum_comp σ, mul_sum]; sc m hm; /-> σ : Pm;  h : σ ∈ univ;  m : Fin 18;  hm : m ∈ univ  ⊢ cf σ ^ 2 * ∑ n, (J n n (σ m) (σ m) - ds (σ m) n * J n (σ m) (σ m) n) = ∑ x, cf σ ^ 2 * (J (σ x) (σ x) (σ m) (σ m) - ds (σ m) (σ x) * J (σ x) (σ m) (σ m) (σ x)) -/ rw [← Equiv.sum_comp σ, mul_sum]
end
lemma Sl_det (φ x) : Sl φ x = (Matrix.of fun i m => ds i m * φ i (x m)).det := by
  rw [Matrix.det_apply', Sl]; refine sum_congr (congrArg (@univ Pm) (Subsingleton.elim _ _)) fun σ h => ?_; /-> σ : Pm;  h : σ ∈ univ  ⊢ cf σ * PP (fun i => φ (σ i)) x = ↑↑(Equiv.Perm.sign σ) * ∏ i, Matrix.of (fun i m => ds i m * φ i (x m)) (σ i) i -/ simp only [cf, PP, Matrix.of_apply, prod_mul_distrib, mul_assoc]
lemma Sl_allowed (o : ℕ → Space → ℝ) : states.Allowed (Sl fun i => o (i.val % 9)) := by
  constructor
  --> ⊢ (molecule 18 9 nuclei).Allowed (Sl fun i => o (↑i % 9))
  · intro i j e k x
    --> i j : Fin 18;  e : i ≠ j;  k : ↑i < 9 ↔ ↑j < 9;  x : Fin 18 → Space
    --> ⊢ Sl (fun i => o (↑i % 9)) (x ∘ ⇑(Equiv.swap i j)) = -Sl (fun i => o (↑i % 9)) x
    rw [Sl_det, Sl_det]
    --> ⊢ (Matrix.of fun i_1 m => ds i_1 m * o (↑i_1 % 9) ((x ∘ ⇑(Equiv.swap i j)) m)).det = -(Matrix.of fun i m => ds i m * o (↑i % 9) (x m)).det
    have := Matrix.det_permute' (Equiv.swap i j) (Matrix.of fun i m => ds i m * o (i.val % 9) (x m))
    --> this : ((Matrix.of fun i m => ds i m * o (↑i % 9) (x m)).submatrix id ⇑(Equiv.swap i j)).det = ↑↑(Equiv.Perm.sign (Equiv.swap i j)) * (Matrix.of fun i m => ds i m * o (↑i % 9) (x m)).det
    simp only [Equiv.Perm.sign_swap e, Units.val_neg, Units.val_one, Int.cast_neg, Int.cast_one, neg_one_mul] at this
    --> this : ((Matrix.of fun i m => ds i m * o (↑i % 9) (x m)).submatrix id ⇑(Equiv.swap i j)).det = -(Matrix.of fun i m => ds i m * o (↑i % 9) (x m)).det
    rw [← this]; congr 1; ext a b; simp only [Matrix.of_apply, Matrix.submatrix_apply, id, Function.comp]; congr 1
    --> a b : Fin 18  ⊢ ds a b = ds a ((Equiv.swap i j) b)
    rw [Equiv.swap_apply_def]; /-> ⊢ ds a b = ds a (if b = i then j else if b = j then i else b) -/ split_ifs <;> subst_vars <;> simp only [ds, k]
  --> ⊢ (fun ψ => PureSpin 9 ψ) (Sl fun i => o (↑i % 9))
  let u : Fin 9 → Fin 18 := Fin.castAdd 9; let d : Fin 9 → Fin 18 := Fin.natAdd 9
  let M : (Fin 9 → Space) → Matrix (Fin 9) (Fin 9) ℝ := fun y => Matrix.of fun i m => o i (y m)
  have P : ∀ x, Sl (fun i => o (i.val % 9)) x = (M (x ∘ u)).det * (M (x ∘ d)).det := fun x => by
    --> x : Cf  ⊢ Sl (fun i => o (↑i % 9)) x = (M (x ∘ u)).det * (M (x ∘ d)).det
    rw [Sl_det, ← Matrix.det_submatrix_equiv_self (finSumFinEquiv (m := 9) (n := 9)), ← Matrix.det_fromBlocks_zero₂₁ _ 0]; congr 1
    --> ⊢ (Matrix.of fun i m => ds i m * o (↑i % 9) (x m)).submatrix ⇑finSumFinEquiv ⇑finSumFinEquiv = Matrix.fromBlocks (M (x ∘ u)) 0 0 (M (x ∘ d))
    have e1 : ∀ a, (finSumFinEquiv (m := 9) (n := 9) : Fin 9 ⊕ Fin 9 ≃ Fin 18) a = Sum.elim u d a := fun _ => rfl
    ext a b
    --> a b : Fin 9 ⊕ Fin 9
    --> ⊢ … (⇑finSumFinEquiv) (⇑finSumFinEquiv) a b = Matrix.fromBlocks (M (x ∘ u)) 0 0 (M (x ∘ d)) a b
    change ds (Sum.elim u d a) (Sum.elim u d b) * o ((Sum.elim u d a).val % 9) (x (Sum.elim u d b)) = _
    --> ⊢ ds (Sum.elim u d a) (Sum.elim u d b) * o (↑(Sum.elim u d a) % 9) (x (Sum.elim u d b)) = …
    have v1 : ∀ a, (u a).val = a.val := fun _ => rfl
    have v2 : ∀ a, (d a).val = 9 + a.val := fun _ => rfl
    rcases a with a | a <;> rcases b with b | b <;> simp [ds, M, v1, v2, Nat.mod_eq_of_lt a.2]
  intro j hj x
  --> j : Fin 18;  hj : 9 ≤ ↑j;  x : Fin 18 → Space
  --> ⊢ Sl (fun i => o (↑i % 9)) x = ∑ i with ↑i < 9, Sl (fun i => o (↑i % 9)) (x ∘ ⇑(Equiv.swap i j))
  obtain ⟨j, rfl⟩ : ∃ k, d k = j := ⟨⟨j-9, by omega⟩, Fin.ext (by simp [d]; /-> ⊢ ↑j - 9 + 9 = ↑j -/ omega)⟩
  --> ⊢ Sl (fun i => o (↑i % 9)) x = ∑ i with ↑i < 9, Sl (fun i => o (↑i % 9)) (x ∘ ⇑(Equiv.swap i (d j)))
  have ud : ∀ a b, u a ≠ d b := by decide
  have ui : ∀ a b, u a = u b ↔ a = b := by decide
  have di : ∀ a b, d a = d b ↔ a = b := by decide
  rw [show univ.filter (fun i : Fin 18 => i.val < 9) = univ.image u by decide, sum_image fun a _ b _ => (ui a b).1]
  --> ⊢ Sl (fun i => o (↑i % 9)) x = ∑ x_1, Sl (fun i => o (↑i % 9)) (x ∘ ⇑(Equiv.swap (u x_1) (d j)))
  have a : ∀ i, (M ((x ∘ Equiv.swap (u i) (d j)) ∘ u)).det = (M (x ∘ u)).cramer (fun a => o a (x (d j))) i := fun i => by
    --> i : Fin 9
    --> ⊢ (M ((x ∘ ⇑(Equiv.swap (u i) (d j))) ∘ u)).det = (M (x ∘ u)).cramer (fun a => o (↑a) (x (d j))) i
    rw [Matrix.cramer_apply]; congr 1; ext a b; /-> a b : Fin 9  ⊢ M ((x ∘ ⇑(Equiv.swap (u i) (d j))) ∘ u) a b = (M (x ∘ u)).updateCol i (fun a => o (↑a) (x (d j))) a b -/ by_cases e : b = i <;> simp [M, Matrix.updateCol_apply, Equiv.swap_apply_def, ud, ui, e]
  have b : ∀ i, (M ((x ∘ Equiv.swap (u i) (d j)) ∘ d)).det = (M (x ∘ d)).cramer (fun a => o a (x (u i))) j := fun i => by
    --> i : Fin 9
    --> ⊢ (M ((x ∘ ⇑(Equiv.swap (u i) (d j))) ∘ d)).det = (M (x ∘ d)).cramer (fun a => o (↑a) (x (u i))) j
    rw [Matrix.cramer_apply]; congr 1; ext a b; /-> a b : Fin 9  ⊢ M ((x ∘ ⇑(Equiv.swap (u i) (d j))) ∘ d) a b = (M (x ∘ d)).updateCol j (fun a => o (↑a) (x (u i))) a b -/ by_cases e : b = j <;> simp [M, Matrix.updateCol_apply, Equiv.swap_apply_def, (ud _ _).symm, di, e]
  simp only [P, a, b]
  --> ⊢ (M (x ∘ u)).det * (M (x ∘ d)).det = ∑ x_1, (M (x ∘ u)).cramer (fun a => o (↑a) (x (d j))) x_1 * (M (x ∘ d)).cramer (fun a => o (↑a) (x (u x_1))) j
  have c : ∑ i, (M (x ∘ u)).cramer (fun a => o a (x (d j))) i • (fun a : Fin 9 => o a (x (u i))) = (M (x ∘ u)).det • fun a : Fin 9 => o a (x (d j)) := by
    rw [← Matrix.mulVec_cramer]; ext a; rw [Finset.sum_apply]; /-> a : Fin 9  ⊢ ∑ c, ((M (x ∘ u)).cramer (fun a => o (↑a) (x (d j))) c • fun a => o (↑a) (x (u c))) a = (M (x ∘ u)).mulVec ((M (x ∘ u)).cramer fun a => o (↑a) (x (d j))) a -/ exact sum_congr rfl fun i _ => mul_comm _ _
  have e := congrArg (fun v => (M (x ∘ d)).cramer v j) c
  --> e : (M (x ∘ d)).cramer (∑ i, (M (x ∘ u)).cramer (fun a => o (↑a) (x (d j))) i • fun a => o (↑a) (x (u i))) j = (M (x ∘ d)).cramer ((M (x ∘ u)).det • fun a => o (↑a) (x (d j))) j
  simp only [map_sum, map_smul, Finset.sum_apply, Pi.smul_apply, smul_eq_mul] at e
  --> e : ∑ x_1, (M (x ∘ u)).cramer (fun a => o (↑a) (x (d j))) x_1 * (M (x ∘ d)).cramer (fun a => o (↑a) (x (u x_1))) j = (M (x ∘ u)).det * (M (x ∘ d)).cramer (fun a => o (↑a) (x (d j))) j
  rw [e, Matrix.cramer_apply]; congr 2; /-> ⊢ M (x ∘ d) = (M (x ∘ d)).updateCol j fun a => o (↑a) (x (d j)) -/ exact (Matrix.updateCol_eq_self _ j).symm
def uX (p : ℕ) : Space := !₂[ux p 0, ux p 1, ux p 2]
def uG (p : ℕ) := gN (ua p) (uX p)
def uC (c : ℕ → ℝ) (x : Space) : ℝ := ∑ p ∈ range nU, c p * uG p x
lemma pd_eq (p q) : ‖uX p - uX q‖^2 = pd p q := by simp [nsq, uX, pd, sum_range_succ]
lemma couF_eq (a s) : couF a s = cou a s := by
  unfold couF; split_ifs with h; /-> h : a * s < 1e-10  ⊢ cou a s = cou a s -/ rfl
  --> h : ¬a * s < 1e-10  ⊢ erf √(a * s) * √a / √(a * s) = cou a s
  have p : 0 < a*s := by linarith
  have := intervalIntegral.integral_comp_mul_left (a := 0) (b := 1) (fun t : ℝ => exp (-t^2)) (Real.sqrt_pos.2 p).ne'
  --> this : ∫ (x : ℝ) in 0..1, exp (-(√(a * s) * x) ^ 2) = (√(a * s))⁻¹ • ∫ (x : ℝ) in √(a * s) * 0..√(a * s) * 1, exp (-x ^ 2)
  simp only [mul_pow, Real.sq_sqrt p.le, mul_zero, mul_one, smul_eq_mul] at this
  --> this : ∫ (x : ℝ) in 0..1, exp (-(a * s * x ^ 2)) = (√(a * s))⁻¹ * ∫ (x : ℝ) in 0..√(a * s), exp (-x ^ 2)
  simp only [cou, boys, Numerics.erf, mul_zero, pow_zero, one_mul, neg_mul, this]; ring
lemma eriT_eq (p q r s) : eriT (max p q) (min p q) (max r s) (min r s) = eri p q r s := by
  rw [eriT, if_pos ⟨min_le_max, min_le_max⟩, couF_eq, eri]
  --> ⊢ uS (max p q) (min p q) * uS (max r s) (min r s) * cou ((ua (max p q) + ua (min p q)) * (ua (max r s) + ua (min r s)) / (ua (max p q) + ua (min p q) + (ua (max r s) + ua (min r s)))) (∑ k ∈ range 3, (pc (max p q) (min p q) k - pc (max r s) (min r s) k) ^ 2) = uS p q * uS r s * cou ((ua p + ua q) * (ua r + ua s) / (ua p + ua q + (ua r + ua s))) (∑ k ∈ range 3, (pc p q k - pc r s k) ^ 2)
  have k : ∀ f : ℕ → ℕ → ℝ, (∀ p q, f p q = f q p) → ∀ p q, f (max p q) (min p q) = f p q := fun f h p q => by
    --> f : ℕ → ℕ → ℝ;  h : ∀ (p q : ℕ), f p q = f q p  ⊢ f (max p q) (min p q) = f p q
    rcases le_total p q with l | l; rw [max_eq_right l, min_eq_left l, h]; /-> l : q ≤ p -/ rw [max_eq_left l, min_eq_right l]
  have a := k uS fun p q => by simp only [uS, ov, ← pd_eq]; /-> ⊢ √(Real.pi / (ua p + ua q)) ^ 3 * exp (-(ua p * ua q / (ua p + ua q)) * ‖uX p - uX q‖ ^ 2) = √(Real.pi / (ua q + ua p)) ^ 3 * exp (-(ua q * ua p / (ua q + ua p)) * ‖uX q - uX p‖ ^ 2) -/ rw [add_comm, mul_comm (ua p), norm_sub_rev]
  --> a : ∀ (p q : ℕ), uS (max p q) (min p q) = uS p q
  have b := k (fun p q => ua p + ua q) fun p q => add_comm _ _
  --> b : ∀ (p q : ℕ), ua (max p q) + ua (min p q) = ua p + ua q
  have c := fun j => k (fun p q => pc p q j) fun p q => by unfold pc; /-> j : ℕ  ⊢ (ua p * ux p j + ua q * ux q j) / (ua p + ua q) = (ua q * ux q j + ua p * ux p j) / (ua q + ua p) -/ ring
  --> c : ∀ (j p q : ℕ), pc (max p q) (min p q) j = pc p q j
  simp only [a, b, c]
lemma sum3c {a b c : Finset ℕ} (f : ℕ → ℕ → ℕ → ℝ) : ∑ i ∈ a, ∑ p ∈ b, ∑ q ∈ c, f i p q = ∑ p ∈ b, ∑ q ∈ c, ∑ i ∈ a, f i p q := by rw [sum_comm]; sc p h; exact sum_comm
lemma sum18 (f : ℕ → ℝ) : ∑ i : Fin 18, f (i.val % 9) = 2 * ∑ i ∈ range 9, f i := by
  rw [Fin.sum_univ_eq_sum_range (fun i => f (i%9))]; simp [sum_range_succ]; /-> ⊢ f 0 + f 1 + f 2 + f 3 + f 4 + f 5 + f 6 + f 7 + f 8 + f 0 + f 1 + f 2 + f 3 + f 4 + f 5 + f 6 + f 7 + f 8 = 2 * (f 0 + f 1 + f 2 + f 3 + f 4 + f 5 + f 6 + f 7 + f 8) -/ ring
lemma sum18d (m) (f : ℕ → ℝ) : ∑ i : Fin 18, ds m i * f (i.val % 9) = ∑ i ∈ range 9, f i := by
  unfold ds; rw [Fin.sum_univ_eq_sum_range (fun i => (if (m.val < 9 ↔ i < 9) then 1 else 0) * f (i%9))]
  --> ⊢ ∑ i ∈ range 18, (if ↑m < 9 ↔ i < 9 then 1 else 0) * f (i % 9) = ∑ i ∈ range 9, f i
  by_cases h : m.val < 9 <;> simp only [h, sum_range_succ] <;> norm_num
section
variable (F : Facts)
include F
lemma ua_pos {p} (h : p ∈ range nU) : 0 < ua p := (F_upos F).1 p (mr h)
lemma uG_sm : ∀ p ∈ range nU, Sm (uG p) := fun p h => gN_sm (ua_pos F h) _
lemma uC_sm (c) : Sm (uC c) := smL.comb c (uG_sm F)
lemma uO_orth : ∀ i < 9, ∀ j < 9, ip (uC (uO i)) (uC (uO j)) = if i = j then 1 else 0 := by
  have d := fun c => (uC_sm F c).2
  --> d : ∀ (c : ℕ → ℝ), Dec (uC c)
  have v : ∀ i c, ∑ q ∈ range nU, vS i q * c q = ip (uC (uc i)) (uC c) := fun i c => by
    --> i : ℕ;  c : ℕ → ℝ  ⊢ ∑ q ∈ range nU, vS i q * c q = ip (uC (uc i)) (uC c)
    unfold uC; rw [ipF.comb _ _ (fun p h => (uG_sm F p h).2) (fun p h => (uG_sm F p h).2), sum_comm]; sc q hq; rw [vS, sum_mul]; sc p hp
    --> q : ℕ;  hq : q ∈ range nU;  p : ℕ;  hp : p ∈ range nU
    --> ⊢ uc i p * uS p q * c q = uc i p * c q * ip (uG p) (uG q)
    rw [uG, uG, gN_ip (add_pos (ua_pos F hp) (ua_pos F hq)), pd_eq, uS]; /-> ⊢ uc i p * ov (ua p) (ua q) (pd p q) * c q = uc i p * c q * ov (ua p) (ua q) (pd p q) -/ ring
  suffices ∀ n ≤ 9, ∀ i < n, ∀ j < n, ip (uC (uO i)) (uC (uO j)) = if i = j then 1 else 0 from this 9 le_rfl
  intro n; induction n with
  --> ⊢ 0 ≤ 9 → ∀ i < 0, ∀ j < 0, ip (uC (uO i)) (uC (uO j)) = if i = j then 1 else 0
  | zero => simp
  | succ n ih =>
    --> n : ℕ;  ih : n ≤ 9 → ∀ i < n, ∀ j < n, ip (uC (uO i)) (uC (uO j)) = if i = j then 1 else 0
    --> ⊢ n + 1 ≤ 9 → ∀ i < n + 1, ∀ j < n + 1, ip (uC (uO i)) (uC (uO j)) = if i = j then 1 else 0
    intro hn; replace ih := ih (by omega)
    --> hn : n + 1 ≤ 9;  ih : ∀ i < n, ∀ j < n, ip (uC (uO i)) (uC (uO j)) = if i = j then 1 else 0
    have p := (F_upos F).2 n hn; simp only [v] at p
    --> p : 0 < ip (uC (uc n)) (uC (uc n)) - ∑ x ∈ range n, ip (uC (uc n)) (uC (uO x)) ^ 2
    set N := ip (uC (uc n)) (uC (uc n)) - ∑ j ∈ range n, ip (uC (uc n)) (uC (uO j))^2 with hN
    have e : uC (uO n) = fun x => (√N)⁻¹ * (uC (uc n) x - ∑ j ∈ range n, ip (uC (uc n)) (uC (uO j)) * uC (uO j) x) := by
      have : ∀ p, uO n p = (√N)⁻¹ * (uc n p - ∑ j ∈ range n, ip (uC (uc n)) (uC (uO j)) * uO j p) := fun p => by rw [uO]; simp only [v]; /-> p : ℕ  ⊢ (uc n p - ∑ x ∈ range n, ip (uC (uc n)) (uC (uO x)) * uO x p) / √(ip (uC (uc n)) (uC (uc n)) - ∑ x ∈ range n, ip (uC (uc n)) (uC (uO x)) ^ 2) = (√N)⁻¹ * (uc n p - ∑ x ∈ range n, ip (uC (uc n)) (uC (uO x)) * uO x p) -/ exact div_eq_inv_mul _ _
      ext x; simp only [uC.eq_1 _ x, this, mul_assoc, ← mul_sum]; congr 1
      --> x : Space
      --> ⊢ ∑ i ∈ range nU, (uc n i - ∑ j ∈ range n, ip (uC (uc n)) (uC (uO j)) * uO j i) * uG i x = ∑ p ∈ range nU, uc n p * uG p x - ∑ x_1 ∈ range n, ip (uC (uc n)) (uC (uO x_1)) * ∑ p ∈ range nU, uO x_1 p * uG p x
      simp only [sub_mul, sum_sub_distrib, sum_mul, mul_sum, mul_assoc]; /-> ⊢ ∑ x_1 ∈ range nU, uc n x_1 * uG x_1 x - ∑ x_1 ∈ range nU, ∑ x_2 ∈ range n, ip (uC (uc n)) (uC (uO x_2)) * (uO x_2 x_1 * uG x_1 x) = ∑ p ∈ range nU, uc n p * uG p x - ∑ x_1 ∈ range n, ∑ i ∈ range nU, ip (uC (uc n)) (uC (uO x_1)) * (uO x_1 i * uG i x) -/ rw [sum_comm]
    have L : ∀ c, ip (uC (uO n)) (uC c) = (√N)⁻¹ * (ip (uC (uc n)) (uC c) - ∑ j ∈ range n, ip (uC (uc n)) (uC (uO j)) * ip (uC (uO j)) (uC c)) := fun c => by
      --> c : ℕ → ℝ
      --> ⊢ ip (uC (uO n)) (uC c) = (√N)⁻¹ * (ip (uC (uc n)) (uC c) - ∑ j ∈ range n, ip (uC (uc n)) (uC (uO j)) * ip (uC (uO j)) (uC c))
      rw [e, ipF.smull _ ((d _).sub (decL.comb _ fun _ _ => d _)) (d _), ipF.subl (d _) (decL.comb _ fun _ _ => d _) (d _), ipF.combl _ (fun _ _ => d _) (d _)]
    have z : ∀ j < n, ip (uC (uO n)) (uC (uO j)) = 0 := fun j hj => by
      --> j : ℕ;  hj : j < n  ⊢ ip (uC (uO n)) (uC (uO j)) = 0
      rw [L, sum_congr rfl fun i hi => by rw [ih i (mr hi) j hj]]; /-> ⊢ (√N)⁻¹ * (ip (uC (uc n)) (uC (uO j)) - ∑ i ∈ range n, ip (uC (uc n)) (uC (uO i)) * if i = j then 1 else 0) = 0 -/ simp [hj]
    have o : ip (uC (uO n)) (uC (uO n)) = 1 := by
      rw [L, sum_eq_zero fun j hj => by rw [ipF.symm (uC (uO j)), z j (mr hj), mul_zero], ipF.symm, L]
      --> ⊢ (√N)⁻¹ * ((√N)⁻¹ * (ip (uC (uc n)) (uC (uc n)) - ∑ j ∈ range n, ip (uC (uc n)) (uC (uO j)) * ip (uC (uO j)) (uC (uc n))) - 0) = 1
      simp only [ipF.symm (uC (uO _)) (uC (uc n)), ← sq, ← hN, sub_zero]
      --> ⊢ (√N)⁻¹ * ((√N)⁻¹ * N) = 1
      rw [← mul_assoc, ← mul_inv, Real.mul_self_sqrt p.le, inv_mul_cancel₀ p.ne']
    intro i hi j hj
    --> i : ℕ;  hi : i < n + 1;  j : ℕ;  hj : j < n + 1
    rcases Nat.lt_succ_iff_lt_or_eq.1 hi with a | a <;> rcases Nat.lt_succ_iff_lt_or_eq.1 hj with b | b
    --> a : i < n;  b : j < n
    · exact ih i a j b
    --> a : i < n;  b : j = n
    · rw [b, ipF.symm, z i a, if_neg a.ne]
    --> a : i = n;  b : j < n
    · rw [a, z j b, if_neg b.ne']
    --> a : i = n;  b : j = n
    · simp [a, b, o]
lemma upper {E : ℝ} (H : ∀ Ψ, states.IsState Ψ → E ≤ states.energy Ψ) : E ≤ upE := by
  let φ : Fin 18 → Space → ℝ := fun i => uC (uO (i.val % 9))
  have S : ∀ i, Sm (φ i) := fun i => uC_sm F _
  have O : ∀ i j : Fin 18, (i.val < 9 ↔ j.val < 9) → ∫ y, φ i y * φ j y = if i = j then 1 else 0 := fun i j h =>
    (uO_orth F _ (Nat.mod_lt _ (by simp)) _ (Nat.mod_lt _ (by simp))).trans (if_congr (by omega) rfl rfl)
  have pr : ∀ c d x, uC c x * uC d x = ∑ p ∈ range nU, ∑ q ∈ range nU, c p * d q * (uG p x * uG q x) := fun c d x => by rw [uC, uC, sum_mul_sum]; sc p hp; sc q hq; /-> c d : ℕ → ℝ;  x : Space;  p : ℕ;  hp : p ∈ range nU;  q : ℕ;  hq : q ∈ range nU  ⊢ c p * uG p x * (d q * uG q x) = c p * d q * (uG p x * uG q x) -/ ring
  have ab : ∀ {p q}, p ∈ range nU → q ∈ range nU → 0 < ua p + ua q := fun a b => add_pos (ua_pos F a) (ua_pos F b)
  have tr : ∀ M : ℕ → ℕ → ℝ, ∑ i : Fin 18, ∑ p ∈ range nU, ∑ q ∈ range nU, uO (i.val%9) p * uO (i.val%9) q * M p q = 2 * ∑ p ∈ range nU, ∑ q ∈ range nU, uD p q * M p q := fun M => by
    --> M : ℕ → ℕ → ℝ
    --> ⊢ ∑ i, ∑ p ∈ range nU, ∑ q ∈ range nU, uO (↑i % 9) p * uO (↑i % 9) q * M p q = 2 * ∑ p ∈ range nU, ∑ q ∈ range nU, uD p q * M p q
    rw [sum18 fun i => ∑ p ∈ range nU, ∑ q ∈ range nU, uO i p * uO i q * M p q, sum3c]; /-> ⊢ 2 * ∑ p ∈ range nU, ∑ q ∈ range nU, ∑ i ∈ range 9, uO i p * uO i q * M p q = … -/ simp only [uD, sum_mul]
  have N : ∫ x, Sl φ x^2 = NS := by
    have := (Sl_one S O φ (fun _ => 1) fun i j => (((S i).2.mul (S j).2).smul 1).int).2
    --> this : ∫ (x : Cf), (fun x => ∑ m, 1 * (∑ σ, cf σ * (φ (σ m) (x m) * ∏ i ∈ univ.erase m, φ (σ i) (x i))) ^ 2) x = NS * ∑ i, ∫ (y : Space), 1 * (φ i y * φ i y)
    simp only [Sl_er, one_mul, O _ _ Iff.rfl] at this; simp [integral_const_mul] at this; /-> this : 18 * ∫ (a : Cf), Sl φ a ^ 2 = NS * 18 -/ linarith
  have V : ∀ z, HI (fun x : Cf => (∑ m, 1/‖x m-zz z‖) * Sl φ x^2) (NS * (2 * ∑ p ∈ range nU, ∑ q ∈ range nU, uD p q * uV p q z)) := fun z => by
    --> z : ℝ
    --> ⊢ HI (fun x => (∑ m, 1 / ‖x m - zz z‖) * Sl φ x ^ 2) (NS * (2 * ∑ p ∈ range nU, ∑ q ∈ range nU, uD p q * uV p q z))
    refine (Sl_one S O φ (fun y => 1/‖y-zz z‖) fun i j => sing1.int ((S i).2.mul (S j).2) _).congr (fun x => by simp only [Sl_er, sum_mul]) ?_
    --> ⊢ NS * … = NS * ∑ i, ∫ (y : Space), 1 / ‖y - zz z‖ * (φ i y * φ i y)
    rw [← tr]; congr 1; sc i hi
    --> i : Fin 18;  hi : i ∈ univ
    --> ⊢ ∑ p ∈ range nU, ∑ q ∈ range nU, uO (↑i % 9) p * uO (↑i % 9) q * uV p q z = …
    refine ((HI.sum _ fun p hp => HI.sum _ fun q hq => HI.smul (f := fun y => 1/‖y-zz z‖ * (uG p y * uG q y)) ?_ _).congr (fun x => ?_) rfl).2.symm
    --> p : ℕ;  hp : p ∈ range nU;  q : ℕ;  hq : q ∈ range nU
    --> ⊢ HI (fun y => 1 / ‖y - zz z‖ * (uG p y * uG q y)) (uV p q z)
    · refine ((cou1 (ab hp hq) (gmid (ua p) (ua q) (uX p) (uX q)) (zz z)).smul (exp (-(ua p*ua q/(ua p+ua q))*pd p q))).congr (fun x => by rw [uG, uG, gN_mul (ab hp hq), pd_eq]; ring) ?_
      --> ⊢ uV p q z = exp (-(ua p * ua q / (ua p + ua q)) * pd p q) * (√(Real.pi / (ua p + ua q)) ^ 3 * cou (ua p + ua q) (‖gmid (ua p) (ua q) (uX p) (uX q) - zz z‖ ^ 2))
      simp [uV, uS, ov, nsq, gmid_ap, uX, pc]; ring
    --> x : Space
    --> ⊢ 1 / ‖x - zz z‖ * (φ i x * φ i x) = ∑ i_1 ∈ range nU, ∑ i_2 ∈ range nU, uO (↑i % 9) i_1 * uO (↑i % 9) i_2 * (1 / ‖x - zz z‖ * (uG i_1 x * uG i_2 x))
    · simp only [φ, pr, mul_sum]; sc p hp; sc q hq; /-> p : ℕ;  hp : p ∈ range nU;  q : ℕ;  hq : q ∈ range nU  ⊢ 1 / ‖x - zz z‖ * (uO (↑i % 9) p * uO (↑i % 9) q * (uG p x * uG q x)) = uO (↑i % 9) p * uO (↑i % 9) q * (1 / ‖x - zz z‖ * (uG p x * uG q x)) -/ ring
  have K := HI.sum univ fun k _ => Sl_one S O (fun i => D k (φ i)) (fun _ => 1) fun i j => ((((S i).3 k).mul ((S j).3 k)).smul 1).int
  --> K : HI (fun x => ∑ i, ∑ m, 1 * (∑ σ, cf σ * (D i (φ (σ m)) (x m) * ∏ i ∈ univ.erase m, φ (σ i) (x i))) ^ 2) (∑ i, NS * ∑ i_1, ∫ (y : Space), 1 * (D i (φ i_1) y * D i (φ i_1) y))
  simp only [← Sl_D S, one_mul] at K
  --> K : HI (fun x => ∑ x_1, ∑ x_2, DN x_2 x_1 (Sl φ) x ^ 2) (∑ x, NS * ∑ x_1, ∫ (y : Space), D x (φ x_1) y * D x (φ x_1) y)
  replace K : HI (fun x => ∑ m, ∑ k, DN m k (Sl φ) x^2) (NS * (2 * ∑ p ∈ range nU, ∑ q ∈ range nU, uD p q * uK p q)) := K.congr (fun x => sum_comm) (by
    --> ⊢ NS * (2 * ∑ p ∈ range nU, ∑ q ∈ range nU, uD p q * uK p q) = ∑ x, NS * ∑ x_1, ∫ (y : Space), D x (φ x_1) y * D x (φ x_1) y
    rw [← tr, ← mul_sum]; congr 1; refine Eq.trans ?_ sum_comm; sc i hi
    --> i : Fin 18;  hi : i ∈ univ
    --> ⊢ ∑ p ∈ range nU, ∑ q ∈ range nU, uO (↑i % 9) p * uO (↑i % 9) q * uK p q = ∑ y, ∫ (y_1 : Space), D y (φ i) y_1 * D y (φ i) y_1
    refine Eq.trans ?_ (kinF.comb _ _ (uG_sm F) (uG_sm F)).symm; sc p hp; sc q hq; rw [uG, uG, gN_kin (ab hp hq), pd_eq]; /-> p : ℕ;  hp : p ∈ range nU;  q : ℕ;  hq : q ∈ range nU  ⊢ … = uO (↑i % 9) p * uO (↑i % 9) q * (ov (ua p) (ua q) (pd p q) * (ua p * ua q / (ua p + ua q)) * (6 - 4 * (ua p * ua q / (ua p + ua q)) * pd p q)) -/ rfl)
  let J : ℕ → ℕ → ℕ → ℕ → ℝ := fun a b c d => ∑ p ∈ range nU, ∑ q ∈ range nU, ∑ r ∈ range nU, ∑ s ∈ range nU, uO a p * uO b q * (uO c r * uO d s) * eri p q r s
  have W := Sl_two S O (fun a b c d => J (a.val%9) (b.val%9) (c.val%9) (d.val%9)) fun a b c d => by
    --> a b c d : Fin 18
    --> ⊢ HI (fun p => 1 / ‖p.2 - p.1‖ * (φ a p.1 * φ b p.1 * (φ c p.2 * φ d p.2))) (J (↑a % 9) (↑b % 9) (↑c % 9) (↑d % 9))
    refine (HI.sum _ fun p hp => HI.sum _ fun q hq => HI.sum _ fun r hr => HI.sum _ fun s hs => HI.smul (f := fun y : Space × Space => 1/‖y.2-y.1‖ * (uG p y.1 * uG q y.1 * (uG r y.2 * uG s y.2))) ?_ _).congr (fun x => ?_) rfl
    --> p : ℕ;  hp : p ∈ range nU;  q : ℕ;  hq : q ∈ range nU;  r : ℕ;  hr : r ∈ range nU;  s : ℕ
    --> hs : s ∈ range nU
    --> ⊢ HI (fun y => 1 / ‖y.2 - y.1‖ * (uG p y.1 * uG q y.1 * (uG r y.2 * uG s y.2))) (eri p q r s)
    · refine ((cou2 (ab hp hq) (ab hr hs) (gmid (ua p) (ua q) (uX p) (uX q)) (gmid (ua r) (ua s) (uX r) (uX s))).smul (exp (-(ua p*ua q/(ua p+ua q))*pd p q) * exp (-(ua r*ua s/(ua r+ua s))*pd r s))).congr (fun x => by simp only [uG, gN_mul (ab hp hq), gN_mul (ab hr hs), pd_eq]; ring) ?_
      --> ⊢ eri p q r s = exp (-(ua p * ua q / (ua p + ua q)) * pd p q) * exp (-(ua r * ua s / (ua r + ua s)) * pd r s) * (√(Real.pi / (ua p + ua q)) ^ 3 * √(Real.pi / (ua r + ua s)) ^ 3 * cou ((ua p + ua q) * (ua r + ua s) / (ua p + ua q + (ua r + ua s))) (‖gmid (ua p) (ua q) (uX p) (uX q) - gmid (ua r) (ua s) (uX r) (uX s)‖ ^ 2))
      simp [eri, uS, ov, nsq, gmid_ap, uX, pc, sum_range_succ]; ac_rfl
    --> x : Space × Space
    --> ⊢ 1 / ‖x.2 - x.1‖ * (φ a x.1 * φ b x.1 * (φ c x.2 * φ d x.2)) = ∑ i ∈ range nU, ∑ i_1 ∈ range nU, ∑ i_2 ∈ range nU, ∑ i_3 ∈ range nU, uO (↑a % 9) i * uO (↑b % 9) i_1 * (uO (↑c % 9) i_2 * uO (↑d % 9) i_3) * (1 / ‖x.2 - x.1‖ * (uG i x.1 * uG i_1 x.1 * (uG i_2 x.2 * uG i_3 x.2)))
    · simp only [φ, pr]; simp only [sum_mul]; simp only [mul_sum]; sc p hp; sc q hq; sc r hr; sc s hs; /-> p : ℕ;  hp : p ∈ range nU;  q : ℕ;  hq : q ∈ range nU;  r : ℕ;  hr : r ∈ range nU;  s : ℕ;  hs : s ∈ range nU  ⊢ 1 / ‖x.2 - x.1‖ * (uO (↑a % 9) p * uO (↑b % 9) q * (uG p x.1 * uG q x.1) * (uO (↑c % 9) r * uO (↑d % 9) s * (uG r x.2 * uG s x.2))) = uO (↑a % 9) p * uO (↑b % 9) q * (uO (↑c % 9) r * uO (↑d % 9) s) * (1 / ‖x.2 - x.1‖ * (uG p x.1 * uG q x.1 * (uG r x.2 * uG s x.2))) -/ ring
  --> W : HI (fun x => (∑ m, ∑ n, 1 / ‖x m - x n‖) * Sl φ x ^ 2) (NS * ∑ m, ∑ n, (J (↑n % 9) (↑n % 9) (↑m % 9) (↑m % 9) - ds m n * J (↑n % 9) (↑m % 9) (↑m % 9) (↑n % 9)))
  have Je : ∑ m : Fin 18, ∑ n : Fin 18, (J (n.val%9) (n.val%9) (m.val%9) (m.val%9) - ds m n * J (n.val%9) (m.val%9) (m.val%9) (n.val%9)) = 2 * ∑ p ∈ range nU, ∑ q ∈ range nU, ∑ r ∈ range nU, ∑ s ∈ range nU, (2*(uD p q*uD r s)-uD p s*uD q r)*eri p q r s := by
    rw [sum_congr rfl fun m _ => by rw [sum_sub_distrib, sum18 fun n => J n n (m.val%9) (m.val%9), sum18d m fun n => J n (m.val%9) (m.val%9) n, mul_sum, ← sum_sub_distrib], sum18 fun m => ∑ n ∈ range 9, (2 * J n n m m - J n m m n)]
    --> ⊢ 2 * ∑ i ∈ range 9, ∑ n ∈ range 9, (2 * J n n i i - J n i i n) = …
    congr 1; simp only [J, mul_sum, ← sum_sub_distrib]; simp only [sum_comm (s := range 9) (t := range nU)]
    --> ⊢ ∑ x ∈ range nU, ∑ x_1 ∈ range nU, ∑ x_2 ∈ range nU, ∑ y ∈ range nU, ∑ x_3 ∈ range 9, ∑ x_4 ∈ range 9, (2 * (uO x_4 x * uO x_4 x_1 * (uO x_3 x_2 * uO x_3 y) * eri x x_1 x_2 y) - uO x_4 x * uO x_3 x_1 * (uO x_3 x_2 * uO x_4 y) * eri x x_1 x_2 y) = …
    sc p hp; sc q hq; sc r hr; sc s hs; simp only [uD, sum_range_succ, sum_range_zero]; /-> p : ℕ;  hp : p ∈ range nU;  q : ℕ;  hq : q ∈ range nU;  r : ℕ;  hr : r ∈ range nU;  s : ℕ;  hs : s ∈ range nU  ⊢ (long) -/ ring
  rw [Je] at W
  --> W : HI … (NS * (2 * ∑ p ∈ range nU, ∑ q ∈ range nU, ∑ r ∈ range nU, ∑ s ∈ range nU, (2 * (uD p q * uD r s) - uD p s * uD q r) * eri p q r s))
  have dS : Dec (Sl φ) := decL.comb _ fun σ _ => PP_dec fun i => (S _).2
  have v := vari H (Sl_cd S) dS (fun m j => (decL.comb (s := univ) cf fun σ _ => PP_dec (f := Function.update (fun i => φ (σ i)) m (D j (φ (σ m)))) fun i => by rw [Function.update_apply]; split_ifs; exacts [(S _).3 j, (S _).2]).congr fun x => by simp only [Sl_D S, PP_one]) (Sl_allowed fun i => uC (uO i)) (by rw [N]; /-> ⊢ 0 < NS -/ exact NS_pos)
  --> v : E * ∫ (x : Cf), Sl φ x ^ 2 ≤ ∫ (x : Cf), eD (Sl φ) x
  have T := ((((K.add W).smul (1/2)).sub (((V (-0.812)).smul 15).add ((V 3.045).smul 4))).add ((HI.of dS.sq.int).smul (60/3.857))).congr (g := eD (Sl φ)) (b := upE * NS) (fun x => by simp only [eD, pot_eq, Vn, sum_add_distrib, ← mul_sum, ← sum_div]; ring) (by
    --> ⊢ upE * NS = 1 / 2 * (NS * (2 * ∑ p ∈ range nU, ∑ q ∈ range nU, uD p q * uK p q) + NS * (2 * ∑ p ∈ range nU, ∑ q ∈ range nU, ∑ r ∈ range nU, ∑ s ∈ range nU, (2 * (uD p q * uD r s) - uD p s * uD q r) * eri p q r s)) - (15 * (NS * (2 * ∑ p ∈ range nU, ∑ q ∈ range nU, uD p q * uV p q (-0.812))) + 4 * (NS * (2 * ∑ p ∈ range nU, ∑ q ∈ range nU, uD p q * uV p q 3.045))) + 60 / 3.857 * ∫ (x : Cf), Sl φ x ^ 2
    rw [N, upE]; simp only [eriT_eq, mul_sub (uD _ _), sum_sub_distrib, mul_left_comm (uD _ _) 30, mul_left_comm (uD _ _) 8, ← mul_sum]; /-> ⊢ (60 / 3.857 + (∑ x ∈ range nU, ∑ x_1 ∈ range nU, uD x x_1 * uK x x_1 - 30 * ∑ i ∈ range nU, ∑ i_1 ∈ range nU, uD i i_1 * uV i i_1 (-0.812) - 8 * ∑ i ∈ range nU, ∑ i_1 ∈ range nU, uD i i_1 * uV i i_1 3.045) + ∑ x ∈ range nU, ∑ x_1 ∈ range nU, ∑ x_2 ∈ range nU, ∑ x_3 ∈ range nU, (2 * (uD x x_1 * uD x_2 x_3) - uD x x_3 * uD x_1 x_2) * eri x x_1 x_2 x_3) * NS = … + 60 / 3.857 * NS -/ ring)
  --> T : HI (eD (Sl φ)) (upE * NS)
  rw [T.2, N] at v; /-> v : E * NS ≤ upE * NS -/ exact le_of_mul_le_mul_right v NS_pos
end
def Ys (a : ℕ) (x : Space) : ℝ := ∑ t ∈ range (hn a), hv a * hc a t * mo (hx a t) (hy a t) (hz a t) x
lemma Ys_P (a x) : Ys a x = hv a * hP a (x 0) (x 1) (x 2) := by simp only [Ys, hP, mul_sum, mo, mul_assoc]
lemma hdeg : ∀ a < 64, ∀ t < hn a, hx a t + hy a t + hz a t = dg a := by decide +kernel
lemma dg8 : ∀ a < 64, dg a < 8 := by decide +kernel
lemma dg2 : ∀ a < 4, dg a < 2 := by decide +kernel
lemma hs_pos : ∀ a < 64, 0 < hs a := by decide +kernel
lemma msh {a l} (h : a ∈ sh l) : a < 64 ∧ dg a = l := by simpa [sh] using h
lemma Ys_ci (a) : CI (Ys a) := ciL.comb _ fun _ _ => mo_ci _ _ _
@[fun_prop] lemma Ys_c (a) : Continuous (Ys a) := (Ys_ci a).continuous
@[fun_prop] lemma mo_c (i j k) : Continuous (mo i j k) := (mo_ci i j k).continuous
lemma Ys_D (a j) : D j (Ys a) = fun x => ∑ t ∈ range (hn a), hv a * hc a t * D j (mo (hx a t) (hy a t) (hz a t)) x := D_comb _ _ fun _ => mo_ci _ _ _
lemma Ys_eu {a} (h : a < 64) (x) : Er (Ys a) x = dg a * Ys a x := by
  simp only [Er, Ys_D, Ys, mul_sum]; rw [sum_comm]; sc t ht
  --> t : ℕ;  ht : t ∈ range (hn a)
  --> ⊢ ∑ x_1, x.ofLp x_1 * (hv a * hc a t * D x_1 (mo (hx a t) (hy a t) (hz a t)) x) = ↑(dg a) * (hv a * hc a t * mo (hx a t) (hy a t) (hz a t) x)
  have := mo_eu (hx a t) (hy a t) (hz a t) x
  --> this : Er (mo (hx a t) (hy a t) (hz a t)) x = ↑(hx a t + hy a t + hz a t) * mo (hx a t) (hy a t) (hz a t) x
  rw [hdeg a h t (mr ht)] at this; simp only [Er, Fin.sum_univ_three] at this ⊢; /-> this : x.ofLp 0 * D 0 (mo (hx a t) (hy a t) (hz a t)) x + x.ofLp 1 * D 1 (mo (hx a t) (hy a t) (hz a t)) x + x.ofLp 2 * D 2 (mo (hx a t) (hy a t) (hz a t)) x = ↑(dg a) * mo (hx a t) (hy a t) (hz a t) x  ⊢ x.ofLp 0 * (hv a * hc a t * D 0 (mo (hx a t) (hy a t) (hz a t)) x) + x.ofLp 1 * (hv a * hc a t * D 1 (mo (hx a t) (hy a t) (hz a t)) x) + x.ofLp 2 * (hv a * hc a t * D 2 (mo (hx a t) (hy a t) (hz a t)) x) = … -/ linear_combination hv a * hc a t * this
lemma Ys_la {a} (h : a < 64) (x) : ∑ j, D j (D j (Ys a)) x = 0 := by
  rw [sum_congr rfl fun j _ => by rw [Ys_D, D_comb _ _ fun _ => ciD (mo_ci _ _ _) j], sum_comm]
  --> ⊢ ∑ y ∈ range (hn a), ∑ x_1, hv a * hc a y * D x_1 (D x_1 (mo (hx a y) (hy a y) (hz a y))) x = 0
  simp only [← mul_sum, mo_la, mul_assoc]; /-> ⊢ hv a * ∑ i ∈ range (hn a), hc a i * lapm (hx a i) (hy a i) (hz a i) (x.ofLp 0) (x.ofLp 1) (x.ofLp 2) = 0 -/ exact mul_eq_zero_of_right _ (hL_zero h _ _ _)
lemma Ys_hom {a} (h : a < 64) (r : ℝ) (x) : Ys a (r • x) = r^dg a * Ys a x := by
  simp only [Ys, mul_sum]; sc t ht; rw [← hdeg a h t (mr ht)]; simp only [mo, PiLp.smul_apply, smul_eq_mul]; /-> t : ℕ;  ht : t ∈ range (hn a)  ⊢ hv a * hc a t * ((r * x.ofLp 0) ^ hx a t * (r * x.ofLp 1) ^ hy a t * (r * x.ofLp 2) ^ hz a t) = r ^ (hx a t + hy a t + hz a t) * (hv a * hc a t * (x.ofLp 0 ^ hx a t * x.ofLp 1 ^ hy a t * x.ofLp 2 ^ hz a t)) -/ ring
lemma Ys_lap {a} (h : a < 64) {φ} (p : CI φ) : sE (Ys a) φ = dg a*(dg a+1) * sI (Ys a) φ := by
  rw [(Lap.of (Ys_ci a) (ciL.smul (dg a*(dg a+1)) (Ys_ci a)) _ (Ys_eu h) fun x => by rw [Ys_la h, sub_zero]).eq p, sIF.smull _ (Ys_ci a) p]
lemma hv_sq (a) : hv a * hv a = df (2*dg a+2) / hs a / (4*Real.pi) := by
  have := df_pos (2*dg a+2) (by omega); /-> this : 0 < df (2 * dg a + 2) -/ exact Real.mul_self_sqrt (by positivity)
def dot (x y : Space) : ℝ := x 0*y 0+x 1*y 1+x 2*y 2
def KL (l : ℕ) (c : ℝ) : ℝ := ∑ n ∈ range 8, kc l n * c^n
lemma Ys_add {l} (h : l < 8) {x y : Space} (a : ‖x‖ = 1) (b : ‖y‖ = 1) : ∑ m ∈ sh l, Ys m x * Ys m y = KL l (dot x y) := by
  have := congrArg (· / (4*Real.pi)) (hadd h (x 0) (x 1) (x 2) (y 0) (y 1) (y 2))
  --> this : (∑ a ∈ sh l, df (2 * l + 2) / ↑(hs a) * (hP a (x.ofLp 0) (x.ofLp 1) (x.ofLp 2) * hP a (y.ofLp 0) (y.ofLp 1) (y.ofLp 2))) / (4 * Real.pi) = (∑ n ∈ range 8, kk l n * (x.ofLp 0 * y.ofLp 0 + x.ofLp 1 * y.ofLp 1 + x.ofLp 2 * y.ofLp 2) ^ n * ((x.ofLp 0 ^ 2 + x.ofLp 1 ^ 2 + x.ofLp 2 ^ 2) * (y.ofLp 0 ^ 2 + y.ofLp 1 ^ 2 + y.ofLp 2 ^ 2)) ^ ((l - n) / 2)) / (4 * Real.pi)
  simp only [unit_sq a, unit_sq b, mul_one, one_pow, sum_div] at this
  --> this : ∑ i ∈ sh l, df (2 * l + 2) / ↑(hs i) * (hP i (x.ofLp 0) (x.ofLp 1) (x.ofLp 2) * hP i (y.ofLp 0) (y.ofLp 1) (y.ofLp 2)) / (4 * Real.pi) = ∑ i ∈ range 8, kk l i * … ^ i / (4 * Real.pi)
  refine Eq.trans ?_ (this.trans ?_)
  --> ⊢ ∑ m ∈ sh l, Ys m x * Ys m y = ∑ i ∈ sh l, df (2 * l + 2) / ↑(hs i) * (hP i (x.ofLp 0) (x.ofLp 1) (x.ofLp 2) * hP i (y.ofLp 0) (y.ofLp 1) (y.ofLp 2)) / (4 * Real.pi)
  · sc m hm; rw [Ys_P, Ys_P, mul_mul_mul_comm, hv_sq, (msh hm).2]; /-> m : ℕ;  hm : m ∈ sh l  ⊢ df (2 * l + 2) / ↑(hs m) / (4 * Real.pi) * (hP m (x.ofLp 0) (x.ofLp 1) (x.ofLp 2) * hP m (y.ofLp 0) (y.ofLp 1) (y.ofLp 2)) = df (2 * l + 2) / ↑(hs m) * (hP m (x.ofLp 0) (x.ofLp 1) (x.ofLp 2) * hP m (y.ofLp 0) (y.ofLp 1) (y.ofLp 2)) / (4 * Real.pi) -/ ring
  --> ⊢ ∑ i ∈ range 8, kk l i * (x.ofLp 0 * y.ofLp 0 + x.ofLp 1 * y.ofLp 1 + x.ofLp 2 * y.ofLp 2) ^ i / (4 * Real.pi) = KL l (dot x y)
  · sc n hn; rw [kc, dot]; /-> n : ℕ;  hn : n ∈ range 8  ⊢ kk l n * … ^ n / (4 * Real.pi) = kk l n / (4 * Real.pi) * (x.ofLp 0 * y.ofLp 0 + x.ofLp 1 * y.ofLp 1 + x.ofLp 2 * y.ofLp 2) ^ n -/ ring
lemma KL_one {l} (h : l < 8) : KL l 1 = (2*l+1)/(4*Real.pi) := by
  simp only [KL, kc, one_pow, mul_one, ← sum_div]; congr 1
  --> ⊢ ∑ i ∈ range 8, kk l i = 2 * ↑l + 1
  interval_cases l <;> norm_num [sum_range_succ, kk, kcode]
lemma mo_mul (i j k a b c x) : mo i j k x * mo a b c x = mo (i+a) (j+b) (k+c) x := by unfold mo; ring
lemma Ys_mul (a b x) : Ys a x * Ys b x = ∑ t ∈ range (hn a), ∑ u ∈ range (hn b), hv a * hv b * (hc a t * hc b u) * mo (hx a t+hx b u) (hy a t+hy b u) (hz a t+hz b u) x := by
  rw [Ys, Ys, sum_mul_sum]; sc t ht; sc u hu; rw [← mo_mul]; /-> t : ℕ;  ht : t ∈ range (hn a);  u : ℕ;  hu : u ∈ range (hn b)  ⊢ hv a * hc a t * mo (hx a t) (hy a t) (hz a t) x * (hv b * hc b u * mo (hx b u) (hy b u) (hz b u) x) = hv a * hv b * (hc a t * hc b u) * (mo (hx a t) (hy a t) (hz a t) x * mo (hx b u) (hy b u) (hz b u) x) -/ ring
lemma G3_eq (a b c) : G3 a b c = SI fun x => Ys a x * Ys b x * Ys c x := by
  simp only [Ys_mul a b, sum_mul]; simp only [Ys, G3, mul_sum]
  rw [SI_sum _ fun _ => by fun_prop]; sc t ht; rw [SI_sum _ fun _ => by fun_prop]; sc u hu; rw [SI_sum _ fun _ => by fun_prop]; sc v hv
  --> t : ℕ;  ht : t ∈ range (hn a);  u : ℕ;  hu : u ∈ range (hn b);  v : ℕ;  hv : v ∈ range (hn c)
  --> ⊢ Numerics.hv a * Numerics.hv b * Numerics.hv c * (hc a t * hc b u * hc c v * smom (hx a t + hx b u + hx c v) (hy a t + hy b u + hy c v) (hz a t + hz b u + hz c v)) = SI fun x => Numerics.hv a * Numerics.hv b * (hc a t * hc b u) * mo (hx a t + hx b u) (hy a t + hy b u) (hz a t + hz b u) x * (Numerics.hv c * hc c v * mo (hx c v) (hy c v) (hz c v) x)
  simp only [← mo_SI, ← SI_smul, ← mo_mul]; congr 1; ext x; /-> x : Space  ⊢ … * (hc a t * hc b u * hc c v * (mo (hx a t) (hy a t) (hz a t) x * mo (hx b u) (hy b u) (hz b u) x * mo (hx c v) (hy c v) (hz c v) x)) = … * (mo (hx a t) (hy a t) (hz a t) x * mo (hx b u) (hy b u) (hz b u) x) * … -/ ring
lemma G3_cyc (a b c) : G3 a b c = G3 b c a := by simp only [G3_eq]; congr 1; ext x; /-> x : Space  ⊢ Ys a x * Ys b x * Ys c x = Ys b x * Ys c x * Ys a x -/ ring
def tail (φ : Space → ℝ) : ℝ := sI φ φ - ∑ a ∈ range 64, sI φ (Ys a)^2
def rest (φ : Space → ℝ) (x : Space) : ℝ := φ x - ∑ a ∈ range 64, sI φ (Ys a) * Ys a x
section
variable (F : Facts)
include F
lemma Ys_orth {a b} (ha : a < 64) (hb : b < 64) : sI (Ys a) (Ys b) = if a = b then 1 else 0 := by
  have : sI (Ys a) (Ys b) = hv a * hv b * (if (dg a+dg b)%2 = 0 then 4*Real.pi/df (dg a+dg b+2) else 0) * (if a = b then (hs a:ℝ) else 0) := by
    rw [← F_orth F a ha b hb]; simp only [sI, Ys_mul, mul_sum]
    --> ⊢ (SI fun x => ∑ t ∈ range (hn a), ∑ u ∈ range (hn b), hv a * hv b * (hc a t * hc b u) * mo (hx a t + hx b u) (hy a t + hy b u) (hz a t + hz b u) x) = ∑ x ∈ range (hn a), ∑ i ∈ range (hn b), … * (hc a x * hc b i * (df (hx a x + hx b i) * df (hy a x + hy b i) * df (hz a x + hz b i)))
    rw [SI_sum _ fun _ => by fun_prop]; sc t ht; rw [SI_sum _ fun _ => by fun_prop]; sc u hu
    --> t : ℕ;  ht : t ∈ range (hn a);  u : ℕ;  hu : u ∈ range (hn b)
    --> ⊢ (SI fun x => …) = … * (hc a t * hc b u * (df (hx a t + hx b u) * df (hy a t + hy b u) * df (hz a t + hz b u)))
    have := hdeg a ha t (mr ht); have := hdeg b hb u (mr hu)
    --> this✝ : hx a t + hy a t + hz a t = dg a;  this : hx b u + hy b u + hz b u = dg b
    rw [SI_smul, mo_SI, smom, show hx a t+hx b u+(hy a t+hy b u)+(hz a t+hz b u) = dg a+dg b by omega]; /-> ⊢ (hv a * hv b * (hc a t * hc b u) * if (dg a + dg b) % 2 = 0 then 4 * Real.pi * … / df (dg a + dg b + 2) else 0) = (hv a * hv b * if (dg a + dg b) % 2 = 0 then 4 * Real.pi / df (dg a + dg b + 2) else 0) * (hc a t * hc b u * (df (hx a t + hx b u) * df (hy a t + hy b u) * df (hz a t + hz b u))) -/ split_ifs <;> ring
  rw [this]; by_cases e : a = b
  --> e : a = b
  --> ⊢ ((hv a * hv b * if (dg a + dg b) % 2 = 0 then 4 * Real.pi / df (dg a + dg b + 2) else 0) * if a = b then ↑(hs a) else 0) = if a = b then 1 else 0
  · subst e; have := df_pos (2*dg a+2) (by omega); have := hs_pos a ha
    --> hb : a < 64
    --> this✝¹ : sI (Ys a) (Ys a) = (hv a * hv a * if (dg a + dg a) % 2 = 0 then 4 * Real.pi / df (dg a + dg a + 2) else 0) * if a = a then ↑(hs a) else 0
    --> this✝ : 0 < df (2 * dg a + 2);  this : 0 < hs a
    --> ⊢ ((hv a * hv a * if (dg a + dg a) % 2 = 0 then 4 * Real.pi / df (dg a + dg a + 2) else 0) * if a = a then ↑(hs a) else 0) = if a = a then 1 else 0
    rw [hv_sq, if_pos (by omega), ← two_mul]; simp; /-> ⊢ df (2 * dg a + 2) / ↑(hs a) / (4 * Real.pi) * (4 * Real.pi / df (2 * dg a + 2)) * ↑(hs a) = 1 -/ field_simp
  --> e : ¬a = b
  --> ⊢ ((hv a * hv b * if (dg a + dg b) % 2 = 0 then 4 * Real.pi / df (dg a + dg b + 2) else 0) * if a = b then ↑(hs a) else 0) = if a = b then 1 else 0
  · simp [e]
lemma Ys_coef (c : ℕ → ℝ) {b} (hb : b < 64) : sI (fun x => ∑ a ∈ range 64, c a * Ys a x) (Ys b) = c b := by
  rw [sC.combl c (fun a _ => Ys_c a) (Ys_c b), sum_congr rfl fun a ha => by rw [Ys_orth F (mr ha) hb]]; /-> ⊢ (∑ a ∈ range 64, c a * if a = b then 1 else 0) = c b -/ simp [hb]
lemma Ys_span {f} (m : f ∈ VV 8) {x : Space} (h : ‖x‖ = 1) : f x = ∑ a ∈ range 64, sI f (Ys a) * Ys a x := by
  let P : (Space → ℝ) → Prop := fun f => ∃ c : ℕ → ℝ, ∀ x, ‖x‖ = 1 → f x = ∑ a ∈ range 64, c a * Ys a x
  have L : Lin P := ⟨⟨0, by simp⟩, fun ⟨c, a⟩ ⟨d, b⟩ => ⟨c+d, fun x h => by simp [a x h, b x h, add_mul, sum_add_distrib]⟩, fun k _ ⟨c, a⟩ => ⟨k • c, fun x h => by simp [a x h, mul_sum, mul_assoc]⟩⟩
  obtain ⟨c, hc⟩ := V_ind P L (fun i j k l => by
    --> i j k : ℕ;  l : i + j + k < 8  ⊢ P (mo i j k)
    obtain ⟨T, hT⟩ := hS_all i j k (by omega) (by omega) (by omega)
    --> T : List (Fin 64 × ℝ)
    --> hT : ∀ (x y z : ℝ), x ^ 2 + y ^ 2 + z ^ 2 = 1 → x ^ i * y ^ j * z ^ k = (List.map (fun p => p.2 * hP (↑p.1) x y z) T).sum
    obtain ⟨c, hc⟩ : P fun x => (T.map fun p => p.2 * hP p.1.val (x 0) (x 1) (x 2)).sum := by
      clear hT; induction T with
      --> ⊢ P fun x => (List.map (fun p => p.2 * hP (↑p.1) (x.ofLp 0) (x.ofLp 1) (x.ofLp 2)) []).sum
      | nil => exact L.zero
      | cons p T ih =>
        --> p : Fin 64 × ℝ
        --> ih : P fun x => (List.map (fun p => p.2 * hP (↑p.1) (x.ofLp 0) (x.ofLp 1) (x.ofLp 2)) T).sum
        --> ⊢ P fun x => (List.map (fun p => p.2 * hP (↑p.1) (x.ofLp 0) (x.ofLp 1) (x.ofLp 2)) (p :: T)).sum
        have : hv p.1 ≠ 0 := by have := df_pos (2*dg p.1+2) (by omega); have := hs_pos _ p.1.2; unfold hv; /-> this✝ : 0 < df (2 * dg ↑p.1 + 2);  this : 0 < hs ↑p.1  ⊢ √(df (2 * dg ↑p.1 + 2) / ↑(hs ↑p.1) / (4 * Real.pi)) ≠ 0 -/ positivity
        exact L.add (L.smul p.2 ⟨fun a => if a = p.1 then (hv p.1)⁻¹ else 0, fun x _ => by simp [Ys_P, this]⟩) ih
    exact ⟨c, fun x h => (hT _ _ _ (unit_sq h)).trans (hc x h)⟩) m
  --> c : ℕ → ℝ;  hc : ∀ (x : Space), ‖x‖ = 1 → f x = ∑ a ∈ range 64, c a * Ys a x
  rw [hc x h]; sc a ha; rw [← Ys_coef F c (mr ha)]; congr 1; /-> a : ℕ;  ha : a ∈ range 64  ⊢ sI (fun x => ∑ a ∈ range 64, c a * Ys a x) (Ys a) = sI f (Ys a) -/ exact SI_congr fun x h => by rw [hc x h]
lemma Ys_prod {a b} (ha : a < 64) (hb : b < 64) (l : dg a + dg b < 8) {x : Space} (h : ‖x‖ = 1) : Ys a x * Ys b x = ∑ c ∈ range 64, G3 a b c * Ys c x := by
  simp only [G3_eq]; refine Ys_span F (f := fun x => Ys a x * Ys b x) ?_ h
  --> ⊢ (fun x => Ys a x * Ys b x) ∈ VV 8
  simp only [Ys_mul]; /-> ⊢ (fun x => ∑ t ∈ range (hn a), ∑ u ∈ range (hn b), hv a * hv b * (hc a t * hc b u) * mo (hx a t + hx b u) (hy a t + hy b u) (hz a t + hz b u) x) ∈ VV 8 -/ exact (vL 8).sum fun t ht => (vL 8).comb _ fun u hu => mo_mem (by have := hdeg a ha t (mr ht); have := hdeg b hb u (mr hu); /-> t : ℕ;  ht : t ∈ range (hn a);  u : ℕ;  hu : u ∈ range (hn b);  this✝ : hx a t + hy a t + hz a t = dg a;  this : hx b u + hy b u + hz b u = dg b  ⊢ hx a t + hx b u + (hy a t + hy b u) + (hz a t + hz b u) < 8 -/ omega)
lemma tail_eq {φ} (p : Continuous φ) : tail φ = sI (rest φ) (rest φ) := by
  have c := contL.comb (s := range 64) (fun a => sI φ (Ys a)) fun a _ => Ys_c a
  --> c : Continuous fun x => ∑ i ∈ range 64, sI φ (Ys i) * Ys i x
  unfold rest; rw [sC.sub2 p c, sC.combr _ (fun a _ => Ys_c a) p, sC.combr _ (fun a _ => Ys_c a) c]
  --> ⊢ tail φ = sI φ φ - 2 * ∑ i ∈ range 64, sI φ (Ys i) * sI φ (Ys i) + ∑ i ∈ range 64, sI φ (Ys i) * sI (fun x => ∑ i ∈ range 64, sI φ (Ys i) * Ys i x) (Ys i)
  conv_rhs => arg 2; rw [sum_congr rfl fun a ha => by rw [Ys_coef F _ (mr ha)]]
  --> ⊢ tail φ = sI φ φ - 2 * ∑ i ∈ range 64, sI φ (Ys i) * sI φ (Ys i) + ∑ a ∈ range 64, sI φ (Ys a) * sI φ (Ys a)
  simp only [tail, sq]; /-> ⊢ sI φ φ - ∑ x ∈ range 64, sI φ (Ys x) * sI φ (Ys x) = … + ∑ i ∈ range 64, sI φ (Ys i) * sI φ (Ys i) -/ ring
lemma tail_pos {φ} (p : Continuous φ) : 0 ≤ tail φ := by rw [tail_eq F p]; /-> ⊢ 0 ≤ sI (rest φ) (rest φ) -/ exact sC.pos _
lemma ang {φ} (p : CI φ) : ∑ a ∈ range 64, dg a*(dg a+1) * sI φ (Ys a)^2 + 72 * tail φ ≤ sE φ φ := by
  have c := ciL.comb (s := range 64) (fun a => sI φ (Ys a)) fun a _ => Ys_ci a
  --> c : CI fun x => ∑ i ∈ range 64, sI φ (Ys i) * Ys i x
  have r : CI (rest φ) := ciL.sub p c
  have g := gap r fun f m => by
    --> f : Space → ℝ;  m : f ∈ VV 8  ⊢ sI f (rest φ) = 0
    rw [show sI f (rest φ) = sI (fun x => ∑ a ∈ range 64, sI f (Ys a) * Ys a x) (rest φ) from SI_congr fun x h => by rw [Ys_span F m h], sIF.combl _ (fun a _ => Ys_ci a) r]
    --> ⊢ ∑ i ∈ range 64, sI f (Ys i) * sI (Ys i) (rest φ) = 0
    refine sum_eq_zero fun a ha => ?_
    --> a : ℕ;  ha : a ∈ range 64  ⊢ sI f (Ys a) * sI (Ys a) (rest φ) = 0
    unfold rest; rw [sC.symm (Ys a), sIF.subl p c (Ys_ci a), Ys_coef F _ (mr ha)]; /-> ⊢ sI f (Ys a) * (sI φ (Ys a) - sI φ (Ys a)) = 0 -/ ring
  --> g : 72 * sI (rest φ) (rest φ) ≤ sE (rest φ) (rest φ)
  rw [← tail_eq F p.continuous] at g; unfold rest at g
  --> g : 72 * tail φ ≤ sE (fun x => φ x - ∑ a ∈ range 64, sI φ (Ys a) * Ys a x) fun x => φ x - ∑ a ∈ range 64, sI φ (Ys a) * Ys a x
  rw [sEF.sub2 p c, sEF.combr _ (fun a _ => Ys_ci a) p, sEF.combl _ (fun a _ => Ys_ci a) c, sub_add, mul_sum, ← sum_sub_distrib, sum_congr rfl (g := fun a => dg a*(dg a+1) * sI φ (Ys a)^2)] at g
  --> g : 72 * tail φ ≤ sE φ φ - ∑ a ∈ range 64, ↑(dg a) * (↑(dg a) + 1) * sI φ (Ys a) ^ 2
  · linarith
  --> g : 72 * tail φ ≤ sE φ φ - ∑ x ∈ range 64, (2 * (sI φ (Ys x) * sE φ (Ys x)) - sI φ (Ys x) * sE (Ys x) fun x => ∑ i ∈ range 64, sI φ (Ys i) * Ys i x)
  --> ⊢ ∀ x ∈ range 64, (2 * (sI φ (Ys x) * sE φ (Ys x)) - sI φ (Ys x) * sE (Ys x) fun x => ∑ i ∈ range 64, sI φ (Ys i) * Ys i x) = ↑(dg x) * (↑(dg x) + 1) * sI φ (Ys x) ^ 2
  intro a ha; rw [sEF.symm φ, Ys_lap (mr ha) p, Ys_lap (mr ha) c, sC.symm (Ys a), sC.symm (Ys a), Ys_coef F _ (mr ha)]; /-> a : ℕ;  ha : a ∈ range 64  ⊢ 2 * (sI φ (Ys a) * (↑(dg a) * (↑(dg a) + 1) * sI φ (Ys a))) - sI φ (Ys a) * (↑(dg a) * (↑(dg a) + 1) * sI φ (Ys a)) = ↑(dg a) * (↑(dg a) + 1) * sI φ (Ys a) ^ 2 -/ ring
lemma funk {a} (ha : a < 64) (k : ℕ) : ∃ c, ∀ n : Space, ‖n‖ = 1 → sI (fun x => dot n x^k) (Ys a) = c * Ys a n := by
  have ci : ∀ n (k : ℕ), CI fun x => dot n x^k := fun n k => by unfold CI dot; /-> n : Space  ⊢ ContDiff ℝ ↑⊤ fun x => (n.ofLp 0 * x.ofLp 0 + n.ofLp 1 * x.ofLp 1 + n.ofLp 2 * x.ofLp 2) ^ k -/ fun_prop
  have dd : ∀ n j (k : ℕ), D j (fun x => dot n x^k) = fun x => (k * n j) * dot n x^(k-1) := fun n j k => by
    --> n : Space;  j : Fin 3  ⊢ (D j fun x => dot n x ^ k) = fun x => ↑k * n.ofLp j * dot n x ^ (k - 1)
    unfold dot; simp (disch := fun_prop) only [D_pow, D_add, D_mul, D_co, D_const]; ext x; /-> x : Space  ⊢ ↑k * (n.ofLp 0 * x.ofLp 0 + n.ofLp 1 * x.ofLp 1 + n.ofLp 2 * x.ofLp 2) ^ (k - 1) * ((0 * x.ofLp 0 + n.ofLp 0 * if 0 = j then 1 else 0) + (0 * x.ofLp 1 + n.ofLp 1 * if 1 = j then 1 else 0) + (0 * x.ofLp 2 + n.ofLp 2 * if 2 = j then 1 else 0)) = ↑k * n.ofLp j * (n.ofLp 0 * x.ofLp 0 + n.ofLp 1 * x.ofLp 1 + n.ofLp 2 * x.ofLp 2) ^ (k - 1) -/ fin_cases j <;> simp <;> ring
  have R : ∀ (k : ℕ) (n : Space), ‖n‖ = 1 → (k*(k+1) - dg a*(dg a+1)) * sI (fun x => dot n x^k) (Ys a) = k*(k-1:ℕ) * sI (fun x => dot n x^(k-2)) (Ys a) := fun k n h => by
    --> n : Space;  h : ‖n‖ = 1
    --> ⊢ (↑k * (↑k + 1) - ↑(dg a) * (↑(dg a) + 1)) * sI (fun x => dot n x ^ k) (Ys a) = ↑k * ↑(k - 1) * sI (fun x => dot n x ^ (k - 2)) (Ys a)
    have := (Lap.of (ci n k) (ciL.sub (ciL.smul (k*(k+1)) (ci n k)) (ciL.smul (k*(k-1:ℕ)) (ci n (k-2)))) k (fun x => by rw [← pw_eu]; simp only [Er, dd, Fin.sum_univ_three]; unfold dot; ring) fun x => by
      --> x : Space
      --> ⊢ ↑k * (↑k + 1) * dot n x ^ k - ↑k * ↑(k - 1) * dot n x ^ (k - 2) = ↑k * (↑k + 1) * dot n x ^ k - ∑ j, D j (D j fun x => dot n x ^ k) x
      simp only [dd, D_smul _ (ci _ _), Fin.sum_univ_three, Nat.sub_sub]; linear_combination k*(k-1:ℕ)*dot n x^(k-2) * unit_sq h).eq (Ys_ci a)
    --> this : sE (fun x => dot n x ^ k) (Ys a) = sI (fun x => ↑k * (↑k + 1) * dot n x ^ k - ↑k * ↑(k - 1) * dot n x ^ (k - 2)) (Ys a)
    rw [sEF.symm, Ys_lap ha (ci n k), sC.symm, sIF.subl (ciL.smul _ (ci _ _)) (ciL.smul _ (ci _ _)) (Ys_ci a), sIF.smull _ (ci _ _) (Ys_ci a), sIF.smull _ (ci _ _) (Ys_ci a)] at this; /-> this : ↑(dg a) * (↑(dg a) + 1) * sI (fun x => dot n x ^ k) (Ys a) = ↑k * (↑k + 1) * sI (fun x => dot n x ^ k) (Ys a) - ↑k * ↑(k - 1) * sI (fun x => dot n x ^ (k - 2)) (Ys a) -/ linarith
  have Q : ∀ k : ℕ, ∃ c, ∀ n : Space, ‖n‖ = 1 → sI (fun x => dot n x^k) (Ys a) = c * sI (fun x => dot n x^dg a) (Ys a) := fun k => by
    --> ⊢ ∃ c, ∀ (n : Space), ‖n‖ = 1 → sI (fun x => dot n x ^ k) (Ys a) = c * sI (fun x => dot n x ^ dg a) (Ys a)
    induction' k using Nat.strong_induction_on with k ih
    --> ih : ∀ m < k, ∃ c, ∀ (n : Space), ‖n‖ = 1 → sI (fun x => dot n x ^ m) (Ys a) = c * sI (fun x => dot n x ^ dg a) (Ys a)
    by_cases e : k = dg a
    --> e : k = dg a
    · exact ⟨1, by simp [e]⟩
    --> e : ¬k = dg a
    have ne : (k*(k+1) - dg a*(dg a+1) : ℝ) ≠ 0 := by
      rw [show (k*(k+1) - dg a*(dg a+1) : ℝ) = (k-dg a)*(k+dg a+1) by ring]; /-> ⊢ (↑k - ↑(dg a)) * (↑k + ↑(dg a) + 1) ≠ 0 -/ exact mul_ne_zero (sub_ne_zero.2 (by exact_mod_cast e)) (by positivity)
    by_cases z : k = 0
    --> z : k = 0
    · exact ⟨0, fun n h => mul_left_cancel₀ ne (by rw [R k n h]; /-> n : Space;  h : ‖n‖ = 1  ⊢ ↑k * ↑(k - 1) * sI (fun x => dot n x ^ (k - 2)) (Ys a) = (↑k * (↑k + 1) - ↑(dg a) * (↑(dg a) + 1)) * (0 * sI (fun x => dot n x ^ dg a) (Ys a)) -/ simp [z])⟩
    --> z : ¬k = 0
    obtain ⟨c, hc⟩ := ih (k-2) (by omega)
    --> c : ℝ
    --> hc : ∀ (n : Space), ‖n‖ = 1 → sI (fun x => dot n x ^ (k - 2)) (Ys a) = c * sI (fun x => dot n x ^ dg a) (Ys a)
    exact ⟨(k*(k+1) - dg a*(dg a+1) : ℝ)⁻¹*(k*(k-1:ℕ)*c), fun n h => mul_left_cancel₀ ne (by rw [R k n h, hc n h, mul_assoc _⁻¹, mul_inv_cancel_left₀ ne]; /-> n : Space;  h : ‖n‖ = 1  ⊢ ↑k * ↑(k - 1) * (c * sI (fun x => dot n x ^ dg a) (Ys a)) = ↑k * ↑(k - 1) * c * sI (fun x => dot n x ^ dg a) (Ys a) -/ ring)⟩
  choose c hc using Q
  --> c : ℕ → ℝ
  --> hc : ∀ (k : ℕ) (n : Space), ‖n‖ = 1 → sI (fun x => dot n x ^ k) (Ys a) = c k * sI (fun x => dot n x ^ dg a) (Ys a)
  obtain ⟨C, hC⟩ : ∃ C, ∀ n : Space, ‖n‖ = 1 → Ys a n = C * sI (fun x => dot n x^dg a) (Ys a) := ⟨∑ k ∈ range 8, kc (dg a) k * c k, fun n h => by
    --> n : Space;  h : ‖n‖ = 1
    --> ⊢ Ys a n = (∑ k ∈ range 8, kc (dg a) k * c k) * sI (fun x => dot n x ^ dg a) (Ys a)
    have : sI (fun x => ∑ m ∈ sh (dg a), Ys m n * Ys m x) (Ys a) = sI (fun x => ∑ k ∈ range 8, kc (dg a) k * dot n x^k) (Ys a) := SI_congr fun x hx => by simp only [Ys_add (dg8 a ha) h hx, KL]
    rw [sIF.combl _ (fun m _ => Ys_ci m) (Ys_ci a), sIF.combl _ (fun m _ => ci n m) (Ys_ci a), sum_congr rfl fun m hm => by rw [Ys_orth F (msh hm).1 ha]] at this
    --> this : (∑ m ∈ sh (dg a), Ys m n * if m = a then 1 else 0) = ∑ i ∈ range 8, kc (dg a) i * sI (fun x => dot n x ^ i) (Ys a)
    rw [sum_mul]; simp only [mul_assoc, ← hc _ n h]; rw [← this]; /-> ⊢ Ys a n = ∑ m ∈ sh (dg a), Ys m n * if m = a then 1 else 0 -/ simp [sh, ha]⟩
  have : C ≠ 0 := by
    rintro rfl; have := Ys_orth F ha ha
    --> hC : ∀ (n : Space), ‖n‖ = 1 → Ys a n = 0 * sI (fun x => dot n x ^ dg a) (Ys a)
    --> this : sI (Ys a) (Ys a) = if a = a then 1 else 0  ⊢ False
    rw [sI, SI_congr (g := fun _ => 0) fun x h => by simp [hC x h], SI_const] at this; /-> this : 4 * Real.pi * 0 = if a = a then 1 else 0 -/ simp at this
  exact ⟨c k / C, fun n h => by rw [hc k n h, hC n h]; /-> n : Space;  h : ‖n‖ = 1  ⊢ c k * sI (fun x => dot n x ^ dg a) (Ys a) = c k / C * (C * sI (fun x => dot n x ^ dg a) (Ys a)) -/ field_simp⟩
lemma couple {j l a} (hj : j < 8) (hl : l < 8) (ha : a < 64) : (∀ n : Space, ‖n‖ = 1 → ∑ u ∈ sh j, ∑ m ∈ sh l, G3 u m a * (Ys u n * Ys m n) = W3 j l a * Ys a n) ∧ ∀ b < 64, ∑ u ∈ sh j, ∑ m ∈ sh l, G3 u m a * G3 u m b = if a = b then W3 j l a else 0 := by
  choose c hc using funk F ha
  --> c : ℕ → ℝ;  hc : ∀ (k : ℕ) (n : Space), ‖n‖ = 1 → sI (fun x => dot n x ^ k) (Ys a) = c k * Ys a n
  obtain ⟨C, hC⟩ : ∃ C, ∀ n : Space, ‖n‖ = 1 → ∑ u ∈ sh j, ∑ m ∈ sh l, G3 u m a * (Ys u n * Ys m n) = C * Ys a n := by
    refine ⟨∑ p ∈ range 8, ∑ q ∈ range 8, kc j p * kc l q * c (p+q), fun n h => ?_⟩
    --> n : Space;  h : ‖n‖ = 1  ⊢ … = (∑ p ∈ range 8, ∑ q ∈ range 8, kc j p * kc l q * c (p + q)) * Ys a n
    trans SI fun x => KL j (dot n x) * KL l (dot n x) * Ys a x
    --> ⊢ ∑ u ∈ sh j, ∑ m ∈ sh l, G3 u m a * (Ys u n * Ys m n) = SI fun x => KL j (dot n x) * KL l (dot n x) * Ys a x
    · rw [SI_congr (g := fun x => ∑ u ∈ sh j, ∑ m ∈ sh l, Ys u n * Ys u x * (Ys m n * Ys m x) * Ys a x) fun x hx => by rw [← Ys_add hj h hx, ← Ys_add hl h hx, sum_mul_sum]; /-> x : Space;  hx : ‖x‖ = 1  ⊢ (∑ i ∈ sh j, ∑ j ∈ sh l, Ys i n * Ys i x * (Ys j n * Ys j x)) * Ys a x = ∑ u ∈ sh j, ∑ m ∈ sh l, Ys u n * Ys u x * (Ys m n * Ys m x) * Ys a x -/ simp only [sum_mul]]
      --> ⊢ … = SI fun x => ∑ u ∈ sh j, ∑ m ∈ sh l, Ys u n * Ys u x * (Ys m n * Ys m x) * Ys a x
      rw [SI_sum _ fun _ => by fun_prop]; sc u hu; rw [SI_sum _ fun _ => by fun_prop]; sc m hm
      --> u : ℕ;  hu : u ∈ sh j;  m : ℕ;  hm : m ∈ sh l
      --> ⊢ G3 u m a * (Ys u n * Ys m n) = SI fun x => Ys u n * Ys u x * (Ys m n * Ys m x) * Ys a x
      rw [mul_comm, G3_eq, ← SI_smul]; congr 1; ext x; /-> x : Space  ⊢ Ys u n * Ys m n * (Ys u x * Ys m x * Ys a x) = Ys u n * Ys u x * (Ys m n * Ys m x) * Ys a x -/ ring
    --> ⊢ (SI fun x => KL j (dot n x) * KL l (dot n x) * Ys a x) = …
    · simp only [KL, sum_mul_sum]; simp only [sum_mul]
      --> ⊢ (SI fun x => ∑ x_1 ∈ range 8, ∑ i ∈ range 8, kc j x_1 * dot n x ^ x_1 * (kc l i * dot n x ^ i) * Ys a x) = ∑ x ∈ range 8, ∑ i ∈ range 8, kc j x * kc l i * c (x + i) * Ys a n
      have : Continuous (dot n) := by unfold dot; /-> ⊢ Continuous fun y => n.ofLp 0 * y.ofLp 0 + n.ofLp 1 * y.ofLp 1 + n.ofLp 2 * y.ofLp 2 -/ fun_prop
      rw [SI_sum _ fun _ => by fun_prop]; sc u hu; rw [SI_sum _ fun _ => by fun_prop]; sc m hm
      --> u : ℕ;  hu : u ∈ range 8;  m : ℕ;  hm : m ∈ range 8
      --> ⊢ (SI fun x => kc j u * dot n x ^ u * (kc l m * dot n x ^ m) * Ys a x) = kc j u * kc l m * c (u + m) * Ys a n
      rw [mul_assoc _ (c _), ← hc _ n h, sI, ← SI_smul]; congr 1; ext x; /-> x : Space  ⊢ kc j u * dot n x ^ u * (kc l m * dot n x ^ m) * Ys a x = kc j u * kc l m * (dot n x ^ (u + m) * Ys a x) -/ ring
  have O : ∀ b < 64, ∑ u ∈ sh j, ∑ m ∈ sh l, G3 u m a * G3 u m b = if a = b then C else 0 := fun b hb => by
    --> b : ℕ;  hb : b < 64  ⊢ ∑ u ∈ sh j, ∑ m ∈ sh l, G3 u m a * G3 u m b = if a = b then C else 0
    trans C * sI (Ys a) (Ys b); swap; /-> ⊢ C * sI (Ys a) (Ys b) = if a = b then C else 0 -/ simp [Ys_orth F ha hb]
    --> ⊢ ∑ u ∈ sh j, ∑ m ∈ sh l, G3 u m a * G3 u m b = C * sI (Ys a) (Ys b)
    rw [sI, ← SI_smul, SI_congr (g := fun n => ∑ u ∈ sh j, ∑ m ∈ sh l, G3 u m a * (Ys u n * Ys m n * Ys b n)) fun n h => by rw [← mul_assoc, ← hC n h]; /-> n : Space;  h : ‖n‖ = 1  ⊢ (∑ u ∈ sh j, ∑ m ∈ sh l, G3 u m a * (Ys u n * Ys m n)) * Ys b n = ∑ u ∈ sh j, ∑ m ∈ sh l, G3 u m a * (Ys u n * Ys m n * Ys b n) -/ simp only [sum_mul, mul_assoc]]
    --> ⊢ … = SI fun n => ∑ u ∈ sh j, ∑ m ∈ sh l, G3 u m a * (Ys u n * Ys m n * Ys b n)
    rw [SI_sum _ fun _ => by fun_prop]; sc u hu; rw [SI_sum _ fun _ => by fun_prop]; sc m hm; /-> u : ℕ;  hu : u ∈ sh j;  m : ℕ;  hm : m ∈ sh l  ⊢ G3 u m a * G3 u m b = SI fun n => G3 u m a * (Ys u n * Ys m n * Ys b n) -/ rw [SI_smul, ← G3_eq]
  have : W3 j l a = C := by simpa only [sh, sum_filter, if_true, W3] using O a ha
  rw [this]; /-> ⊢ (∀ (n : Space), ‖n‖ = 1 → … = C * Ys a n) ∧ ∀ b < 64, … = if a = b then C else 0 -/ exact ⟨hC, O⟩
end
def cz (A : ℕ) : ℝ := -0.812 + A*3.857
def cA (A : ℕ) : Space := zz (cz A)
lemma dz_eq (A B) : dz A B = cz A - cz B := by unfold dz cz; /-> ⊢ (↑A - ↑B) * 3.857 = -0.812 + ↑A * 3.857 - (-0.812 + ↑B * 3.857) -/ ring
def dir (x : Space) : Space := if ‖x‖ = 0 then ee 2 else ‖x‖⁻¹ • x
lemma dir_n (x) : ‖dir x‖ = 1 := by unfold dir; split_ifs with h; simp [ee]; /-> h : ¬‖x‖ = 0  ⊢ ‖‖x‖⁻¹ • x‖ = 1 -/ rw [norm_smul, norm_inv, norm_norm, inv_mul_cancel₀ h]
lemma dir_s (x : Space) : ‖x‖ • dir x = x := by unfold dir; split_ifs with h; simp_all; /-> h : ¬‖x‖ = 0  ⊢ ‖x‖ • ‖x‖⁻¹ • x = x -/ exact smul_inv_smul₀ h x
@[fun_prop] lemma dir_m : Measurable dir := Measurable.ite (measurableSet_eq_fun measurable_norm measurable_const) measurable_const (by fun_prop)
def lf (c : Space) (R : ℝ → ℝ) (a : ℕ) (x : Space) : ℝ := R ‖x-c‖ * Ys a (dir (x-c))
lemma Ys_bd (a) : ∃ C, ∀ x, |Ys a (dir x)| ≤ C := by
  obtain ⟨C, h⟩ := (isCompact_sphere (0:Space) 1).exists_bound_of_continuousOn (Ys_c a).continuousOn
  --> C : ℝ;  h : ∀ x ∈ Metric.sphere 0 1, ‖Ys a x‖ ≤ C
  exact ⟨C, fun x => h _ (by simp [dir_n])⟩
lemma Dec.lf {R : ℝ → ℝ} (h : Dec R) (c a) : Dec (lf c R a) :=
  (((Tem.of_bd ((Ys_c a).measurable.comp dir_m) (Ys_bd a)).mul (h.comp (T := fun x : Space => ‖x‖) measurable_norm 0 le_rfl (by simp))).shift c).congr fun x => mul_comm _ _
def ri (R S : ℝ → ℝ) : ℝ := ∫ r in Set.Ioi (0:ℝ), r^2 * (R r * S r)
lemma riF : Form Dec ri := ⟨decL, fun f g => by simp only [ri, mul_comm], fun a b c => by simp only [ri, add_mul, mul_add]; exact integral_add (mod_id.pow 2 (a.mul c)).int.integrableOn (mod_id.pow 2 (b.mul c)).int.integrableOn, fun c _ _ _ _ => by simp only [ri, ← integral_const_mul]; congr 1; ext r; ring, fun f => integral_nonneg fun x => mul_nonneg (sq_nonneg _) (mul_self_nonneg _)⟩
lemma lf_pol (c R a) {r : ℝ} {n : Space} (h : 0 < r) (k : ‖n‖ = 1) : lf c R a (c + r • n) = R r * Ys a n := by
  have : ‖r • n‖ = r := by simp [norm_smul, k, h.le]
  simp only [lf, add_sub_cancel_left, dir, this, if_neg h.ne', inv_smul_smul₀ h.ne']
lemma lf_ip (F : Facts) {R S : ℝ → ℝ} (h : Dec R) (k : Dec S) (c) {a b} (ha : a < 64) (hb : b < 64) : ip (lf c R a) (lf c S b) = if a = b then ri R S else 0 := by
  trans ri R S * sI (Ys a) (Ys b); swap; /-> ⊢ ri R S * sI (Ys a) (Ys b) = if a = b then ri R S else 0 -/ simp [Ys_orth F ha hb]
  --> ⊢ ip (lf c R a) (lf c S b) = ri R S * sI (Ys a) (Ys b)
  rw [ip, (polar ((h.lf c a).mul (k.lf c b)).int c).2, ri, ← integral_mul_const]
  --> ⊢ (∫ (r : ℝ) in Set.Ioi 0, r ^ 2 * SI fun n => lf c R a (c + r • n) * lf c S b (c + r • n)) = ∫ (a_1 : ℝ) in Set.Ioi 0, a_1 ^ 2 * (R a_1 * S a_1) * sI (Ys a) (Ys b)
  refine setIntegral_congr_fun measurableSet_Ioi fun r hr => ?_
  --> r : ℝ;  hr : r ∈ Set.Ioi 0
  --> ⊢ (r ^ 2 * SI fun n => lf c R a (c + r • n) * lf c S b (c + r • n)) = r ^ 2 * (R r * S r) * sI (Ys a) (Ys b)
  simp only [sI, ← SI_smul]; /-> ⊢ (SI fun x => r ^ 2 * (lf c R a (c + r • x) * lf c S b (c + r • x))) = SI fun x => r ^ 2 * (R r * S r) * (Ys a x * Ys b x) -/ exact SI_congr fun n hn => by simp only [lf_pol _ _ _ hr hn]; /-> n : Space;  hn : ‖n‖ = 1  ⊢ r ^ 2 * (R r * Ys a n * (S r * Ys b n)) = r ^ 2 * (R r * S r) * (Ys a n * Ys b n) -/ ring
lemma lf_comb {ι : Type} (c a) (s : Finset ι) (w : ι → ℝ) (R : ι → ℝ → ℝ) : lf c (fun r => ∑ i ∈ s, w i * R i r) a = fun x => ∑ i ∈ s, w i * lf c (R i) a x := by ext x; /-> x : Space  ⊢ lf c (fun r => ∑ i ∈ s, w i * R i r) a x = ∑ i ∈ s, w i * lf c (R i) a x -/ simp only [lf, sum_mul, mul_assoc]
def rg (n : ℕ) (a r : ℝ) : ℝ := r^n * exp (-a*r^2)
lemma rg_dec (n) {a : ℝ} (h : 0 < a) : Dec (rg n a) := (mod_id.pow n (dec_gauss h)).congr (by simp [rg])
@[fun_prop] lemma rg_c (n a) : Continuous (rg n a) := by unfold rg; fun_prop
lemma rg_mul (k n m a b r) : r^k * (rg n a r * rg m b r) = rg (k+n+m) (a+b) r := by simp only [rg, neg_add, add_mul, Real.exp_add]; /-> ⊢ r ^ k * (r ^ n * exp (-a * r ^ 2) * (r ^ m * exp (-b * r ^ 2))) = r ^ (k + n + m) * (exp (-a * r ^ 2) * exp (-b * r ^ 2)) -/ ring
lemma rg_d (n : ℕ) (a r : ℝ) : HasDerivAt (rg n a) (n * rg (n-1) a r - 2*a*rg (n+1) a r) r :=
  ((hasDerivAt_pow n r).mul ((hasDerivAt_pow 2 r).const_mul (-a)).exp).congr_deriv (by simp [rg]; ring)
lemma rg_hm {a : ℝ} (h : 0 < a) (n) : ∫ r in Set.Ioi (0:ℝ), rg n a r = hm n a := by
  have I := fun n => (rg_dec n h).int.integrableOn (s := Set.Ioi 0)
  --> I : ∀ (n : ℕ), IntegrableOn (rg n a) (Set.Ioi 0) volume
  have R : ∀ n : ℕ, n * (∫ r in Set.Ioi (0:ℝ), rg (n-1) a r) - 2*a * (∫ r in Set.Ioi (0:ℝ), rg (n+1) a r) = 0 - rg n a 0 := fun n => by
    --> ⊢ (↑n * ∫ (r : ℝ) in Set.Ioi 0, rg (n - 1) a r) - 2 * a * ∫ (r : ℝ) in Set.Ioi 0, rg (n + 1) a r = 0 - rg n a 0
    have J := ((I (n-1)).const_mul (n:ℝ)).sub ((I (n+1)).const_mul (2*a))
    --> J : Integrable ((fun x => ↑n * rg (n - 1) a x) - fun x => 2 * a * rg (n + 1) a x) (volume.restrict (Set.Ioi 0))
    rw [← integral_const_mul, ← integral_const_mul, ← integral_sub ((I _).const_mul _) ((I _).const_mul _)]
    --> ⊢ ∫ (a_1 : ℝ) in Set.Ioi 0, ↑n * rg (n - 1) a a_1 - 2 * a * rg (n + 1) a a_1 = 0 - rg n a 0
    exact integral_Ioi_of_hasDerivAt_of_tendsto' (fun r _ => rg_d n a r) J (tendsto_zero_of_hasDerivAt_of_integrableOn_Ioi (fun r _ => rg_d n a r) J (I n))
  induction n using Nat.twoStepInduction with
  --> ⊢ ∫ (r : ℝ) in Set.Ioi 0, rg 0 a r = hm 0 a
  | zero => rw [hm]; /-> ⊢ ∫ (r : ℝ) in Set.Ioi 0, rg 0 a r = if 0 = 0 then √(Real.pi / a) / 2 else if 0 = 1 then 1 / (2 * a) else (↑0 - 1) / (2 * a) * hm (0 - 2) a -/ simpa [rg] using integral_gaussian_Ioi a
  --> ⊢ ∫ (r : ℝ) in Set.Ioi 0, rg 1 a r = hm 1 a
  | one => have := R 0; rw [rg] at this; simp at this; rw [hm]; simp; field_simp; /-> this : 2 * a * ∫ (r : ℝ) in Set.Ioi 0, rg 1 a r = 1  ⊢ (∫ (r : ℝ) in Set.Ioi 0, rg 1 a r) * a * 2 = 1 -/ linarith
  --> ih : ∫ (r : ℝ) in Set.Ioi 0, rg n a r = hm n a
  --> a✝ : ∫ (r : ℝ) in Set.Ioi 0, rg (n + 1) a r = hm (n + 1) a
  --> ⊢ ∫ (r : ℝ) in Set.Ioi 0, rg (n + 2) a r = hm (n + 2) a
  | more n ih _ => have := R (n+1); rw [rg] at this; simp [ih] at this; rw [hm]; simp; field_simp; /-> this : (↑n + 1) * hm n a - 2 * a * ∫ (r : ℝ) in Set.Ioi 0, rg (n + 1 + 1) a r = 0  ⊢ (∫ (r : ℝ) in Set.Ioi 0, rg (n + 2) a r) * 2 * a = (↑n + 2 - 1) * hm n a -/ linarith
lemma am_d {a : ℝ} (h : 0 < a) (n r) : HasDerivAt (am n a) (rg n a r) r := by
  induction n using Nat.twoStepInduction with
  | zero =>
    --> ⊢ HasDerivAt (am 0 a) (rg 0 a r) r
    rw [show am 0 a = fun r => √Real.pi/2*Numerics.erf (√a*r)/√a by ext r; rw [am]; /-> ⊢ (if 0 = 0 then √Real.pi / 2 * erf (√a * r) / √a else if 0 = 1 then -exp (-a * r ^ 2) / (2 * a) else ((↑0 - 1) * am (0 - 2) a r - r ^ (0 - 1) * exp (-a * r ^ 2)) / (2 * a)) = √Real.pi / 2 * erf (√a * r) / √a -/ simp]
    --> ⊢ HasDerivAt (fun r => √Real.pi / 2 * erf (√a * r) / √a) (rg 0 a r) r
    have c : Continuous fun t : ℝ => exp (-t^2) := by fun_prop
    refine (((((c.integral_hasStrictDerivAt 0 _).hasDerivAt.comp r ((hasDerivAt_id' r).const_mul √a)).const_mul (2/√Real.pi)).const_mul (√Real.pi/2)).div_const √a).congr_deriv ?_
    --> ⊢ √Real.pi / 2 * (2 / √Real.pi * (exp (-(√a * r) ^ 2) * (√a * 1))) / √a = rg 0 a r
    simp [rg, mul_pow, h.le]; /-> ⊢ √Real.pi / 2 * (2 / √Real.pi * (exp (-(a * r ^ 2)) * √a)) / √a = exp (-(a * r ^ 2)) -/ field_simp
  | one =>
    --> ⊢ HasDerivAt (am 1 a) (rg 1 a r) r
    rw [show am 1 a = fun r => -rg 0 a r/(2*a) by ext r; rw [am]; /-> ⊢ (if 1 = 0 then √Real.pi / 2 * erf (√a * r) / √a else if 1 = 1 then -exp (-a * r ^ 2) / (2 * a) else ((↑1 - 1) * am (1 - 2) a r - r ^ (1 - 1) * exp (-a * r ^ 2)) / (2 * a)) = -rg 0 a r / (2 * a) -/ simp [rg]]
    --> ⊢ HasDerivAt (fun r => -rg 0 a r / (2 * a)) (rg 1 a r) r
    exact ((rg_d 0 a r).neg.div_const _).congr_deriv (by simp; /-> ⊢ 2 * a * rg 1 a r / (2 * a) = rg 1 a r -/ field_simp)
  | more n ih _ =>
    --> ih : HasDerivAt (am n a) (rg n a r) r;  a✝ : HasDerivAt (am (n + 1) a) (rg (n + 1) a r) r
    --> ⊢ HasDerivAt (am (n + 2) a) (rg (n + 2) a r) r
    rw [show am (n+2) a = fun r => ((n+2-1)*am n a r - rg (n+1) a r)/(2*a) by ext r; rw [am]; /-> ih : HasDerivAt (am n a) (rg n a r✝) r✝;  a✝ : HasDerivAt (am (n + 1) a) (rg (n + 1) a r✝) r✝  ⊢ (if n + 2 = 0 then √Real.pi / 2 * erf (√a * r) / √a else if n + 2 = 1 then -exp (-a * r ^ 2) / (2 * a) else ((↑(n + 2) - 1) * am (n + 2 - 2) a r - r ^ (n + 2 - 1) * exp (-a * r ^ 2)) / (2 * a)) = … -/ simp [rg]]
    --> ⊢ HasDerivAt (fun r => ((↑n + 2 - 1) * am n a r - rg (n + 1) a r) / (2 * a)) (rg (n + 2) a r) r
    exact (((ih.const_mul _).sub (rg_d _ a r)).div_const _).congr_deriv (by simp; field_simp; /-> ⊢ (↑n + 2 - 1) * rg n a r - (rg n a r * (↑n + 1) - 2 * a * rg (n + 1 + 1) a r) = 2 * a * rg (n + 1 + 1) a r -/ ring)
def Xr (A l e : ℕ) (r : ℝ) : ℝ := nr A l e * rg l (al A l e) r
def Yr (A l e : ℕ) (r : ℝ) : ℝ := ∑ u ∈ range 2, yc A l e u * rg (l+2*u) (al A l e) r
@[fun_prop] lemma Yr_c (A l e) : Continuous (Yr A l e) := by unfold Yr; /-> ⊢ Continuous fun r => ∑ u ∈ range 2, yc A l e u * rg (l + 2 * u) (al A l e) r -/ fun_prop
def X3 (A a e : ℕ) := lf (cA A) (Xr A (dg a) e) a
def Y3 (A a e : ℕ) := lf (cA A) (Yr A (dg a) e) a
lemma Xr_dec {A l e} (h : 0 < al A l e) : Dec (Xr A l e) := (rg_dec _ h).smul _
lemma Yr_dec {A l e} (h : 0 < al A l e) : Dec (Yr A l e) := decL.comb _ fun _ _ => rg_dec _ h
lemma YY_eq {A l e f} (h : 0 < al A l e) (k : 0 < al A l f) : ri (Yr A l e) (Yr A l f) = YY A l e f := by
  unfold Yr; rw [riF.comb _ _ (fun _ _ => rg_dec _ h) (fun _ _ => rg_dec _ k)]; /-> ⊢ ∑ i ∈ range 2, ∑ j ∈ range 2, yc A l e i * yc A l f j * ri (rg (l + 2 * i) (al A l e)) (rg (l + 2 * j) (al A l f)) = YY A l e f -/ simp only [ri, rg_mul, rg_hm (add_pos h k), YY]
lemma YX_eq {A l e f} (h : 0 < al A l e) (k : 0 < al A l f) : ri (Yr A l e) (Xr A l f) = YX A l e f := by
  unfold Yr; rw [riF.combl _ (fun _ _ => rg_dec _ h) (Xr_dec k)]; sc u hu
  --> u : ℕ;  hu : u ∈ range 2
  --> ⊢ yc A l e u * ri (rg (l + 2 * u) (al A l e)) (Xr A l f) = yc A l e u * nr A l f * hm (2 + (l + 2 * u) + l) (al A l e + al A l f)
  unfold Xr; rw [riF.symm, riF.smull _ (rg_dec _ k) (rg_dec _ h), riF.symm]; /-> ⊢ yc A l e u * (nr A l f * ri (rg (l + 2 * u) (al A l e)) (rg l (al A l f))) = … -/ simp only [ri, rg_mul, rg_hm (add_pos h k), mul_assoc]
lemma X3_eq (A e x) {a} (h : a < 64) : X3 A a e x = nr A (dg a) e * (Ys a (x-cA A) * ga (al A (dg a) e) (x-cA A)) := by
  have := Ys_hom h ‖x-cA A‖ (dir (x-cA A)); rw [dir_s] at this; rw [this]; unfold X3 lf Xr rg ga; /-> this : Ys a (x - cA A) = ‖x - cA A‖ ^ dg a * Ys a (dir (x - cA A))  ⊢ nr A (dg a) e * (‖x - cA A‖ ^ dg a * exp (-al A (dg a) e * ‖x - cA A‖ ^ 2)) * Ys a (dir (x - cA A)) = nr A (dg a) e * (‖x - cA A‖ ^ dg a * Ys a (dir (x - cA A)) * exp (-al A (dg a) e * ‖x - cA A‖ ^ 2)) -/ ring
lemma Y3_eq (A e x) {a} (h : a < 64) : Y3 A a e x = (yc A (dg a) e 0 + yc A (dg a) e 1 * ‖x-cA A‖^2) * (Ys a (x-cA A) * ga (al A (dg a) e) (x-cA A)) := by
  have := Ys_hom h ‖x-cA A‖ (dir (x-cA A)); rw [dir_s] at this; rw [this]; simp only [Y3, lf, Yr, rg, ga, sum_range_succ, sum_range_zero]; /-> this : Ys a (x - cA A) = ‖x - cA A‖ ^ dg a * Ys a (dir (x - cA A))  ⊢ (0 + yc A (dg a) e 0 * (‖x - cA A‖ ^ (dg a + 2 * 0) * exp (-al A (dg a) e * ‖x - cA A‖ ^ 2)) + yc A (dg a) e 1 * (‖x - cA A‖ ^ (dg a + 2 * 1) * exp (-al A (dg a) e * ‖x - cA A‖ ^ 2))) * Ys a (dir (x - cA A)) = … * (‖x - cA A‖ ^ dg a * Ys a (dir (x - cA A)) * exp (-al A (dg a) e * ‖x - cA A‖ ^ 2)) -/ ring
lemma Sm.co {f} (h : Sm f) (k : Fin 3) : Sm fun x => x k * f x :=
  have c : CI fun x => x k := by unfold CI; /-> ⊢ ContDiff ℝ ↑⊤ fun x => x.ofLp k -/ fun_prop
  ⟨c.mul h.1, (mod_co k).mul h.2, fun j => by rw [D_mul c h.1, D_co]; /-> ⊢ Dec fun x => (fun x => if k = j then 1 else 0) x * f x + x.ofLp k * D j f x -/ exact (h.2.smul _).add ((mod_co k).mul (h.3 j))⟩
lemma Sm.congr {f g} (h : Sm f) (e : ∀ x, g x = f x) : Sm g := by rwa [funext e]
def S2 (f : Space → ℝ) : Prop := Sm f ∧ ∀ j, Sm (D j f)
lemma s2L : Lin S2 := ⟨⟨smL.zero, fun j => by rw [D_const]; exact smL.zero⟩, fun a b => ⟨smL.add a.1 b.1, fun j => by rw [D_add a.1.1 b.1.1]; exact smL.add (a.2 j) (b.2 j)⟩, fun c _ a => ⟨smL.smul c a.1, fun j => by rw [D_smul c a.1.1]; /-> ⊢ Sm fun x => c * D j x✝ x -/ exact smL.smul c (a.2 j)⟩⟩
lemma S2.pow {f} (h : S2 f) (k : Fin 3) (n : ℕ) : S2 fun x => x k^n * f x := by
  induction n with
  --> ⊢ S2 fun x => x.ofLp k ^ 0 * f x
  | zero => simpa using h
  | succ n ih =>
    --> ih : S2 fun x => x.ofLp k ^ n * f x  ⊢ S2 fun x => x.ofLp k ^ (n + 1) * f x
    simp only [pow_succ', mul_assoc]
    --> ⊢ S2 fun x => x.ofLp k * (x.ofLp k ^ n * f x)
    exact ⟨ih.1.co k, fun j => by rw [D_mul (f := fun x => x k) (by fun_prop) ih.1.1, D_co]; /-> j : Fin 3  ⊢ Sm fun x => (fun x => if k = j then 1 else 0) x * (x.ofLp k ^ n * f x) + x.ofLp k * D j (fun x => x.ofLp k ^ n * f x) x -/ exact smL.add (smL.smul _ ih.1) ((ih.2 j).co k)⟩
lemma Yg_s2 (a) {b : ℝ} (h : 0 < b) : S2 fun x => Ys a x * ga b x := by
  have g : S2 (ga b) := ⟨ga_sm h, fun j => by rw [ga_D]; /-> j : Fin 3  ⊢ Sm fun x => -2 * b * (x.ofLp j * ga b x) -/ exact smL.smul _ ((ga_sm h).co j)⟩
  simpa only [Ys, mo, sum_mul, mul_assoc] using s2L.comb (s := range (hn a)) (fun t => hv a * hc a t) fun t _ => ((g.pow 2 (hz a t)).pow 1 (hy a t)).pow 0 (hx a t)
lemma X3_sm {A a e} (ha : a < 64) (h : 0 < al A (dg a) e) : Sm (X3 A a e) := (smL.smul _ ((Yg_s2 a h).1.shift _)).congr fun x => X3_eq A e x ha
lemma X3_kin {A a e φ} (ha : a < 64) (h : 0 < al A (dg a) e) (p : Sm φ) : kin (X3 A a e) φ = 2 * ip (Y3 A a e) φ := by
  have s := Yg_s2 a h
  --> s : S2 fun x => Ys a x * ga (al A (dg a) e) x
  rw [funext (f := X3 A a e) fun x => X3_eq A e x ha, kinF.smull _ (s.1.shift _) p, kin]
  --> ⊢ nr A (dg a) e * ∑ j, ip (D j fun x => Ys a (x - cA A) * ga (al A (dg a) e) (x - cA A)) (D j φ) = 2 * ip (Y3 A a e) φ
  rw [sum_congr rfl fun j _ => by rw [D_shift (f := fun x => Ys a x * ga (al A (dg a) e) x), ((s.2 j).shift _).ibp p, D_shift], sum_neg_distrib]
  --> ⊢ nr A (dg a) e * -∑ x, ip (fun x_1 => D x (D x fun x => Ys a x * ga (al A (dg a) e) x) (x_1 - cA A)) φ = 2 * ip (Y3 A a e) φ
  have := (((HI.sum univ fun j _ => HI.of ((((s.2 j).3 j).shift (cA A)).mul p.2).int).smul (-nr A (dg a) e/2)).congr (g := fun x => Y3 A a e x * φ x) (fun x => by
    --> x : Space
    --> ⊢ Y3 A a e x * φ x = -nr A (dg a) e / 2 * ∑ i, D i (D i fun x => Ys a x * ga (al A (dg a) e) x) (x - cA A) * φ x
    rw [Y3_eq _ _ _ ha]; generalize x - cA A = y
    --> y : Space
    --> ⊢ (yc A (dg a) e 0 + yc A (dg a) e 1 * ‖y‖ ^ 2) * (Ys a y * ga (al A (dg a) e) y) * φ x = -nr A (dg a) e / 2 * ∑ i, D i … y * φ x
    have ck : ∀ k : Fin 3, CI fun x => x k := fun k => by unfold CI; fun_prop
    simp only [D_mul (Ys_ci a) (ga_ci _), D_add ((ciD (Ys_ci a) _).mul (ga_ci _)) ((Ys_ci a).mul (ciD (ga_ci _) _)), D_mul (ciD (Ys_ci a) _) (ga_ci _), D_mul (Ys_ci a) (ciD (ga_ci _) _)]
    --> ⊢ … = -nr A (dg a) e / 2 * ∑ x_1, (D x_1 (D x_1 (Ys a)) y * ga (al A (dg a) e) y + D x_1 (Ys a) y * D x_1 (ga (al A (dg a) e)) y + (D x_1 (Ys a) y * D x_1 (ga (al A (dg a) e)) y + Ys a y * D x_1 (D x_1 (ga (al A (dg a) e))) y)) * φ x
    simp only [ga_D, D_smul _ ((ck _).mul (ga_ci _)), D_mul (ck _) (ga_ci _), D_co]
    --> ⊢ … = -nr A (dg a) e / 2 * ∑ x_1, (… + D x_1 (Ys a) y * (-2 * al A (dg a) e * (y.ofLp x_1 * ga (al A (dg a) e) y)) + (D x_1 (Ys a) y * (-2 * al A (dg a) e * (y.ofLp x_1 * ga (al A (dg a) e) y)) + Ys a y * (-2 * al A (dg a) e * ((if True then 1 else 0) * ga (al A (dg a) e) y + y.ofLp x_1 * (-2 * al A (dg a) e * (y.ofLp x_1 * ga (al A (dg a) e) y)))))) * φ x
    linear_combination (norm := skip) nr A (dg a) e * φ x * ga (al A (dg a) e) y * (Ys_la ha y / 2 - 2 * al A (dg a) e * Ys_eu ha y)
    --> ⊢ … + nr A (dg a) e * φ x * ga (al A (dg a) e) y * (0 / 2 + 2 * al A (dg a) e * Er (Ys a) y) - (… + nr A (dg a) e * φ x * ga (al A (dg a) e) y * ((∑ j, D j (D j (Ys a)) y) / 2 + 2 * al A (dg a) e * (↑(dg a) * Ys a y))) = 0
    simp [Er, Fin.sum_univ_three, yc, nsq]; ring) rfl).2
  --> this : ∫ (x : Space), (fun x => Y3 A a e x * φ x) x = -nr A (dg a) e / 2 * ∑ i, ∫ (x : Space), D i (D i fun x => Ys a x * ga (al A (dg a) e) x) (x - cA A) * φ x
  unfold ip; rw [this]; /-> ⊢ nr A (dg a) e * -∑ x, ∫ (x_1 : Space), (fun x_2 => D x … (x_2 - cA A)) x_1 * φ x_1 = 2 * (-nr A (dg a) e / 2 * ∑ i, ∫ (x : Space), D i (D i fun x => Ys a x * ga (al A (dg a) e) x) (x - cA A) * φ x) -/ ring
lemma al_pos (F : Facts) {A l e} (hA : A < 2) (hl : l < 8) (he : e ∈ range (nb A l)) : 0 < al A l e := ((F_basis F A hA l hl).2 e (mr he)).1
lemma nw_nb (F : Facts) {A l e} (hA : A < 2) (hl : l < 8) (he : e ∈ range (nw A l)) : e ∈ range (nb A l) := mem_range.2 ((mr he).trans_le (F_basis F A hA l hl).1)
lemma cover (p : ℕ → ℝ) {r : ℝ} : ∀ n, p 0 ≤ r → r < p n → ∃ j < n, p j ≤ r ∧ r < p (j+1)
  | 0, a, b => by linarith
  | n+1, a, b => (le_or_gt (p n) r).elim (fun h => ⟨n, by omega, h, b⟩) fun h => let ⟨j, u, v⟩ := cover p n a h; ⟨j, by omega, v⟩
lemma pt_cover {a b r : ℝ} (n q) (h : a ≤ r) (k : r < b) : ∃ i < n+1, a ≤ pt a b n q i ∧ pt a b n q i ≤ r ∧ r ≤ pt a b n q (i+1) := by
  obtain ⟨i, u, v, w⟩ := cover (pt a b n q) (r := r) (n+1) (by simpa [pt]) (by simpa [pt, Nat.cast_add_one_ne_zero])
  --> i : ℕ;  u : i < n + 1;  v : pt a b n q i ≤ r;  w : r < pt a b n q (i + 1)
  exact ⟨i, u, le_add_of_nonneg_right (mul_nonneg (by linarith) (by positivity)), v, w.le⟩
lemma ghi_le (c : ℝ) {a lo hi r : ℝ} (h : 0 ≤ a) (z : 0 ≤ lo) (u : lo ≤ r) (v : r ≤ hi) : c * exp (-a*r^2) ≤ ghi c a lo hi := by
  have := z.trans u
  unfold ghi; simp only [neg_mul]; split_ifs with k; gcongr; exact mul_le_mul_of_nonpos_left (by gcongr) (by linarith)
lemma gfar (c : ℝ) {a lo r : ℝ} (h : 0 ≤ a) (z : 0 ≤ lo) (u : lo ≤ r) : |c * exp (-a*r^2)| ≤ |c| * exp (-a*lo^2) := by
  simp only [abs_mul, Real.abs_exp, neg_mul]; /-> ⊢ |c| * exp (-(a * r ^ 2)) ≤ |c| * exp (-(a * lo ^ 2)) -/ gcongr
def GS (A b : ℕ) (r : ℝ) : ℝ := ∑ t ∈ range (ln A b), lc A b t * exp (-lx A b t*r^2)
section
variable (F : Facts) {A : ℕ} (hA : A < 2) (b : ℕ) (hb : b < 4) {lo hi r : ℝ} (z : 0 ≤ lo) (u : lo ≤ r)
include F hA hb
lemma lx_pos {t} (h : t ∈ range (ln A b)) : 0 ≤ lx A b t := (F_lists F A hA).2.2.2 b hb t (mr h)
include z u
lemma GS_hi (v : r ≤ hi) : GS A b r ≤ ∑ t ∈ range (ln A b), ghi (lc A b t) (lx A b t) lo hi := sum_le_sum fun t h => ghi_le _ (lx_pos F hA b hb h) z u v
lemma GS_lo (v : r ≤ hi) : -GS A b r ≤ ∑ t ∈ range (ln A b), ghi (-lc A b t) (lx A b t) lo hi := by
  rw [GS, ← sum_neg_distrib]; /-> ⊢ ∑ x ∈ range (ln A b), -(lc A b x * exp (-lx A b x * r ^ 2)) ≤ … -/ exact sum_le_sum fun t h => by rw [← neg_mul]; /-> t : ℕ;  h : t ∈ range (ln A b)  ⊢ -lc A b t * exp (-lx A b t * r ^ 2) ≤ ghi (-lc A b t) (lx A b t) lo hi -/ exact ghi_le _ (lx_pos F hA b hb h) z u v
lemma GS_abs : |GS A b r| ≤ ∑ t ∈ range (ln A b), |lc A b t| * exp (-lx A b t*lo^2) := (abs_sum_le_sum_abs _ _).trans (sum_le_sum fun t h => gfar _ (lx_pos F hA b hb h) z u)
lemma GS_far : ∑ t ∈ range (ln A b), (if lx A b t = 0 then lc A b t else -(|lc A b t| * exp (-lx A b t*lo^2))) ≤ GS A b r := sum_le_sum fun t h => by
  --> ⊢ (if lx A b t = 0 then lc A b t else -(|lc A b t| * exp (-lx A b t * lo ^ 2))) ≤ lc A b t * exp (-lx A b t * r ^ 2)
  split_ifs with e; simp [e]; /-> e : ¬lx A b t = 0  ⊢ -(|lc A b t| * exp (-lx A b t * lo ^ 2)) ≤ lc A b t * exp (-lx A b t * r ^ 2) -/ exact (abs_le.1 (gfar _ (lx_pos F hA b hb h) z u)).1
end
lemma mono_of {p : ℕ → ℝ} {n} (h : ∀ j < n, p j < p (j+1)) {i j} (a : i ≤ j) (b : j ≤ n) : p i ≤ p j := by
  induction j, a using Nat.le_induction with
  | base => rfl
  | succ j _ ih => exact (ih (by omega)).trans (h j b).le
def pl (A : ℕ) (v : ℕ → ℝ) (r : ℝ) : ℝ := ∑ j ∈ range (nf A), (Set.Ico (rm A j) (rm A (j+1))).indicator (fun r => v j + (v (j+1)-v j)*((r-rm A j)/(rm A (j+1)-rm A j))) r
lemma pl_dec (A v) : Dec (pl A v) := decL.sum fun j _ => by
  --> ⊢ Dec ((Set.Ico (rm A j) (rm A (j + 1))).indicator fun r => v j + (v (j + 1) - v j) * ((r - rm A j) / (rm A (j + 1) - rm A j)))
  have : ∀ (a b : ℝ) (f : ℝ → ℝ), Continuous f → Dec ((Set.Ico a b).indicator f) := fun a b f c => ⟨c.measurable.indicator measurableSet_Ico, fun n => by
    --> a b : ℝ;  f : ℝ → ℝ;  c : Continuous f;  n : ℕ
    --> ⊢ ∃ C, ∀ (x : ℝ), |(Set.Ico a b).indicator f x| * (1 + ‖x‖) ^ n ≤ C
    obtain ⟨C, h⟩ := (isCompact_Icc (a := a) (b := b)).exists_bound_of_continuousOn (f := fun x => |f x| * (1+‖x‖)^n) (by fun_prop)
    --> C : ℝ;  h : ∀ x ∈ Set.Icc a b, ‖|f x| * (1 + ‖x‖) ^ n‖ ≤ C
    refine ⟨max C 0, fun x => ?_⟩
    --> x : ℝ  ⊢ |(Set.Ico a b).indicator f x| * (1 + ‖x‖) ^ n ≤ max C 0
    by_cases m : x ∈ Set.Ico a b
    --> m : x ∈ Set.Ico a b
    · rw [Set.indicator_of_mem m]; /-> ⊢ |f x| * (1 + ‖x‖) ^ n ≤ max C 0 -/ exact le_max_of_le_left ((le_abs_self _).trans (h x ⟨m.1, m.2.le⟩))
    --> m : x ∉ Set.Ico a b
    · simp [Set.indicator_of_notMem m]⟩
  exact this _ _ _ (by fun_prop)
def ft (A l k m : ℕ) := lf (cA A) (pl A (fv A l k)) m
def VarF (A : ℕ) (x : Fin 18 → Space) : ℝ := ∑ l ∈ range 7, ∑ k ∈ range (nK A), ∑ m ∈ sh l, (∑ i, ft A l k m (x i) - cc A l k)^2
section
variable (F : Facts) {A : ℕ} (hA : A < 2)
include F hA
lemma nf_le : nf A ≤ nm A := ((F_mesh F).2 A hA).2.1
lemma rm0 : rm A 0 = 0 := ((F_mesh F).2 A hA).1
lemma rm_mono {i j} (a : i ≤ j) (b : j ≤ nm A) : rm A i ≤ rm A j := mono_of ((F_mesh F).2 A hA).2.2.2.1 a b
lemma rm_pos {j} (b : j ≤ nm A) : 0 ≤ rm A j := rm0 F hA ▸ rm_mono F hA (Nat.zero_le j) b
lemma pl_in {j r} (h : j < nf A) (a : rm A j ≤ r) (b : r < rm A (j+1)) (v) : pl A v r = v j + (v (j+1)-v j)*((r-rm A j)/(rm A (j+1)-rm A j)) := by
  rw [pl, sum_eq_single_of_mem j (mem_range.2 h), Set.indicator_of_mem (Set.mem_Ico.2 ⟨a, b⟩)]
  --> ⊢ ∀ b ∈ range (nf A), b ≠ j → (Set.Ico (rm A b) (rm A (b + 1))).indicator (fun r => v b + (v (b + 1) - v b) * ((r - rm A b) / (rm A (b + 1) - rm A b))) r = 0
  intro i hi e; have := mr hi; have := nf_le F hA
  --> i : ℕ;  hi : i ∈ range (nf A);  e : i ≠ j;  this✝ : i < nf A;  this : nf A ≤ nm A
  --> ⊢ (Set.Ico (rm A i) (rm A (i + 1))).indicator (fun r => v i + (v (i + 1) - v i) * ((r - rm A i) / (rm A (i + 1) - rm A i))) r = 0
  refine Set.indicator_of_notMem (fun m => ?_) _
  --> m : r ∈ Set.Ico (rm A i) (rm A (i + 1))  ⊢ False
  rcases e.lt_or_gt with k | k
  --> k : i < j
  · linarith [m.2, rm_mono F hA (i := i+1) k (by omega)]
  --> k : j < i
  · linarith [m.1, rm_mono F hA (i := j+1) k (by omega)]
lemma pl_out {r} (a : rm A (nf A) ≤ r) (v) : pl A v r = 0 := sum_eq_zero fun i hi => Set.indicator_of_notMem (fun m => by linarith [m.2, rm_mono F hA (i := i+1) (mr hi) (nf_le F hA)]) _
end
lemma cell_int {a b : ℝ} {f : ℝ → ℝ} (z : 0 ≤ a) (h : a ≤ b) (c : Continuous f) : IntegrableOn ((Set.Ico a b).indicator f) (Set.Ioi 0) ∧ ∫ r in Set.Ioi (0:ℝ), (Set.Ico a b).indicator f r = ∫ r in a..b, f r := by
  refine ⟨((c.integrableOn_Icc.mono_set Set.Ico_subset_Icc_self).integrable_indicator measurableSet_Ico).integrableOn, ?_⟩
  --> ⊢ ∫ (r : ℝ) in Set.Ioi 0, (Set.Ico a b).indicator f r = ∫ (r : ℝ) in a..b, f r
  rw [← integral_Ici_eq_integral_Ioi, setIntegral_indicator measurableSet_Ico, Set.inter_eq_right.2 (show Set.Ico a b ⊆ Set.Ici 0 from fun x m => z.trans m.1), intervalIntegral.integral_of_le h, integral_Ico_eq_integral_Ioc]
def QF (n : ℕ) (x : ℕ → ℝ) (M : ℕ → ℕ → ℝ) : ℝ := ∑ i ∈ range n, ∑ j ∈ range n, x i * M i j * x j
section
variable (n : ℕ) (x u v : ℕ → ℝ) (M N : ℕ → ℕ → ℝ) (c : ℝ)
lemma QF_add : QF n x (fun i j => M i j + N i j) = QF n x M + QF n x N := by simp only [QF, mul_add, add_mul, sum_add_distrib]
lemma QF_sub : QF n x (fun i j => M i j - N i j) = QF n x M - QF n x N := by simp only [QF, mul_sub, sub_mul, sum_sub_distrib]
lemma QF_smul : QF n x (fun i j => c * M i j) = c * QF n x M := by simp only [QF, mul_sum]; sc i hi; sc j hj; ring
lemma QF_smulr : QF n x (fun i j => M i j * c) = c * QF n x M := by simp only [mul_comm _ c, QF_smul]
lemma QF_div : QF n x (fun i j => M i j / c) = QF n x M / c := by simp only [div_eq_inv_mul, QF_smul]
lemma QF_sum (s : Finset ℕ) (M : ℕ → ℕ → ℕ → ℝ) : QF n x (fun i j => ∑ k ∈ s, M i j k) = ∑ k ∈ s, QF n x fun i j => M i j k := by
  simp only [QF, mul_sum, sum_mul]; rw [sum_comm (s := s)]; sc i hi; exact sum_comm
lemma QF_mul : QF n x (fun i j => u i * v j) = (∑ i ∈ range n, x i * u i) * ∑ i ∈ range n, x i * v i := by rw [sum_mul_sum]; sc i hi; sc j hj; ring
lemma QF_diag : QF n x (fun i j => if i = j then u i else 0) = ∑ i ∈ range n, u i * x i^2 := by sc i hi; simp [mr hi]; ring
end
lemma hardy0 {f} (h : Sm f) : ∫ x, 1/‖x‖^2 * f x^2 ≤ 4 * kin f f := by
  have k : ∀ e : ℝ, 0 < e → ∫ x, (‖x‖^2+e)⁻¹ * f x^2 ≤ 4 * kin f f := fun e he => by
    --> e : ℝ;  he : 0 < e  ⊢ ∫ (x : Space), (‖x‖ ^ 2 + e)⁻¹ * f x ^ 2 ≤ 4 * kin f f
    let w : Space → ℝ := fun x => (‖x‖^2+e)⁻¹
    have c0 : CI fun x => ‖x‖^2+e := ci_nsq.add contDiff_const
    have c : CI w := ContDiff.inv c0 fun x => by positivity
    have t : Tem w := .of_bd c.continuous.measurable ⟨e⁻¹, fun x => by rw [abs_of_pos (by positivity)]; /-> x : Space  ⊢ w x ≤ e⁻¹ -/ exact inv_anti₀ he (by simp)⟩
    have d : ∀ j x, D j w x = -2 * x j * w x^2 := fun j x => by
      --> j : Fin 3;  x : Space  ⊢ D j w x = -2 * x.ofLp j * w x ^ 2
      refine (congrArg (· (ee j)) ((hasDerivAt_inv (x := ‖x‖^2+e) (by positivity)).comp_hasFDerivAt x (c0.df x).hasFDerivAt).fderiv).trans ?_
      --> ⊢ (-((‖x‖ ^ 2 + e) ^ 2)⁻¹ • fderiv ℝ (fun x => ‖x‖ ^ 2 + e) x) (ee j) = -2 * x.ofLp j * w x ^ 2
      show _ * D j (fun x => ‖x‖^2+e) x = _
      --> ⊢ -((‖x‖ ^ 2 + e) ^ 2)⁻¹ * D j (fun x => ‖x‖ ^ 2 + e) x = -2 * x.ofLp j * w x ^ 2
      rw [D_add ci_nsq contDiff_const, D_nsq, D_const]; simp only [w, inv_pow]; /-> ⊢ -((‖x‖ ^ 2 + e) ^ 2)⁻¹ * (2 * x.ofLp j + 0) = -2 * x.ofLp j * ((‖x‖ ^ 2 + e) ^ 2)⁻¹ -/ ring
    have dd : ∀ j x, D j (fun x => w x * (f x * f x)) x = -2 * (x j * (w x^2 * (f x * f x))) + 2 * (w x * (D j f x * f x)) := fun j x => by simp only [D_mul c (h.1.mul h.1), D_mul h.1 h.1, d]; /-> j : Fin 3;  x : Space  ⊢ -2 * x.ofLp j * w x ^ 2 * (f x * f x) + w x * (D j f x * f x + f x * D j f x) = -2 * (x.ofLp j * (w x ^ 2 * (f x * f x))) + 2 * (w x * (D j f x * f x)) -/ ring
    have s : Sm fun x => w x * (f x * f x) := ⟨c.mul (h.1.mul h.1), t.mul (h.2.mul h.2), fun j => ((((mod_co j).mul (t.pow 2 (h.2.mul h.2))).smul _).add ((t.mul ((h.3 j).mul h.2)).smul _)).congr (dd j)⟩
    have := (HI.of (t.mul h.2.sq).int).le (((kinI h h).smul 4).add ((HI.sum univ fun j _ => (s.co j).intD j).smul 2)) fun x => by
      --> x : Space
      --> ⊢ w x * f x ^ 2 ≤ 4 * ∑ j, D j f x * D j f x + 2 * ∑ i, D i (fun x => x.ofLp i * (w x * (f x * f x))) x
      have ck : ∀ k : Fin 3, CI fun x => x k := fun k => by unfold CI; fun_prop
      simp only [D_mul (ck _) s.1, dd, D_co, if_true, Fin.sum_univ_three]
      have a : w x * ‖x‖^2 ≤ 1 := by rw [inv_mul_le_iff₀ (by positivity)]; /-> ⊢ ‖x‖ ^ 2 ≤ (‖x‖ ^ 2 + e) * 1 -/ linarith
      have b := mul_le_mul_of_nonneg_left a (show 0 ≤ w x * f x^2 by positivity)
      --> b : w x * f x ^ 2 * (w x * ‖x‖ ^ 2) ≤ w x * f x ^ 2 * 1  ⊢ (long)
      have q := fun j => sq_nonneg (2 * D j f x + x j * w x * f x)
      --> q : ∀ (j : Fin 3), 0 ≤ (2 * D j f x + x.ofLp j * w x * f x) ^ 2  ⊢ (long)
      rw [nsq] at b; /-> b : w x * f x ^ 2 * (w x * (x.ofLp 0 ^ 2 + x.ofLp 1 ^ 2 + x.ofLp 2 ^ 2)) ≤ w x * f x ^ 2 * 1  ⊢ (long) -/ linear_combination 5 * b + q 0 + q 1 + q 2
    --> this : ∫ (x : Space), w x * f x ^ 2 ≤ 4 * kin f f + 2 * ∑ i, 0
    simpa using this
  have m := h.2.1
  --> m : Measurable f
  refine le_of_tendsto (x := nhdsWithin (0:ℝ) (Set.Ioi 0)) (tendsto_integral_filter_of_dominated_convergence _ (.of_forall fun e => by apply Measurable.aestronglyMeasurable; fun_prop) (eventually_nhdsWithin_of_forall fun e (he : 0 < e) => (ae_ne' 0).mono fun x hx => ?_) ((sing_pow 2 le_rfl).int h.2.sq 0) ((ae_ne' 0).mono fun x hx => ?_)) (eventually_nhdsWithin_of_forall k)
  --> e : ℝ;  he : 0 < e;  x : Space;  hx : x ≠ 0
  --> ⊢ ‖(‖x‖ ^ 2 + e)⁻¹ * f x ^ 2‖ ≤ 1 / ‖x - 0‖ ^ 2 * f x ^ 2
  · rw [Real.norm_of_nonneg (by positivity), sub_zero, one_div]; gcongr; /-> ⊢ ‖x‖ ^ 2 ≤ ‖x‖ ^ 2 + e -/ linarith
  --> x : Space;  hx : x ≠ 0
  --> ⊢ Filter.Tendsto (fun n => (‖x‖ ^ 2 + n)⁻¹ * f x ^ 2) (nhdsWithin 0 (Set.Ioi 0)) (nhds (1 / ‖x‖ ^ 2 * f x ^ 2))
  · have : ContinuousAt (fun e : ℝ => (‖x‖^2+e)⁻¹ * f x^2) 0 := by fun_prop (disch := simpa)
    simpa using this.tendsto.mono_left nhdsWithin_le_nhds
lemma hardy {f} (h : Sm f) (c : Space) : ∫ x, 1/‖x-c‖^2 * f x^2 ≤ 4 * kin f f := by
  have := hardy0 (h.shift (-c))
  --> this : ∫ (x : Space), 1 / ‖x‖ ^ 2 * f (x - -c) ^ 2 ≤ 4 * kin (fun x => f (x - -c)) fun x => f (x - -c)
  rw [← integral_sub_right_eq_self _ c] at this
  --> this : ∫ (x : Space), 1 / ‖x - c‖ ^ 2 * f (x - c - -c) ^ 2 ∂volume ≤ …
  simp only [kin, ip, D_shift, fun j => integral_sub_right_eq_self (μ := volume) (fun x => D j f x * D j f x) (-c)] at this
  --> this : ∫ (x : Space), 1 / ‖x - c‖ ^ 2 * f (x - c - -c) ^ 2 ∂volume ≤ 4 * ∑ j, ∫ (x : Space), D j f x * D j f x
  simpa [kin, ip] using this
lemma dtn (l : ℕ) {r s : ℝ} (hr : 0 < r) (hs : r < s) {u v : ℝ → ℝ} (d : ∀ t, HasDerivAt u (v t) t) (c : Continuous v) : u s * flux l s (u s) (dtnA l r s (u r) (u s)) - u r * flux l r (u r) (dtnA l r s (u r) (u s)) ≤ ∫ t in r..s, (t^2 * v t^2 + l*(l+1)*u t^2) := by
  have cu : Continuous u := continuous_iff_continuousAt.2 fun t => (d t).continuousAt
  have e : dtnA l r s (u r) (u s) * (s^(2*l+1)-r^(2*l+1)) = s^(l+1)*u s - r^(l+1)*u r := div_mul_cancel₀ _ (sub_pos.2 (pow_lt_pow_left₀ hs hr.le (by omega))).ne'
  generalize dtnA l r s (u r) (u s) = a at *
  --> a : ℝ;  e : a * (s ^ (2 * l + 1) - r ^ (2 * l + 1)) = s ^ (l + 1) * u s - r ^ (l + 1) * u r
  --> ⊢ u s * flux l s (u s) a - u r * flux l r (u r) a ≤ ∫ (t : ℝ) in r..s, t ^ 2 * v t ^ 2 + ↑l * (↑l + 1) * u t ^ 2
  have s0 := hr.trans hs
  --> s0 : 0 < s
  let w : ℝ → ℝ := fun t => (a*t^(2*l+1) + (r^(l+1)*u r - a*r^(2*l+1)))/t^(l+1)
  have wr : w r = u r := by rw [div_eq_iff (by positivity)]; /-> ⊢ a * r ^ (2 * l + 1) + (r ^ (l + 1) * u r - a * r ^ (2 * l + 1)) = u r * r ^ (l + 1) -/ ring
  have ws : w s = u s := by rw [div_eq_iff (by positivity)]; /-> ⊢ a * s ^ (2 * l + 1) + (r ^ (l + 1) * u r - a * r ^ (2 * l + 1)) = u s * s ^ (l + 1) -/ linear_combination e
  have dw : ∀ t, 0 < t → HasDerivAt w (flux l t (w t) a / t^2) t := fun t ht =>
    ((((hasDerivAt_pow _ t).const_mul a).add_const _).fun_div (hasDerivAt_pow _ t) (by positivity)).congr_deriv (by simp only [w, flux, Nat.add_sub_cancel]; push_cast; field_simp; /-> t : ℝ;  ht : 0 < t  ⊢ (a * (2 * ↑l + 1) * t ^ (2 * l) * t ^ (l + 1) - (a * t ^ (2 * l + 1) + (r ^ (l + 1) * u r - a * r ^ (2 * l + 1))) * (↑l + 1) * t ^ l) * t ^ 2 = t ^ (l + 1) * (a * (2 * ↑l + 1) * (t ^ (l + 1)) ^ 2 - (a * t ^ (2 * l + 1) + (r ^ (l + 1) * u r - a * r ^ (2 * l + 1))) * (↑l + 1) * t) -/ ring)
  clear_value w
  have dp : ∀ t, 0 < t → HasDerivAt (fun t => flux l t (w t) a) (l*(l+1)*w t) t := fun t ht =>
    (((hasDerivAt_pow (l+1) t).const_mul ((2*l+1)*a)).fun_sub (((hasDerivAt_id' t).const_mul (l+1:ℝ)).fun_mul (dw t ht))).congr_deriv (by simp only [flux, Nat.add_sub_cancel]; push_cast; field_simp; /-> t : ℝ;  ht : 0 < t  ⊢ (2 * ↑l + 1) * a * t ^ l * t - (w t * t + ((2 * ↑l + 1) * a * t ^ (l + 1) - (↑l + 1) * w t * t)) = ↑l * w t * t -/ ring)
  have G := fun t ht => (dp t ht).fun_mul (((d t).const_mul 2).fun_sub (dw t ht))
  --> G : ∀ (t : ℝ), 0 < t → HasDerivAt (fun i => flux l i (w i) a * (2 * u i - w i)) (↑l * (↑l + 1) * w t * (2 * u t - w t) + flux l t (w t) a * (2 * v t - flux l t (w t) a / t ^ 2)) t
  refine le_trans (le_of_eq ?_) (intervalIntegral.sub_le_integral_of_hasDeriv_right_of_le hs.le (fun t ht => (G t (hr.trans_le ht.1)).continuousAt.continuousWithinAt) (fun t ht => (G t (hr.trans ht.1)).hasDerivWithinAt) (Continuous.integrableOn_Icc (by fun_prop)) fun t ht => ?_)
  --> ⊢ … = flux l s (w s) a * (2 * u s - w s) - flux l r (w r) a * (2 * u r - w r)
  · rw [wr, ws]; /-> ⊢ … = flux l s (u s) a * (2 * u s - u s) - flux l r (u r) a * (2 * u r - u r) -/ ring
  --> t : ℝ;  ht : t ∈ Set.Ioo r s
  --> ⊢ ↑l * (↑l + 1) * w t * (2 * u t - w t) + flux l t (w t) a * (2 * v t - flux l t (w t) a / t ^ 2) ≤ …
  · have := hr.trans ht.1
    --> this : 0 < t
    obtain ⟨q, hq⟩ : ∃ q, flux l t (w t) a = q * t^2 := ⟨_, (div_mul_cancel₀ _ (by positivity)).symm⟩
    rw [hq, mul_div_cancel_right₀ _ (by positivity)]
    --> ⊢ ↑l * (↑l + 1) * w t * (2 * u t - w t) + q * t ^ 2 * (2 * v t - q) ≤ t ^ 2 * v t ^ 2 + ↑l * (↑l + 1) * u t ^ 2
    linear_combination (by positivity : 0 ≤ t^2*(v t-q)^2 + l*(l+1)*(u t-w t)^2)
lemma interp (w : ℝ) (l : ℕ) {r s : ℝ} (hr : 0 < r) (hs : r < s) {u v : ℝ → ℝ} (d : ∀ t, HasDerivAt u (v t) t) (c : Continuous v) : w * ∫ t in r..s, u t^2 ≤ (s-r) * ((w+|w|/4)*u r^2 + 5*|w| * ((s-r)/r^2 * ∫ t in r..s, (t^2 * v t^2 + l*(l+1)*u t^2))) := by
  have cu : Continuous u := continuous_iff_continuousAt.2 fun t => (d t).continuousAt
  rw [← intervalIntegral.integral_const_mul, ← smul_eq_mul (s-r), ← intervalIntegral.integral_const]
  --> ⊢ ∫ (x : ℝ) in r..s, w * u x ^ 2 ≤ ∫ (x : ℝ) in r..s, (w + |w| / 4) * u r ^ 2 + …
  refine intervalIntegral.integral_mono_on_of_le_Ioo hs.le (Continuous.intervalIntegrable (by fun_prop) _ _) (by simp) fun t ht => ?_
  --> t : ℝ;  ht : t ∈ Set.Ioo r s  ⊢ w * u t ^ 2 ≤ …
  have a := dtn 0 hr ht.1 d c; have p := sub_pos.2 ht.1; have t0 := hr.trans ht.1
  --> a : u t * flux 0 t (u t) (dtnA 0 r t (u r) (u t)) - u r * flux 0 r (u r) (dtnA 0 r t (u r) (u t)) ≤ ∫ (t : ℝ) in r..t, t ^ 2 * v t ^ 2 + ↑0 * (↑0 + 1) * u t ^ 2
  --> p : 0 < t - r;  t0 : 0 < t
  simp [flux, dtnA] at a
  --> a : u t * ((t * u t - r * u r) / (t - r) * t - t * u t) ≤ (∫ (t : ℝ) in r..t, t ^ 2 * v t ^ 2) + u r * ((t * u t - r * u r) / (t - r) * r - r * u r)
  have b : ∫ t in r..t, t^2*v t^2 ≤ ∫ t in r..s, (t^2 * v t^2 + l*(l+1)*u t^2) := (intervalIntegral.integral_mono_interval le_rfl ht.1.le ht.2.le (.of_forall fun x => by positivity) (Continuous.intervalIntegrable (by fun_prop) _ _)).trans (intervalIntegral.integral_mono_on hs.le (Continuous.intervalIntegrable (by fun_prop) _ _) (Continuous.intervalIntegrable (by fun_prop) _ _) fun x _ => le_add_of_nonneg_right (by positivity))
  have e : r*t/(t-r)*(u t-u r)^2 ≤ ∫ t in r..t, t^2*v t^2 := le_trans (le_of_eq (by field_simp; ring)) (sub_le_iff_le_add.2 a)
  have : (u t-u r)^2 ≤ (s-r)/r^2 * ∫ t in r..s, (t^2 * v t^2 + l*(l+1)*u t^2) := calc
    _ = (t-r)/(r*t) * (r*t/(t-r)*(u t-u r)^2) := by field_simp
    _ ≤ _ := by have := sub_pos.2 hs; /-> this : 0 < s - r -/ exact mul_le_mul (div_le_div₀ this.le (by linarith [ht.2]) (by positivity) (by nlinarith)) (e.trans b) (by positivity) (by positivity)
  rcases le_total 0 w with k | k
  --> k : 0 ≤ w
  · rw [abs_of_nonneg k]; /-> ⊢ w * u t ^ 2 ≤ (w + w / 4) * u r ^ 2 + 5 * w * … -/ linear_combination 5*w*this + mul_nonneg k (sq_nonneg (4*u t-5*u r))/4
  --> k : w ≤ 0
  · rw [abs_of_nonpos k]; have k := neg_nonneg.2 k; /-> k : 0 ≤ -w  ⊢ w * u t ^ 2 ≤ (w + -w / 4) * u r ^ 2 + 5 * -w * … -/ linear_combination 5 * mul_le_mul_of_nonneg_left this k + mul_nonneg k (sq_nonneg (4*u t-3*u r))/4 + 2 * mul_nonneg k (sq_nonneg (u t-u r))
section
variable {f : Space → ℝ} (c : Space)
def shl (f : Space → ℝ) (r : ℝ) (n : Space) : ℝ := f (c + r • n)
def dr (f : Space → ℝ) (r : ℝ) (n : Space) : ℝ := ∑ j, n j * D j f (c + r • n)
def UU (f : Space → ℝ) (a : ℕ) (r : ℝ) : ℝ := sI (shl c f r) (Ys a)
def UV (f : Space → ℝ) (a : ℕ) (r : ℝ) : ℝ := sI (dr c f r) (Ys a)
def En (f : Space → ℝ) (a : ℕ) (r s : ℝ) : ℝ := ∫ t in r..s, (t^2 * UV c f a t^2 + dg a*(dg a+1)*UU c f a t^2)
variable (h : CI f)
include h
lemma shl_ci (r) : CI (shl c f r) := ContDiff.comp h (by fun_prop)
lemma UU_c (a) : Continuous (UU c f a) := by have := h.continuous; /-> this : Continuous f -/ exact SI_cont (u := fun r n => shl c f r n * Ys a n) (by unfold shl; /-> ⊢ Continuous fun p => f (c + p.1 • p.2) * Ys a p.2 -/ fun_prop)
lemma UV_c (a) : Continuous (UV c f a) := by have := fun j => (ciD h j).continuous; /-> this : ∀ (j : Fin 3), Continuous (D j f) -/ exact SI_cont (u := fun r n => dr c f r n * Ys a n) (by unfold dr; /-> ⊢ Continuous fun p => (∑ j, p.2.ofLp j * D j f (c + p.1 • p.2)) * Ys a p.2 -/ fun_prop)
lemma nn_c : Continuous fun r => sI (shl c f r) (shl c f r) := by have := h.continuous; exact SI_cont (by unfold shl; /-> this : Continuous f  ⊢ Continuous fun p => f (c + p.1 • p.2) * f (c + p.1 • p.2) -/ fun_prop)
lemma tl_c : Continuous fun r => tail (shl c f r) := (nn_c c h).sub (continuous_finset_sum _ fun a _ => (UU_c c h a).pow 2)
lemma UU_d (a r) : HasDerivAt (UU c f a) (UV c f a r) r := by
  have := fun j => (ciD h j).continuous; have := h.continuous
  --> this✝ : ∀ (j : Fin 3), Continuous (D j f);  this : Continuous f
  obtain ⟨C, hC⟩ := ((isCompact_closedBall r 1).prod (isCompact_sphere (0:Space) 1)).exists_bound_of_continuousOn (f := fun p => dr c f p.1 p.2 * Ys a p.2) (Continuous.continuousOn (by unfold dr; fun_prop))
  --> C : ℝ;  hC : ∀ x ∈ Metric.closedBall r 1 ×ˢ Metric.sphere 0 1, ‖dr c f x.1 x.2 * Ys a x.2‖ ≤ C
  refine (hasDerivAt_integral_of_dominated_loc_of_deriv_le (μ := sg) (F := fun r (n : Sp) => shl c f r n * Ys a n) (F' := fun r (n : Sp) => dr c f r n * Ys a n) (bound := fun _ => C) (Metric.closedBall_mem_nhds r one_pos) (.of_forall fun r => (sp_int ((shl_ci c h r).continuous.mul (Ys_c a))).1) (sp_int ((shl_ci c h r).continuous.mul (Ys_c a))) (Continuous.aestronglyMeasurable (by unfold dr; fun_prop)) (.of_forall fun n t ht => hC (t, n) ⟨ht, n.2⟩) (integrable_const _) (.of_forall fun n t _ => ?_)).2
  --> n : ↑Sp;  t : ℝ;  x✝ : t ∈ Metric.closedBall r 1
  --> ⊢ HasDerivAt (fun x => shl c f x ↑n * Ys a ↑n) (dr c f t ↑n * Ys a ↑n) t
  refine HasDerivAt.mul_const (((h.df _).hasFDerivAt.comp_hasDerivAt t (((hasDerivAt_id' t).smul_const n.1).const_add c)).congr_deriv ?_) _
  --> ⊢ (fderiv ℝ f (c + t • ↑n)) (1 • ↑n) = dr c f t ↑n
  rw [show (1:ℝ) • n.1 = ∑ j, n.1 j • ee j by ext i; fin_cases i <;> simp [ee, Fin.sum_univ_three]]; /-> ⊢ (fderiv ℝ f (c + t • ↑n)) (∑ j, (↑n).ofLp j • ee j) = dr c f t ↑n -/ simp [dr, D]
lemma shell_en (F : Facts) (r : ℝ) : ∑ a ∈ range 64, (r^2 * UV c f a r^2 + dg a*(dg a+1)*UU c f a r^2) + 72 * tail (shl c f r) ≤ r^2 * SI fun n => ∑ j, D j f (c + r • n) * D j f (c + r • n) := by
  have := fun j => (ciD h j).continuous
  --> this : ∀ (j : Fin 3), Continuous (D j f)
  have cd : Continuous (dr c f r) := by unfold dr; /-> ⊢ Continuous fun n => ∑ j, n.ofLp j * D j f (c + r • n) -/ fun_prop
  have a := ang F (shl_ci c h r); have b := mul_nonneg (sq_nonneg r) (tail_pos F cd)
  --> a : ∑ a ∈ range 64, ↑(dg a) * (↑(dg a) + 1) * sI (shl c f r) (Ys a) ^ 2 + 72 * tail (shl c f r) ≤ sE (shl c f r) (shl c f r)
  --> b : 0 ≤ r ^ 2 * tail (dr c f r)
  have d : ∀ j n, D j (shl c f r) n = r * D j f (c + r • n) := fun j n => (congrArg (· (ee j)) ((h.df _).hasFDerivAt.comp n (((hasFDerivAt_id (𝕜 := ℝ) n).const_smul r).const_add c)).fderiv).trans (by simp [D])
  have := Tg_c (shl_ci c h r)
  --> this : ∀ (j : Fin 3), Continuous (Tg j (shl c f r))
  have e : (r^2 * SI fun n => ∑ j, D j f (c + r • n) * D j f (c + r • n)) = r^2 * sI (dr c f r) (dr c f r) + sE (shl c f r) (shl c f r) := by
    simp only [sE, sI, ← SI_smul]; rw [← SI_sum _ fun _ => by fun_prop, ← SI_add (by fun_prop) (by fun_prop)]
    --> ⊢ (SI fun x => r ^ 2 * ∑ j, D j f (c + r • x) * D j f (c + r • x)) = SI fun x => r ^ 2 * (dr c f r x * dr c f r x) + ∑ i, Tg i (shl c f r) x * Tg i (shl c f r) x
    refine SI_congr fun n hn => ?_
    --> n : Space;  hn : ‖n‖ = 1
    --> ⊢ r ^ 2 * ∑ j, D j f (c + r • n) * D j f (c + r • n) = r ^ 2 * (dr c f r n * dr c f r n) + ∑ i, Tg i (shl c f r) n * Tg i (shl c f r) n
    linear_combination (norm := skip) -(r * dr c f r n)^2 * unit_sq hn
    --> ⊢ … + -(r * dr c f r n) ^ 2 * 1 - (… + -(r * dr c f r n) ^ 2 * (n.ofLp 0 ^ 2 + n.ofLp 1 ^ 2 + n.ofLp 2 ^ 2)) = 0
    simp only [Tg, Er, d, dr, Fin.sum_univ_three]; ring
  rw [tail] at b; simp only [e, sum_add_distrib, ← mul_sum, UU, UV]; /-> b : 0 ≤ r ^ 2 * (sI (dr c f r) (dr c f r) - ∑ a ∈ range 64, sI (dr c f r) (Ys a) ^ 2)  ⊢ r ^ 2 * ∑ i ∈ range 64, sI (dr c f r) (Ys i) ^ 2 + ∑ x ∈ range 64, ↑(dg x) * (↑(dg x) + 1) * sI (shl c f r) (Ys x) ^ 2 + 72 * tail (shl c f r) ≤ r ^ 2 * sI (dr c f r) (dr c f r) + sE (shl c f r) (shl c f r) -/ linarith
omit h in
lemma cells_en (F : Facts) (h : Sm f) (p : ℕ → ℝ) (n) (p0 : 0 < p 0) (m : ∀ j < n, p j < p (j+1)) : ∑ a ∈ range 64, ∑ j ∈ range n, En c f a (p j) (p (j+1)) + 72 * ∑ j ∈ range n, (∫ r in p j..p (j+1), tail (shl c f r)) ≤ kin f f := by
  have c1 := UU_c c h.1; have c2 := UV_c c h.1; have c3 := tl_c c h.1
  --> c1 : ∀ (a : ℕ), Continuous (UU c f a);  c2 : ∀ (a : ℕ), Continuous (UV c f a)
  --> c3 : Continuous fun r => tail (shl c f r)
  obtain ⟨I, e⟩ := polar (kinI h h).1 c
  --> I : IntegrableOn (fun r => r ^ 2 * SI fun n => ∑ j, D j f (c + r • n) * D j f (c + r • n)) (Set.Ioi 0) volume
  --> e : ∫ (x : Space), ∑ j, D j f x * D j f x = ∫ (r : ℝ) in Set.Ioi 0, r ^ 2 * SI fun n => ∑ j, D j f (c + r • n) * D j f (c + r • n)
  unfold En
  --> ⊢ (∑ a ∈ range 64, ∑ j ∈ range n, ∫ (t : ℝ) in p j..p (j + 1), t ^ 2 * UV c f a t ^ 2 + ↑(dg a) * (↑(dg a) + 1) * UU c f a t ^ 2) + … ≤ kin f f
  rw [sum_congr rfl fun a _ => intervalIntegral.sum_integral_adjacent_intervals fun _ _ => Continuous.intervalIntegrable (by fun_prop) _ _, intervalIntegral.sum_integral_adjacent_intervals fun _ _ => c3.intervalIntegrable _ _, ← intervalIntegral.integral_finset_sum fun _ _ => Continuous.intervalIntegrable (by fun_prop) _ _, ← intervalIntegral.integral_const_mul, ← intervalIntegral.integral_add (Continuous.intervalIntegrable (by fun_prop) _ _) ((c3.const_mul _).intervalIntegrable _ _), intervalIntegral.integral_of_le (mono_of m (Nat.zero_le n) le_rfl), ← (kinI h h).2, e]
  --> ⊢ ∫ (x : ℝ) in Set.Ioc (p 0) (p n), ∑ i ∈ range 64, (x ^ 2 * UV c f i x ^ 2 + ↑(dg i) * (↑(dg i) + 1) * UU c f i x ^ 2) + 72 * tail (shl c f x) ∂volume ≤ ∫ (r : ℝ) in Set.Ioi 0, r ^ 2 * SI fun n => ∑ j, D j f (c + r • n) * D j f (c + r • n)
  have s : Set.Ioc (p 0) (p n) ⊆ Set.Ioi 0 := fun x m => p0.trans m.1
  exact (setIntegral_mono (Continuous.integrableOn_Ioc (Continuous.add (by fun_prop) (c3.const_mul _))) (I.mono_set s) fun r => shell_en c h.1 F r).trans (setIntegral_mono_set I (.of_forall fun r => mul_nonneg (sq_nonneg r) (SI_pos fun _ _ => sum_nonneg fun _ _ => mul_self_nonneg _)) (.of_forall s))
end
def WW (A : ℕ) (r : ℝ) : ℝ := -GS A 1 r + dl A/(r^2+ep A) - GS A 3 r
section
variable (F : Facts) {A : ℕ} (hA : A < 2) {f : Space → ℝ}
include F hA
lemma WW_le {r : ℝ} (hr : 0 < r) : r^2 * WW A r ≤ th3 A + ∑ j ∈ range (nc A), (Set.Ico (rc A j) (rc A (j+1))).indicator (fun _ => wc A j) r := by
  obtain ⟨p0, -, -, t3, d0, e0⟩ := F_rpos F A hA
  --> p0 : 0 < rc A 0;  t3 : 0 ≤ th3 A;  d0 : 0 < dl A;  e0 : 0 < ep A
  have C := F_rcell F A hA
  --> C : ∀ j < nc A, rc A j < rc A (j + 1) ∧ 0 ≤ th3 A ∧ wc A j ≤ 72 * (th1 A + th2 A) ∧ 5 * |wc A j| * (rc A (j + 1) - rc A j) ^ 2 / rc A j ^ 2 ≤ th2 A ∧ ∀ i < 1000, wcell A (pt (rc A j) (rc A (j + 1)) 999 0 i) (pt (rc A j) (rc A (j + 1)) 999 0 (i + 1)) ≤ th3 A + wc A j
  have P : ∀ j ≤ nc A, 0 ≤ rc A j := fun j h => p0.le.trans (mono_of (fun j h => (C j h).1) (Nat.zero_le _) h)
  have mm := @mono_of _ _ fun j h => (C j h).1
  --> mm : ∀ {i j : ℕ}, i ≤ j → j ≤ nc A → rc A i ≤ rc A j
  have k : ∀ {lo hi}, 0 ≤ lo → lo ≤ r → r ≤ hi → r^2 * WW A r ≤ wcell A lo hi := fun {lo hi} z u v => by
    --> lo hi : ℝ;  z : 0 ≤ lo;  u : lo ≤ r;  v : r ≤ hi  ⊢ r ^ 2 * WW A r ≤ wcell A lo hi
    have : dl A/(r^2+ep A) ≤ dl A/(lo^2+ep A) := by gcongr
    refine le_trans (mul_le_mul_of_nonneg_left (le_max_of_le_right ?_) (sq_nonneg r)) (mul_le_mul_of_nonneg_right (by gcongr) (le_max_left _ _))
    --> ⊢ WW A r ≤ ∑ t ∈ range (nV A), ghi (-vc A t) (ve A t) lo hi + dl A / (lo ^ 2 + ep A) + ∑ t ∈ range (ln A 3), ghi (-lc A 3 t) (lx A 3 t) lo hi
    unfold WW nV vc ve; /-> ⊢ -GS A 1 r + dl A / (r ^ 2 + ep A) - GS A 3 r ≤ ∑ t ∈ range (ln A 1), ghi (-lc A 1 t) (lx A 1 t) lo hi + dl A / (lo ^ 2 + ep A) + … -/ linarith [GS_lo F hA 1 (by simp) z u v, GS_lo F hA 3 (by simp) z u v]
  rcases lt_or_ge r (rc A 0) with a | a
  --> a : r < rc A 0
  · obtain ⟨i, hi, z, u, v⟩ := pt_cover 999 0 hr.le a
    --> i : ℕ;  hi : i < 999 + 1;  z : 0 ≤ pt 0 (rc A 0) 999 0 i;  u : pt 0 (rc A 0) 999 0 i ≤ r
    --> v : r ≤ pt 0 (rc A 0) 999 0 (i + 1)
    rw [sum_eq_zero fun j hj => Set.indicator_of_notMem (fun m => by linarith [m.1, mm (Nat.zero_le j) (mr hj).le]) _]; /-> ⊢ r ^ 2 * WW A r ≤ th3 A + 0 -/ linarith [k z u v, (F_rends F A hA).1 i hi]
  --> a : rc A 0 ≤ r
  rcases lt_or_ge r (rc A (nc A)) with b | b
  --> b : r < rc A (nc A)
  · obtain ⟨j, hj, a, b⟩ := cover _ _ a b
    --> j : ℕ;  hj : j < nc A;  a : rc A j ≤ r;  b : r < rc A (j + 1)
    obtain ⟨i, hi, z, u, v⟩ := pt_cover 999 0 a b
    --> i : ℕ;  hi : i < 999 + 1;  z : rc A j ≤ pt (rc A j) (rc A (j + 1)) 999 0 i
    --> u : pt (rc A j) (rc A (j + 1)) 999 0 i ≤ r;  v : r ≤ pt (rc A j) (rc A (j + 1)) 999 0 (i + 1)
    rw [sum_eq_single_of_mem j (mem_range.2 hj) fun n hn e => Set.indicator_of_notMem (fun m => by
      --> n : ℕ;  hn : n ∈ range (nc A);  e : n ≠ j;  m : r ∈ Set.Ico (rc A n) (rc A (n + 1))  ⊢ False
      rcases e.lt_or_gt with k | k
      --> k : n < j
      · linarith [m.2, mm (i := n+1) k hj.le]
      --> k : j < n
      · linarith [m.1, mm (i := j+1) k (mr hn).le]) _, Set.indicator_of_mem (Set.mem_Ico.2 ⟨a, b⟩)]
    --> ⊢ r ^ 2 * WW A r ≤ th3 A + wc A j
    linarith [k ((P j hj.le).trans z) u v, (C j hj).2.2.2.2 i hi]
  --> b : rc A (nc A) ≤ r
  have z := P _ le_rfl
  --> z : 0 ≤ rc A (nc A)
  have : dl A/(r^2+ep A) ≤ dl A/(rc A (nc A)^2+ep A) := by gcongr
  have e := (F_rends F A hA).2; simp only [nV, vc, ve, abs_neg] at e
  --> e : ∑ t ∈ range (ln A 1), |lc A 1 t| * exp (-lx A 1 t * rc A (nc A) ^ 2) + dl A / (rc A (nc A) ^ 2 + ep A) ≤ ∑ t ∈ range (ln A 3), if lx A 3 t = 0 then lc A 3 t else -(|lc A 3 t| * exp (-lx A 3 t * rc A (nc A) ^ 2))
  have : WW A r ≤ 0 := by unfold WW; /-> ⊢ -GS A 1 r + dl A / (r ^ 2 + ep A) - GS A 3 r ≤ 0 -/ linarith [(abs_le.1 (GS_abs F hA 1 (by simp) z b)).1, GS_far F hA 3 (by simp) z b]
  rw [sum_eq_zero fun j hj => Set.indicator_of_notMem (fun m => by linarith [m.2, mm (i := j+1) (mr hj) le_rfl]) _]; nlinarith [sq_nonneg r]
lemma rem_cells (h : Sm f) (o : ∀ a < 64, ∀ e ∈ range (nb A (dg a)), kin f (X3 A a e) = 0) : ∑ j ∈ range (nc A), wc A j * (∫ r in rc A j..rc A (j+1), sI (shl (cA A) f r) (shl (cA A) f r)) ≤ (th1 A + th2 A) * kin f f := by
  obtain ⟨p0, t1, t2, -⟩ := F_rpos F A hA
  --> p0 : 0 < rc A 0;  t1 : 0 ≤ th1 A;  t2 : 0 ≤ th2 A
  have C := F_rcell F A hA
  --> C : ∀ j < nc A, rc A j < rc A (j + 1) ∧ 0 ≤ th3 A ∧ wc A j ≤ 72 * (th1 A + th2 A) ∧ 5 * |wc A j| * (rc A (j + 1) - rc A j) ^ 2 / rc A j ^ 2 ≤ th2 A ∧ ∀ i < 1000, wcell A (pt (rc A j) (rc A (j + 1)) 999 0 i) (pt (rc A j) (rc A (j + 1)) 999 0 (i + 1)) ≤ th3 A + wc A j
  have M := fun j h => (C j h).1
  --> M : ∀ j < nc A, rc A j < rc A (j + 1)
  have P : ∀ j ≤ nc A, 0 < rc A j := fun j h => p0.trans_le (mono_of M (Nat.zero_le _) h)
  let x : ℕ → ℕ → ℝ := fun a i => UU (cA A) f a (rc A i)
  let d : ℕ → ℕ → ℝ := fun a e => ∑ i ∈ range (nc A+1), x a i * dM A (dg a) e i
  let R : ℕ → ℝ → ℝ := fun a r => ∑ e ∈ range (nb A (dg a)), d a e * Xr A (dg a) e r
  have ap : ∀ {a e}, a ∈ range 64 → e ∈ range (nb A (dg a)) → 0 < al A (dg a) e := fun a e => al_pos F hA (dg8 _ (mr a)) e
  have sX : ∀ a ∈ range 64, ∀ e ∈ range (nb A (dg a)), Sm (X3 A a e) := fun a ha e he => X3_sm (mr ha) (ap ha he)
  have eR : ∀ a, lf (cA A) (R a) a = fun x => ∑ e ∈ range (nb A (dg a)), d a e * X3 A a e x := fun a => lf_comb _ _ _ _ _
  have sR : ∀ a ∈ range 64, Sm (lf (cA A) (R a) a) := fun a ha => eR a ▸ smL.comb _ (sX a ha)
  have dR : ∀ a ∈ range 64, Dec (R a) := fun a ha => decL.comb _ fun e he => Xr_dec (ap ha he)
  have sS := smL.sum sR; have sG := smL.add h sS
  --> sS : Sm fun x => ∑ i ∈ range 64, lf (cA A) (R i) i x
  --> sG : Sm fun x => f x + ∑ i ∈ range 64, lf (cA A) (R i) i x
  set g := fun x => f x + ∑ a ∈ range 64, lf (cA A) (R a) a x with hg
  have kg : kin g g = kin f f + ∑ a ∈ range 64, 2 * ∑ e ∈ range (nb A (dg a)), d a e * ∑ k ∈ range (nb A (dg a)), d a k * YX A (dg a) e k := by
    rw [kinF.add2 h sS, kinF.suml sR sS, kinF.symm f (fun x => ∑ a ∈ range 64, lf (cA A) (R a) a x), kinF.suml sR h, sum_eq_zero fun a ha => by rw [kinF.symm, eR, kinF.combr _ (sX a ha) h]; exact sum_eq_zero fun e he => by rw [o a (mr ha) e he, mul_zero], mul_zero, add_zero]
    --> ⊢ (kin f f + ∑ i ∈ range 64, kin (lf (cA A) (R i) i) fun x => ∑ i ∈ range 64, lf (cA A) (R i) i x) = …
    congr 1; sc a ha; rw [eR a, kinF.combl _ (sX a ha) sS, mul_sum]; sc e he
    --> a : ℕ;  ha : a ∈ range 64;  e : ℕ;  he : e ∈ range (nb A (dg a))
    --> ⊢ (d a e * kin (X3 A a e) …) = 2 * (d a e * …)
    rw [X3_kin (mr ha) (ap ha he) sS, ipF.symm, Y3, ipF.suml (fun b hb => (sR b hb).2) ((Yr_dec (ap ha he)).lf _ _), sum_congr rfl fun b hb => lf_ip F (dR b hb) (Yr_dec (ap ha he)) _ (mr hb) (mr ha), sum_ite_eq', if_pos ha, riF.symm, riF.combr _ (fun e he => Xr_dec (ap ha he)) (Yr_dec (ap ha he)), mul_left_comm]
    --> ⊢ 2 * (d a e * ∑ i ∈ range (nb A (dg a)), d a i * ri (Yr A (dg a) e) (Xr A (dg a) i)) = …
    congr 2; sc k hk; /-> k : ℕ;  hk : k ∈ range (nb A (dg a))  ⊢ d a k * ri (Yr A (dg a) e) (Xr A (dg a) k) = d a k * YX A (dg a) e k -/ rw [YX_eq (ap ha he) (ap ha hk)]
  have eg : ∀ r, 0 < r → ∀ n : Space, ‖n‖ = 1 → shl (cA A) g r n = shl (cA A) f r n + ∑ a ∈ range 64, R a r * Ys a n := fun r hr n hn => by simp only [shl, hg, lf_pol _ _ _ hr hn]
  have cY := fun r => ciL.comb (s := range 64) (fun a => R a r) fun a _ => Ys_ci a
  --> cY : ∀ (r : ℝ), CI fun x => ∑ i ∈ range 64, R i r * Ys i x
  have ug : ∀ r, 0 < r → ∀ a ∈ range 64, sI (shl (cA A) g r) (Ys a) = sI (shl (cA A) f r) (Ys a) + R a r := fun r hr a ha => by
    --> r : ℝ;  hr : 0 < r;  a : ℕ;  ha : a ∈ range 64
    --> ⊢ sI (shl (cA A) g r) (Ys a) = sI (shl (cA A) f r) (Ys a) + R a r
    rw [← Ys_coef F (fun a => R a r) (mr ha), ← sIF.addl (shl_ci _ h.1 r) (cY r) (Ys_ci a)]; /-> ⊢ sI (shl (cA A) g r) (Ys a) = sI (fun x => shl (cA A) f r x + ∑ i ∈ range 64, R i r * Ys i x) (Ys a) -/ exact SI_congr fun n hn => by rw [eg r hr n hn]
  have tg : ∀ r, 0 < r → tail (shl (cA A) g r) = tail (shl (cA A) f r) := fun r hr => by
    --> r : ℝ;  hr : 0 < r  ⊢ tail (shl (cA A) g r) = tail (shl (cA A) f r)
    rw [tail_eq F (shl_ci _ sG.1 r).continuous, tail_eq F (shl_ci _ h.1 r).continuous]; refine SI_congr fun n hn => ?_
    --> n : Space;  hn : ‖n‖ = 1
    --> ⊢ rest (shl (cA A) g r) n * rest (shl (cA A) g r) n = rest (shl (cA A) f r) n * rest (shl (cA A) f r) n
    unfold rest; rw [sum_congr rfl fun a ha => by rw [ug r hr a ha, add_mul], sum_add_distrib, eg r hr n hn]; ring
  have E1 := cells_en (cA A) F sG _ _ p0 M; have E2 := cells_en (cA A) F h _ _ p0 M
  --> E1 : ∑ a ∈ range 64, ∑ j ∈ range (nc A), En (cA A) g a (rc A j) (rc A (j + 1)) + 72 * ∑ j ∈ range (nc A), ∫ (r : ℝ) in rc A j..rc A (j + 1), tail (shl (cA A) g r) ≤ kin g g
  --> E2 : ∑ a ∈ range 64, ∑ j ∈ range (nc A), En (cA A) f a (rc A j) (rc A (j + 1)) + 72 * ∑ j ∈ range (nc A), ∫ (r : ℝ) in rc A j..rc A (j + 1), tail (shl (cA A) f r) ≤ kin f f
  rw [sum_congr (s₁ := range (nc A)) rfl fun j hj => intervalIntegral.integral_congr fun r hr => tg r (by rw [Set.uIcc_of_le (M j (mr hj)).le] at hr; exact (P j (mr hj).le).trans_le hr.1), kg] at E1
  --> E1 : … + 72 * ∑ j ∈ range (nc A), ∫ (x : ℝ) in rc A j..rc A (j + 1), tail (shl (cA A) f x) ≤ kin f f + ∑ a ∈ range 64, 2 * ∑ e ∈ range (nb A (dg a)), d a e * ∑ k ∈ range (nb A (dg a)), d a k * YX A (dg a) e k
  have E3 : ∀ a ∈ range 64, ∑ j ∈ range (nc A), (wc A j+|wc A j|/4)*(rc A (j+1)-rc A j) * x a j^2 ≤ th1 A * (∑ j ∈ range (nc A), En (cA A) g a (rc A j) (rc A (j+1)) - 2 * ∑ e ∈ range (nb A (dg a)), d a e * ∑ k ∈ range (nb A (dg a)), d a k * YX A (dg a) e k) := fun a ha => by
    --> a : ℕ;  ha : a ∈ range 64
    --> ⊢ ∑ j ∈ range (nc A), (wc A j + |wc A j| / 4) * (rc A (j + 1) - rc A j) * x a j ^ 2 ≤ th1 A * (∑ j ∈ range (nc A), En (cA A) g a (rc A j) (rc A (j + 1)) - 2 * ∑ e ∈ range (nb A (dg a)), d a e * ∑ k ∈ range (nb A (dg a)), d a k * YX A (dg a) e k)
    have q : 0 ≤ QF (nc A+1) (x a) _ := F_rad F A hA (dg a) (dg8 a (mr ha)) (x a)
    --> q : 0 ≤ QF (nc A + 1) (x a) fun i k => th1 A * (∑ j ∈ range (nc A), (nod A (dg a) i (j + 1) * fl A (dg a) k j 1 - nod A (dg a) i j * fl A (dg a) k j 0) - 2 * ∑ e ∈ range (nb A (dg a)), dM A (dg a) e i * dY A (dg a) e k) - if i = k then if i < nc A then (wc A i + |wc A i| / 4) * (rc A (i + 1) - rc A i) else 0 else 0
    simp only [QF_sub, QF_smul, QF_sum, QF_mul, QF_diag] at q
    have sw : ∀ v : ℕ → ℝ, ∑ i ∈ range (nc A+1), x a i * ∑ e ∈ range (nb A (dg a)), dM A (dg a) e i * v e = ∑ e ∈ range (nb A (dg a)), d a e * v e := fun v => by simp only [d, mul_sum, sum_mul, mul_assoc]; /-> v : ℕ → ℝ  ⊢ ∑ x_1 ∈ range (nc A + 1), ∑ i ∈ range (nb A (dg a)), x a x_1 * (dM A (dg a) i x_1 * v i) = ∑ x_1 ∈ range (nb A (dg a)), ∑ x_2 ∈ range (nc A + 1), x a x_2 * (dM A (dg a) x_1 x_2 * v x_1) -/ exact sum_comm
    have n : ∀ j ≤ nc A, ∑ i ∈ range (nc A+1), x a i * nod A (dg a) i j = UU (cA A) g a (rc A j) := fun j hj => by
      --> j : ℕ;  hj : j ≤ nc A  ⊢ ∑ i ∈ range (nc A + 1), x a i * nod A (dg a) i j = UU (cA A) g a (rc A j)
      simp only [nod, mul_add, sum_add_distrib, sw]; rw [UU, ug _ (P j hj) a ha]; congr 1; simp [hj]; /-> ⊢ x a j = sI (shl (cA A) f (rc A j)) (Ys a) -/ rfl
    have l : ∀ j w, ∑ i ∈ range (nc A+1), x a i * fl A (dg a) i j w = flux (dg a) (rc A (j+w)) (∑ i ∈ range (nc A+1), x a i * nod A (dg a) i (j+w)) (dtnA (dg a) (rc A j) (rc A (j+1)) (∑ i ∈ range (nc A+1), x a i * nod A (dg a) i j) (∑ i ∈ range (nc A+1), x a i * nod A (dg a) i (j+1))) := fun j w => by
      --> j w : ℕ
      --> ⊢ ∑ i ∈ range (nc A + 1), x a i * fl A (dg a) i j w = flux (dg a) (rc A (j + w)) (∑ i ∈ range (nc A + 1), x a i * nod A (dg a) i (j + w)) (dtnA (dg a) (rc A j) (rc A (j + 1)) (∑ i ∈ range (nc A + 1), x a i * nod A (dg a) i j) (∑ i ∈ range (nc A + 1), x a i * nod A (dg a) i (j + 1)))
      simp only [fl, flux, dtnA, mul_sum, sum_mul, sum_div, ← sum_sub_distrib]; sc i hi; /-> i : ℕ;  hi : i ∈ range (nc A + 1)  ⊢ (long) -/ ring
    simp only [dY, sw, l, add_zero] at q
    refine le_trans (le_of_eq ?_) ((sub_nonneg.1 q).trans (mul_le_mul_of_nonneg_left (sub_le_sub_right (sum_le_sum fun j hj => ?_) _) t1))
    --> ⊢ … = ∑ i ∈ range (nc A + 1), (if i < nc A then (wc A i + |wc A i| / 4) * (rc A (i + 1) - rc A i) else 0) * x a i ^ 2
    · rw [sum_range_succ, if_neg (lt_irrefl _), zero_mul, add_zero]; sc j hj; /-> j : ℕ;  hj : j ∈ range (nc A)  ⊢ … = (if j < nc A then (wc A j + |wc A j| / 4) * (rc A (j + 1) - rc A j) else 0) * x a j ^ 2 -/ rw [if_pos (mr hj)]
    --> j : ℕ;  hj : j ∈ range (nc A)  ⊢ (long)
    · rw [n j (mr hj).le, n (j+1) (mr hj)]; /-> ⊢ UU (cA A) g a (rc A (j + 1)) * flux (dg a) (rc A (j + 1)) (UU (cA A) g a (rc A (j + 1))) (dtnA (dg a) (rc A j) (rc A (j + 1)) (UU (cA A) g a (rc A j)) (UU (cA A) g a (rc A (j + 1)))) - UU (cA A) g a (rc A j) * flux (dg a) (rc A j) (UU (cA A) g a (rc A j)) (dtnA (dg a) (rc A j) (rc A (j + 1)) (UU (cA A) g a (rc A j)) (UU (cA A) g a (rc A (j + 1)))) ≤ … -/ exact dtn _ (P j (mr hj).le) (M j (mr hj)) (UU_d _ sG.1 a) (UV_c _ sG.1 a)
  have E4 : ∀ j ∈ range (nc A), wc A j * (∫ r in rc A j..rc A (j+1), sI (shl (cA A) f r) (shl (cA A) f r)) ≤ 72*(th1 A+th2 A) * (∫ r in rc A j..rc A (j+1), tail (shl (cA A) f r)) + ∑ a ∈ range 64, ((wc A j+|wc A j|/4)*(rc A (j+1)-rc A j) * x a j^2 + th2 A * En (cA A) f a (rc A j) (rc A (j+1))) := fun j hj => by
    --> j : ℕ;  hj : j ∈ range (nc A)
    --> ⊢ … ≤ (72 * (th1 A + th2 A) * ∫ (r : ℝ) in rc A j..rc A (j + 1), tail (shl (cA A) f r)) + ∑ a ∈ range 64, ((wc A j + |wc A j| / 4) * (rc A (j + 1) - rc A j) * x a j ^ 2 + th2 A * En (cA A) f a (rc A j) (rc A (j + 1)))
    obtain ⟨m, w0, w1, w2, -⟩ := C j (mr hj)
    --> m : rc A j < rc A (j + 1);  w0 : 0 ≤ th3 A;  w1 : wc A j ≤ 72 * (th1 A + th2 A)
    --> w2 : 5 * |wc A j| * (rc A (j + 1) - rc A j) ^ 2 / rc A j ^ 2 ≤ th2 A
    have c1 := UU_c (cA A) h.1
    --> c1 : ∀ (a : ℕ), Continuous (UU (cA A) f a)
    have : ∀ r, sI (shl (cA A) f r) (shl (cA A) f r) = tail (shl (cA A) f r) + ∑ a ∈ range 64, UU (cA A) f a r^2 := fun r => (sub_add_cancel _ _).symm
    simp only [this]; rw [intervalIntegral.integral_add ((tl_c _ h.1).intervalIntegrable _ _) (Continuous.intervalIntegrable (by fun_prop) _ _), intervalIntegral.integral_finset_sum fun _ _ => Continuous.intervalIntegrable (by fun_prop) _ _, mul_add, mul_sum]
    --> ⊢ (wc A j * ∫ (x : ℝ) in rc A j..rc A (j + 1), tail (shl (cA A) f x)) + ∑ i ∈ range 64, wc A j * ∫ (x : ℝ) in rc A j..rc A (j + 1), UU (cA A) f i x ^ 2 ≤ …
    refine add_le_add (mul_le_mul_of_nonneg_right w1 (intervalIntegral.integral_nonneg m.le fun r _ => tail_pos F (shl_ci _ h.1 r).continuous)) (sum_le_sum fun a ha => ?_)
    --> a : ℕ;  ha : a ∈ range 64  ⊢ wc A j * ∫ (x : ℝ) in rc A j..rc A (j + 1), UU (cA A) f a x ^ 2 ≤ … + …
    have u := interp (wc A j) (dg a) (P j (mr hj).le) m (UU_d (cA A) h.1 a) (UV_c _ h.1 a)
    --> u : wc A j * ∫ (t : ℝ) in rc A j..rc A (j + 1), UU (cA A) f a t ^ 2 ≤ (rc A (j + 1) - rc A j) * ((wc A j + |wc A j| / 4) * UU (cA A) f a (rc A j) ^ 2 + 5 * |wc A j| * ((rc A (j + 1) - rc A j) / rc A j ^ 2 * ∫ (t : ℝ) in rc A j..rc A (j + 1), t ^ 2 * UV (cA A) f a t ^ 2 + ↑(dg a) * (↑(dg a) + 1) * UU (cA A) f a t ^ 2))
    have v := mul_le_mul_of_nonneg_right w2 (show 0 ≤ En (cA A) f a (rc A j) (rc A (j+1)) from intervalIntegral.integral_nonneg m.le fun r _ => by positivity)
    --> v : 5 * |wc A j| * (rc A (j + 1) - rc A j) ^ 2 / rc A j ^ 2 * En (cA A) f a (rc A j) (rc A (j + 1)) ≤ th2 A * En (cA A) f a (rc A j) (rc A (j + 1))
    rw [← En] at u; simp only [x]; /-> u : … ≤ (rc A (j + 1) - rc A j) * (… + 5 * |wc A j| * (… * En (cA A) f a (rc A j) (rc A (j + 1))))  ⊢ … ≤ … * UU (cA A) f a (rc A j) ^ 2 + … -/ linear_combination u + v
  have a := sum_le_sum E3; have b := sum_le_sum E4
  --> a : ∑ i ∈ range 64, ∑ j ∈ range (nc A), (wc A j + |wc A j| / 4) * (rc A (j + 1) - rc A j) * x i j ^ 2 ≤ ∑ i ∈ range 64, th1 A * (∑ j ∈ range (nc A), En (cA A) g i (rc A j) (rc A (j + 1)) - 2 * ∑ e ∈ range (nb A (dg i)), d i e * ∑ k ∈ range (nb A (dg i)), d i k * YX A (dg i) e k)
  --> b : ∑ i ∈ range (nc A), wc A i * ∫ (r : ℝ) in rc A i..rc A (i + 1), sI (shl (cA A) f r) (shl (cA A) f r) ≤ ∑ i ∈ range (nc A), ((72 * (th1 A + th2 A) * ∫ (r : ℝ) in rc A i..rc A (i + 1), tail (shl (cA A) f r)) + ∑ a ∈ range 64, ((wc A i + |wc A i| / 4) * (rc A (i + 1) - rc A i) * x a i ^ 2 + th2 A * En (cA A) f a (rc A i) (rc A (i + 1))))
  rw [← mul_sum, sum_sub_distrib] at a; rw [sum_add_distrib, sum_comm] at b; simp only [sum_add_distrib, ← mul_sum] at b
  --> a : … ≤ th1 A * (∑ x ∈ range 64, ∑ j ∈ range (nc A), En (cA A) g x (rc A j) (rc A (j + 1)) - ∑ x ∈ range 64, 2 * ∑ e ∈ range (nb A (dg x)), d x e * ∑ k ∈ range (nb A (dg x)), d x k * YX A (dg x) e k)
  --> b : … ≤ (72 * (th1 A + th2 A) * ∑ i ∈ range (nc A), …) + (∑ x_1 ∈ range 64, ∑ x_2 ∈ range (nc A), (wc A x_2 + |wc A x_2| / 4) * (rc A (x_2 + 1) - rc A x_2) * x x_1 x_2 ^ 2 + th2 A * ∑ i ∈ range 64, ∑ i_1 ∈ range (nc A), En (cA A) f i (rc A i_1) (rc A (i_1 + 1)))
  linear_combination a + b + th1 A * E1 + th2 A * E2
lemma remainder (h : Sm f) (o : ∀ a < 64, ∀ e ∈ range (nb A (dg a)), kin f (X3 A a e) = 0) (I : Integrable fun x => WW A ‖x-cA A‖ * f x^2) : ∫ x, WW A ‖x-cA A‖ * f x^2 ≤ (th1 A + th2 A + 4*th3 A) * kin f f := by
  obtain ⟨p0, -, -, t3, -⟩ := F_rpos F A hA
  --> p0 : 0 < rc A 0;  t3 : 0 ≤ th3 A
  have M := fun j h => (F_rcell F A hA j h).1
  --> M : ∀ j < nc A, rc A j < rc A (j + 1)
  have J := (HI.of I).sub ((HI.of ((sing_pow 2 le_rfl).int h.2.sq (cA A))).smul (th3 A))
  --> J : HI (fun x => WW A ‖x - cA A‖ * f x ^ 2 - th3 A * (1 / ‖x - cA A‖ ^ 2 * f x ^ 2)) ((∫ (x : Space), WW A ‖x - cA A‖ * f x ^ 2) - th3 A * ∫ (x : Space), 1 / ‖x - cA A‖ ^ 2 * f x ^ 2)
  obtain ⟨K, e⟩ := polar J.1 (cA A)
  --> K : IntegrableOn (fun r => r ^ 2 * SI fun n => WW A ‖cA A + r • n - cA A‖ * f (cA A + r • n) ^ 2 - th3 A * (1 / ‖cA A + r • n - cA A‖ ^ 2 * f (cA A + r • n) ^ 2)) (Set.Ioi 0) volume
  --> e : ∫ (x : Space), WW A ‖x - cA A‖ * f x ^ 2 - th3 A * (1 / ‖x - cA A‖ ^ 2 * f x ^ 2) = ∫ (r : ℝ) in Set.Ioi 0, r ^ 2 * SI fun n => WW A ‖cA A + r • n - cA A‖ * f (cA A + r • n) ^ 2 - th3 A * (1 / ‖cA A + r • n - cA A‖ ^ 2 * f (cA A + r • n) ^ 2)
  have c := fun j (hj : j ∈ range (nc A)) => cell_int (p0.le.trans (mono_of M (Nat.zero_le _) (mr hj).le)) (M j (mr hj)).le ((nn_c (cA A) h.1).const_mul (wc A j))
  --> c : ∀ j ∈ range (nc A), IntegrableOn ((Set.Ico (rc A j) (rc A (j + 1))).indicator fun x => wc A j * sI (shl (cA A) f x) (shl (cA A) f x)) (Set.Ioi 0) volume ∧ ∫ (r : ℝ) in Set.Ioi 0, (Set.Ico (rc A j) (rc A (j + 1))).indicator (fun x => wc A j * sI (shl (cA A) f x) (shl (cA A) f x)) r = ∫ (r : ℝ) in rc A j..rc A (j + 1), wc A j * sI (shl (cA A) f r) (shl (cA A) f r)
  have := setIntegral_mono_on K (integrable_finset_sum _ fun j hj => (c j hj).1) measurableSet_Ioi fun r (hr : 0 < r) => by
    --> r : ℝ;  hr : 0 < r
    --> ⊢ (r ^ 2 * SI fun n => WW A ‖cA A + r • n - cA A‖ * f (cA A + r • n) ^ 2 - th3 A * (1 / ‖cA A + r • n - cA A‖ ^ 2 * f (cA A + r • n) ^ 2)) ≤ ∑ i ∈ range (nc A), (Set.Ico (rc A i) (rc A (i + 1))).indicator (fun x => wc A i * sI (shl (cA A) f x) (shl (cA A) f x)) r
    refine le_trans (le_of_eq ?_) ((mul_le_mul_of_nonneg_right (sub_le_iff_le_add'.2 (WW_le F hA hr)) (sC.pos (shl (cA A) f r))).trans (le_of_eq ?_))
    --> ⊢ … = (r ^ 2 * WW A r - th3 A) * sI (shl (cA A) f r) (shl (cA A) f r)
    · simp only [sI, ← SI_smul]; /-> ⊢ (SI fun x => r ^ 2 * (WW A ‖cA A + r • x - cA A‖ * f (cA A + r • x) ^ 2 - th3 A * (1 / ‖cA A + r • x - cA A‖ ^ 2 * f (cA A + r • x) ^ 2))) = SI fun x => (r ^ 2 * WW A r - th3 A) * (shl (cA A) f r x * shl (cA A) f r x) -/ exact SI_congr fun n hn => by simp [shl, norm_smul, hn, abs_of_pos hr]; /-> n : Space;  hn : ‖n‖ = 1  ⊢ r ^ 2 * (WW A r * f (cA A + r • n) ^ 2 - th3 A * ((r ^ 2)⁻¹ * f (cA A + r • n) ^ 2)) = (r ^ 2 * WW A r - th3 A) * (f (cA A + r • n) * f (cA A + r • n)) -/ field_simp
    --> ⊢ (∑ j ∈ range (nc A), (Set.Ico (rc A j) (rc A (j + 1))).indicator (fun x => wc A j) r) * sI (shl (cA A) f r) (shl (cA A) f r) = …
    · simp only [sum_mul, Set.indicator, ite_mul, zero_mul]
  --> this : (∫ (x : ℝ) in Set.Ioi 0, x ^ 2 * SI fun n => WW A ‖cA A + x • n - cA A‖ * f (cA A + x • n) ^ 2 - th3 A * (1 / ‖cA A + x • n - cA A‖ ^ 2 * f (cA A + x • n) ^ 2)) ≤ ∫ (x : ℝ) in Set.Ioi 0, ∑ i ∈ range (nc A), (Set.Ico (rc A i) (rc A (i + 1))).indicator (fun x => wc A i * sI (shl (cA A) f x) (shl (cA A) f x)) x
  rw [← e, J.2, integral_finset_sum _ fun j hj => (c j hj).1, sum_congr rfl fun j hj => (c j hj).2] at this
  --> this : (∫ (x : Space), WW A ‖x - cA A‖ * f x ^ 2) - th3 A * ∫ (x : Space), 1 / ‖x - cA A‖ ^ 2 * f x ^ 2 ≤ ∑ j ∈ range (nc A), ∫ (r : ℝ) in rc A j..rc A (j + 1), wc A j * sI (shl (cA A) f r) (shl (cA A) f r)
  simp only [intervalIntegral.integral_const_mul] at this
  --> this : … ≤ ∑ x ∈ range (nc A), wc A x * ∫ (x : ℝ) in rc A x..rc A (x + 1), sI (shl (cA A) f x) (shl (cA A) f x)
  linear_combination this + rem_cells F hA h o + th3 A * hardy h (cA A)
end
lemma KL_tay (l) (c x : ℝ) : KL l (x+c) = ∑ n ∈ range 8, tay l c n * x^n := by
  simp [KL, tay, sum_range_succ, Nat.choose]; ring
lemma KL_err (A q l) {t : ℝ} (h : cq A q ≤ cq A (q+1)) (a : 0 ≤ t) (b : t ≤ 1) : |KL l (cq A q + (cq A (q+1)-cq A q)*t) - ((1-t)*klin A q 0 l + t*klin A q 1 l)| ≤ kerr A q l := by
  have e := KL_tay l ((cq A q+cq A (q+1))/2) (cq A q + (cq A (q+1)-cq A q)*t - (cq A q+cq A (q+1))/2)
  --> e : KL l (cq A q + (cq A (q + 1) - cq A q) * t - (cq A q + cq A (q + 1)) / 2 + (cq A q + cq A (q + 1)) / 2) = ∑ n ∈ range 8, tay l ((cq A q + cq A (q + 1)) / 2) n * (cq A q + (cq A (q + 1) - cq A q) * t - (cq A q + cq A (q + 1)) / 2) ^ n
  rw [sub_add_cancel, sum_range_succ', sum_range_succ'] at e
  --> e : KL l (cq A q + (cq A (q + 1) - cq A q) * t) = ∑ k ∈ range 6, tay l ((cq A q + cq A (q + 1)) / 2) (k + 1 + 1) * … ^ (k + 1 + 1) + tay l ((cq A q + cq A (q + 1)) / 2) (0 + 1) * (cq A q + (cq A (q + 1) - cq A q) * t - (cq A q + cq A (q + 1)) / 2) ^ (0 + 1) + tay l ((cq A q + cq A (q + 1)) / 2) 0 * (cq A q + (cq A (q + 1) - cq A q) * t - (cq A q + cq A (q + 1)) / 2) ^ 0
  rw [e, add_assoc, add_sub_assoc, show ∀ x y : ℝ, y = 0 → x + y = x from by simp]
  --> ⊢ |∑ k ∈ range 6, tay l ((cq A q + cq A (q + 1)) / 2) (k + 1 + 1) * (cq A q + (cq A (q + 1) - cq A q) * t - (cq A q + cq A (q + 1)) / 2) ^ (k + 1 + 1)| ≤ kerr A q l
  · refine (abs_sum_le_sum_abs _ _).trans (sum_le_sum fun n _ => ?_)
    --> n : ℕ;  x✝ : n ∈ range 6
    --> ⊢ |tay l ((cq A q + cq A (q + 1)) / 2) (n + 1 + 1) * … ^ (n + 1 + 1)| ≤ |tay l ((cq A q + cq A (q + 1)) / 2) (n + 2)| * ((cq A (q + 1) - cq A q) / 2) ^ (n + 2)
    rw [abs_mul, abs_pow]; /-> ⊢ |…| * |… - (cq A q + cq A (q + 1)) / 2| ^ (n + 1 + 1) ≤ … -/ exact mul_le_mul_of_nonneg_left (pow_le_pow_left₀ (abs_nonneg _) (abs_le.2 ⟨by nlinarith, by nlinarith⟩) _) (abs_nonneg _)
  --> ⊢ tay l ((cq A q + cq A (q + 1)) / 2) (0 + 1) * (cq A q + (cq A (q + 1) - cq A q) * t - (cq A q + cq A (q + 1)) / 2) ^ (0 + 1) + tay l ((cq A q + cq A (q + 1)) / 2) 0 * (cq A q + (cq A (q + 1) - cq A q) * t - (cq A q + cq A (q + 1)) / 2) ^ 0 - … = 0
  · simp only [klin, add_zero]; /-> ⊢ … - ((1 - t) * (tay l ((cq A q + cq A (q + 1)) / 2) 0 + tay l ((cq A q + cq A (q + 1)) / 2) 1 * (cq A q - (cq A q + cq A (q + 1)) / 2)) + t * (tay l ((cq A q + cq A (q + 1)) / 2) 0 + tay l ((cq A q + cq A (q + 1)) / 2) 1 * (cq A (q + 1) - (cq A q + cq A (q + 1)) / 2))) = 0 -/ ring
def kA (A : ℕ) (r s c : ℝ) : ℝ := ∑ l ∈ range 7, (∑ k ∈ range (nK A), pl A (fv A l k) r * pl A (fv A l k) s) * KL l c - pl A (ev A) r - pl A (ev A) s
def k3 (A : ℕ) (x y : Space) : ℝ := kA A ‖x-cA A‖ ‖y-cA A‖ (dot (dir (x-cA A)) (dir (y-cA A)))
lemma frac {a b r : ℝ} (u : a ≤ r) (v : r ≤ b) : ∃ t, (r-a)/(b-a) = t ∧ 0 ≤ t ∧ 0 ≤ 1-t ∧ r = a+(b-a)*t := by
  refine ⟨_, rfl, div_nonneg (by linarith) (by linarith), sub_nonneg.2 (div_le_one_of_le₀ (by linarith) (by linarith)), ?_⟩
  --> ⊢ r = a + (b - a) * ((r - a) / (b - a))
  by_cases e : b-a = 0
  --> e : b - a = 0
  · simp [e]; /-> ⊢ r = a -/ linarith
  --> e : ¬b - a = 0
  · field_simp; /-> ⊢ r = a + (r - a) -/ ring
lemma cover' (p : ℕ → ℝ) {r : ℝ} (n) (a : p 0 ≤ r) (b : r ≤ p (n+1)) : ∃ j < n+1, p j ≤ r ∧ r ≤ p (j+1) :=
  (le_or_gt (p n) r).elim (fun h => ⟨n, by omega, h, b⟩) fun h => let ⟨j, u, v⟩ := cover p n a h; ⟨j, by omega, v.1, v.2.le⟩
def mfV (A : ℕ) (r : ℝ) : ℝ := ∑ t ∈ range nT, ∑ u ∈ range 5, mfc A t u * exp (-mfe A t u * r^2)
def UA (A : ℕ) (r : ℝ) : ℝ := ∑ l ∈ range 7, ∑ k ∈ range (nK A), (cc A l k * hv 0 * pl A (fv A l k) r - (2*l+1)/(8*Real.pi) * pl A (fv A l k) r^2) - 17 * pl A (ev A) r
lemma cA0 : cA 0 = zz (-0.812) := by simp [cA, cz]
lemma cA1 : cA 1 = zz 3.045 := by unfold cA cz; /-> ⊢ zz (-0.812 + ↑1 * 3.857) = zz 3.045 -/ norm_num
section
variable (F : Facts)
include F
lemma tce {t} (h : t ∈ range nT) : 0 ≤ tc t ∧ 0 ≤ te t ∧ te t ≤ 1 := by
  obtain ⟨a, b, c, -⟩ := (F_val F).2 t (mr h); /-> a : 0 < tu t;  b : 0 ≤ tw t;  c : te t ≤ 1 -/ exact ⟨by unfold tc; positivity, by unfold te; positivity, c⟩
lemma wval_le {d : ℝ} (h : 0 < d) : wval (d^2) ≤ 1/d + epsK := by
  have m : ∀ {a}, 0 ≤ a → a ≤ d → wval (d^2) ≤ wval (a^2) := fun a b => sum_le_sum fun t h => by obtain ⟨_, _, _⟩ := tce F h; simp only [neg_mul]; /-> a : 0 ≤ a✝;  b : a✝ ≤ d;  t : ℕ;  h : t ∈ range nT;  left✝¹ : 0 ≤ tc t;  left✝ : 0 ≤ te t;  right✝ : te t ≤ 1  ⊢ tc t * exp (-(te t * d ^ 2)) ≤ tc t * exp (-(te t * a✝ ^ 2)) -/ gcongr
  rcases lt_or_ge d 3000 with k | k
  --> k : d < 3000
  · obtain ⟨i, hi, z, u, v⟩ := pt_cover 2000000 5 h.le k
    --> i : ℕ;  hi : i < 2000000 + 1;  z : 0 ≤ pt 0 3000 2000000 5 i;  u : pt 0 3000 2000000 5 i ≤ d
    --> v : d ≤ pt 0 3000 2000000 5 (i + 1)
    have a := (F_far F).2 i hi; rw [← le_div_iff₀' (h.trans_le v)] at a
    --> a : wval (pt 0 3000 2000000 5 i ^ 2) - epsK ≤ 1 / pt 0 3000 2000000 5 (i + 1)
    linarith [m z u, one_div_le_one_div_of_le h v]
  --> k : 3000 ≤ d
  · linarith [m (by norm_num) k, (F_far F).1, one_div_pos.2 h]
lemma tangent {m e d : ℝ} (hm : 0 < m) (he : e ≤ 1) (hd : 0 < d) (h : |d^2-m| ≤ e) : 1/√m - ∑ t ∈ range nT, tc t*exp (-te t*m)*(1+(te t*e)^2) - ((1/√m)^3/2 - ∑ t ∈ range nT, tc t*exp (-te t*m)*te t)*(d^2-m) + wval (d^2) ≤ 1/d := by
  have a : wval (d^2) ≤ ∑ t ∈ range nT, (tc t*exp (-te t*m)*(1+(te t*e)^2) - tc t*exp (-te t*m)*te t*(d^2-m)) := sum_le_sum fun t ht => by
    --> t : ℕ;  ht : t ∈ range nT
    --> ⊢ tc t * exp (-te t * d ^ 2) ≤ … - tc t * exp (-te t * m) * te t * (d ^ 2 - m)
    obtain ⟨a, b, c⟩ := tce F ht
    --> a : 0 ≤ tc t;  b : 0 ≤ te t;  c : te t ≤ 1
    have x : |-te t*(d^2-m)| ≤ te t*e := by rw [abs_mul, abs_neg, abs_of_nonneg b]; /-> ⊢ te t * |d ^ 2 - m| ≤ te t * e -/ gcongr
    have y := (abs_le.1 (Real.abs_exp_sub_one_sub_id_le (x.trans (by nlinarith)))).2
    --> y : exp (-te t * (d ^ 2 - m)) - 1 - -te t * (d ^ 2 - m) ≤ (-te t * (d ^ 2 - m)) ^ 2
    have z := sq_le_sq' (abs_le.1 x).1 (abs_le.1 x).2
    --> z : (-te t * (d ^ 2 - m)) ^ 2 ≤ (te t * e) ^ 2
    rw [show -te t*d^2 = -te t*m + -te t*(d^2-m) by ring, Real.exp_add]
    --> ⊢ tc t * (exp (-te t * m) * exp (-te t * (d ^ 2 - m))) ≤ …
    linear_combination tc t*exp (-te t*m) * (y+z)
  rw [sum_sub_distrib, ← sum_mul] at a
  --> a : wval (d ^ 2) ≤ ∑ x ∈ range nT, tc x * exp (-te x * m) * (1 + (te x * e) ^ 2) - (∑ i ∈ range nT, tc i * exp (-te i * m) * te i) * (d ^ 2 - m)
  have s := Real.sqrt_pos.2 hm
  --> s : 0 < √m
  have b : 1/d = 1/√m - (1/√m)^3/2*(d^2-√m^2) + (d-√m)^2*(d+2*√m)/(2*d*√m^3) := by field_simp; /-> ⊢ √m ^ 3 * 2 = d * (√m ^ 2 * 2 - (d ^ 2 - √m ^ 2)) + (d - √m) ^ 2 * (d + √m * 2) -/ ring
  rw [Real.sq_sqrt hm.le] at b; /-> b : 1 / d = 1 / √m - (1 / √m) ^ 3 / 2 * (d ^ 2 - m) + (d - √m) ^ 2 * (d + 2 * √m) / (2 * d * √m ^ 3) -/ linarith [show 0 ≤ (d-√m)^2*(d+2*√m)/(2*d*√m^3) by positivity]
lemma kcell_ok {r0 r1 s0 s1 c0 c1 u0 u1 u2 u3 u4 u5 u6 u7 r s c d : ℝ} (H : kcell r0 r1 s0 s1 c0 c1 u0 u1 u2 u3 u4 u5 u6 u7 = 1) (_ : 0 ≤ r0) (_ : 0 ≤ s0) (_ : c1 ≤ 1) (_ : r0 ≤ r) (_ : r ≤ r1) (_ : s0 ≤ s) (_ : s ≤ s1) (_ : c0 ≤ c) (_ : c ≤ c1) (hd : 0 < d) (e : d^2 = sqd r s c) :
    ∃ b a, (u0+b*sqd r0 s0 c0 ≤ a ∧ u1+b*sqd r0 s0 c1 ≤ a ∧ u2+b*sqd r0 s1 c0 ≤ a ∧ u3+b*sqd r0 s1 c1 ≤ a ∧ u4+b*sqd r1 s0 c0 ≤ a ∧ u5+b*sqd r1 s0 c1 ≤ a ∧ u6+b*sqd r1 s1 c0 ≤ a ∧ u7+b*sqd r1 s1 c1 ≤ a) ∧ 0 ≤ b ∧ a - b*d^2 + wval (d^2) ≤ 1/d + epsK := by
  unfold kcell at H; extract_lets lo hi m w g y b bp a at H
  --> lo hi m w : ℝ;  g : ℕ → ℝ;  y b bp a : ℝ
  --> H : (if 0 < m ∧ w ≤ 1 ∧ u0 + bp * sqd r0 s0 c0 ≤ a ∧ u1 + bp * sqd r0 s0 c1 ≤ a ∧ u2 + bp * sqd r0 s1 c0 ≤ a ∧ u3 + bp * sqd r0 s1 c1 ≤ a ∧ u4 + bp * sqd r1 s0 c0 ≤ a ∧ u5 + bp * sqd r1 s0 c1 ≤ a ∧ u6 + bp * sqd r1 s1 c0 ≤ a ∧ u7 + bp * sqd r1 s1 c1 ≤ a then 1 else 0) = 1
  obtain ⟨hm, hw, H⟩ := (Ne.ite_eq_left_iff one_ne_zero).1 H
  --> hm : 0 < m;  hw : w ≤ 1
  --> H : u0 + bp * sqd r0 s0 c0 ≤ a ∧ u1 + bp * sqd r0 s0 c1 ≤ a ∧ u2 + bp * sqd r0 s1 c0 ≤ a ∧ u3 + bp * sqd r0 s1 c1 ≤ a ∧ u4 + bp * sqd r1 s0 c0 ≤ a ∧ u5 + bp * sqd r1 s0 c1 ≤ a ∧ u6 + bp * sqd r1 s1 c0 ≤ a ∧ u7 + bp * sqd r1 s1 c1 ≤ a
  refine ⟨bp, a, H, le_max_right _ _, ?_⟩
  --> ⊢ a - bp * d ^ 2 + wval (d ^ 2) ≤ 1 / d + epsK
  have : 0 ≤ r := by linarith
  have : 0 ≤ s := by linarith
  have : 0 ≤ r1 := by linarith
  have : 0 ≤ s1 := by linarith
  have : 0 ≤ 1-c := by linarith
  have : 0 ≤ 1-c1 := by linarith
  rw [sqd, ← sq, ← sq_abs (r-s)] at e
  --> e : d ^ 2 = |r - s| ^ 2 + 2 * r * s * (1 - c)
  have l : lo ≤ d^2 := by rw [e]; /-> ⊢ lo ≤ |r - s| ^ 2 + 2 * r * s * (1 - c) -/ exact add_le_add (pow_le_pow_left₀ (le_max_left _ _) (max_le (abs_nonneg _) (by linarith [le_abs_self (r-s)])) 2) (by gcongr)
  have h : d^2 ≤ hi := by rw [e]; /-> ⊢ |r - s| ^ 2 + 2 * r * s * (1 - c) ≤ hi -/ exact add_le_add (pow_le_pow_left₀ (abs_nonneg _) (max_le_max (by linarith) (by linarith)) 2) (by gcongr)
  have ab : |d^2-m| ≤ w := by simp only [m, w]; /-> ⊢ |d ^ 2 - (lo + hi) / 2| ≤ (hi - lo) / 2 -/ exact abs_le.2 ⟨by linarith, by linarith⟩
  have t := tangent F hm hw hd ab
  --> t : 1 / √m - ∑ t ∈ range nT, tc t * exp (-te t * m) * (1 + (te t * w) ^ 2) - ((1 / √m) ^ 3 / 2 - ∑ t ∈ range nT, tc t * exp (-te t * m) * te t) * (d ^ 2 - m) + wval (d ^ 2) ≤ 1 / d
  have q := mul_le_mul_of_nonneg_left (abs_le.1 ab).1 (show 0 ≤ bp - b from sub_nonneg.2 (le_max_left _ _))
  --> q : (bp - b) * -w ≤ (bp - b) * (d ^ 2 - m)
  change y - ∑ t ∈ range nT, g t*(1+(te t*w)^2) - b*(d^2-m) + _ ≤ _ at t
  --> t : y - ∑ t ∈ range nT, g t * (1 + (te t * w) ^ 2) - b * (d ^ 2 - m) + wval (d ^ 2) ≤ 1 / d
  simp only [a]; /-> ⊢ y - ∑ t ∈ range nT, g t * (1 + (te t * w) ^ 2) - (bp - b) * w + bp * m + epsK - bp * d ^ 2 + wval (d ^ 2) ≤ 1 / d + epsK -/ linarith
lemma kA_le {A} (hA : A < 2) {r s c d : ℝ} (r0 : 0 ≤ r) (s0 : 0 ≤ s) (r1 : r < rm A (nf A)) (s1 : s < rm A (nf A)) (hc : |c| ≤ 1) (hd : 0 < d) (e : d^2 = sqd r s c) : kA A r s c + wval (d^2) ≤ 1/d + epsK := by
  wlog o : s ≤ r generalizing r s
  --> this : ∀ {r s : ℝ}, 0 ≤ r → 0 ≤ s → r < rm A (nf A) → s < rm A (nf A) → d ^ 2 = sqd r s c → s ≤ r → kA A r s c + wval (d ^ 2) ≤ 1 / d + epsK
  --> o : ¬s ≤ r
  · refine le_trans (le_of_eq ?_) (this s0 r0 s1 r1 (by rw [e]; unfold sqd; ring) (by linarith)); simp only [kA, mul_comm (pl _ _ r)]; /-> ⊢ ∑ x ∈ range 7, (∑ x_1 ∈ range (nK A), pl A (fv A x x_1) s * pl A (fv A x x_1) r) * KL x c - pl A (ev A) r - pl A (ev A) s + wval (d ^ 2) = ∑ l ∈ range 7, (∑ k ∈ range (nK A), pl A (fv A l k) s * pl A (fv A l k) r) * KL l c - pl A (ev A) s - pl A (ev A) r + wval (d ^ 2) -/ ring
  --> o : s ≤ r
  obtain ⟨i, hi, a1, a2⟩ := cover (rm A) _ ((rm0 F hA).trans_le r0) r1
  --> i : ℕ;  hi : i < nf A;  a1 : rm A i ≤ r;  a2 : r < rm A (i + 1)
  obtain ⟨j, hj, b1, b2⟩ := cover (rm A) _ ((rm0 F hA).trans_le s0) s1
  --> j : ℕ;  hj : j < nf A;  b1 : rm A j ≤ s;  b2 : s < rm A (j + 1)
  obtain ⟨q0, q1, q2⟩ := F_cmesh F A hA
  --> q0 : cq A 0 = -1;  q1 : cq A (nq A + 1) = 1;  q2 : ∀ q < nq A + 1, cq A (q + 1) ≤ 1
  obtain ⟨q, hq, c1, c2⟩ := cover' (cq A) (nq A) (q0.trans_le (abs_le.1 hc).1) ((abs_le.1 hc).2.trans q1.ge)
  --> q : ℕ;  hq : q < nq A + 1;  c1 : cq A q ≤ c;  c2 : c ≤ cq A (q + 1)
  have nl := nf_le F hA
  --> nl : nf A ≤ nm A
  have ji : j < i+1 := by by_contra! h; /-> h : i + 1 ≤ j  ⊢ False -/ linarith [rm_mono F hA h (by omega)]
  have H := F_kern F A hA q hq; simp only [kslab] at H
  obtain ⟨b, a, ⟨h0, h1, h2, h3, h4, h5, h6, h7⟩, b0, fin⟩ := kcell_ok F ((Ne.ite_eq_left_iff one_ne_zero).1 H i hi j ji) (rm_pos F hA (by omega)) (rm_pos F hA (by omega)) (q2 q hq) a1 a2.le b1 b2.le c1 c2 hd e
  --> b a : ℝ;  h0 : (if j ≤ i + 1 then kup A i j q 0 else 0) + b * sqd (rm A i) (rm A j) (cq A q) ≤ a
  --> h1 : (if j ≤ i + 1 then kup A i j q 1 else 0) + b * sqd (rm A i) (rm A j) (cq A (q + 1)) ≤ a
  --> h2 : (if j + 1 ≤ i + 1 then kup A i (j + 1) q 0 else 0) + b * sqd (rm A i) (rm A (j + 1)) (cq A q) ≤ a
  --> h3 : (if j + 1 ≤ i + 1 then kup A i (j + 1) q 1 else 0) + b * sqd (rm A i) (rm A (j + 1)) (cq A (q + 1)) ≤ a
  --> h4 : (if j ≤ i + 1 + 1 then kup A (i + 1) j q 0 else 0) + b * sqd (rm A (i + 1)) (rm A j) (cq A q) ≤ a
  --> h5 : (if j ≤ i + 1 + 1 then kup A (i + 1) j q 1 else 0) + b * sqd (rm A (i + 1)) (rm A j) (cq A (q + 1)) ≤ a
  --> h6 : (if j + 1 ≤ i + 1 + 1 then kup A (i + 1) (j + 1) q 0 else 0) + b * sqd (rm A (i + 1)) (rm A (j + 1)) (cq A q) ≤ a
  --> h7 : (if j + 1 ≤ i + 1 + 1 then kup A (i + 1) (j + 1) q 1 else 0) + b * sqd (rm A (i + 1)) (rm A (j + 1)) (cq A (q + 1)) ≤ a
  --> b0 : 0 ≤ b;  fin : a - b * d ^ 2 + wval (d ^ 2) ≤ 1 / d + epsK
  rw [if_pos (by omega)] at h0 h1 h2 h3 h4 h5 h6 h7
  --> h0 : kup A i j q 0 + b * sqd (rm A i) (rm A j) (cq A q) ≤ a
  --> h1 : kup A i j q 1 + b * sqd (rm A i) (rm A j) (cq A (q + 1)) ≤ a
  --> h2 : kup A i (j + 1) q 0 + b * sqd (rm A i) (rm A (j + 1)) (cq A q) ≤ a
  --> h3 : kup A i (j + 1) q 1 + b * sqd (rm A i) (rm A (j + 1)) (cq A (q + 1)) ≤ a
  --> h4 : kup A (i + 1) j q 0 + b * sqd (rm A (i + 1)) (rm A j) (cq A q) ≤ a
  --> h5 : kup A (i + 1) j q 1 + b * sqd (rm A (i + 1)) (rm A j) (cq A (q + 1)) ≤ a
  --> h6 : kup A (i + 1) (j + 1) q 0 + b * sqd (rm A (i + 1)) (rm A (j + 1)) (cq A q) ≤ a
  --> h7 : kup A (i + 1) (j + 1) q 1 + b * sqd (rm A (i + 1)) (rm A (j + 1)) (cq A (q + 1)) ≤ a
  obtain ⟨x, ex, x0, x1, rx⟩ := frac a1 a2.le; obtain ⟨y, ey, y0, y1, sy⟩ := frac b1 b2.le; obtain ⟨t, -, t0, t1, ct⟩ := frac c1 c2
  --> x : ℝ;  ex : (r - rm A i) / (rm A (i + 1) - rm A i) = x;  x0 : 0 ≤ x;  x1 : 0 ≤ 1 - x
  --> rx : r = rm A i + (rm A (i + 1) - rm A i) * x;  y : ℝ
  --> ey : (s - rm A j) / (rm A (j + 1) - rm A j) = y;  y0 : 0 ≤ y;  y1 : 0 ≤ 1 - y
  --> sy : s = rm A j + (rm A (j + 1) - rm A j) * y;  t : ℝ;  t0 : 0 ≤ t;  t1 : 0 ≤ 1 - t
  --> ct : c = cq A q + (cq A (q + 1) - cq A q) * t
  let Z := fun i j => ∑ l ∈ range 7, wl A i j l * KL l c
  have cor : ∀ {i j}, kup A i j q 0 + b*sqd (rm A i) (rm A j) (cq A q) ≤ a → kup A i j q 1 + b*sqd (rm A i) (rm A j) (cq A (q+1)) ≤ a → Z i j - ev A i - ev A j + b*sqd (rm A i) (rm A j) c ≤ a := fun {i j} u v => by
    --> hi : i✝ < nf A;  a1 : rm A i✝ ≤ r;  a2 : r < rm A (i✝ + 1);  hj : j✝ < nf A;  b1 : rm A j✝ ≤ s
    --> b2 : s < rm A (j✝ + 1);  ji : j✝ < i✝ + 1
    --> h0 : kup A i✝ j✝ q 0 + b * sqd (rm A i✝) (rm A j✝) (cq A q) ≤ a
    --> h1 : kup A i✝ j✝ q 1 + b * sqd (rm A i✝) (rm A j✝) (cq A (q + 1)) ≤ a
    --> h2 : kup A i✝ (j✝ + 1) q 0 + b * sqd (rm A i✝) (rm A (j✝ + 1)) (cq A q) ≤ a
    --> h3 : kup A i✝ (j✝ + 1) q 1 + b * sqd (rm A i✝) (rm A (j✝ + 1)) (cq A (q + 1)) ≤ a
    --> h4 : kup A (i✝ + 1) j✝ q 0 + b * sqd (rm A (i✝ + 1)) (rm A j✝) (cq A q) ≤ a
    --> h5 : kup A (i✝ + 1) j✝ q 1 + b * sqd (rm A (i✝ + 1)) (rm A j✝) (cq A (q + 1)) ≤ a
    --> h6 : kup A (i✝ + 1) (j✝ + 1) q 0 + b * sqd (rm A (i✝ + 1)) (rm A (j✝ + 1)) (cq A q) ≤ a
    --> h7 : kup A (i✝ + 1) (j✝ + 1) q 1 + b * sqd (rm A (i✝ + 1)) (rm A (j✝ + 1)) (cq A (q + 1)) ≤ a
    --> ex : (r - rm A i✝) / (rm A (i✝ + 1) - rm A i✝) = x;  rx : r = rm A i✝ + (rm A (i✝ + 1) - rm A i✝) * x
    --> ey : (s - rm A j✝) / (rm A (j✝ + 1) - rm A j✝) = y;  sy : s = rm A j✝ + (rm A (j✝ + 1) - rm A j✝) * y
    --> u : kup A i j q 0 + b * sqd (rm A i) (rm A j) (cq A q) ≤ a
    --> v : kup A i j q 1 + b * sqd (rm A i) (rm A j) (cq A (q + 1)) ≤ a
    --> ⊢ Z i j - ev A i - ev A j + b * sqd (rm A i) (rm A j) c ≤ a
    have : Z i j ≤ ∑ l ∈ range 7, ((1-t)*(wl A i j l*klin A q 0 l + |wl A i j l| * kerr A q l) + t*(wl A i j l*klin A q 1 l + |wl A i j l| * kerr A q l)) := sum_le_sum fun l _ => by
      --> l : ℕ;  x✝ : l ∈ range 7
      --> ⊢ wl A i j l * KL l c ≤ (1 - t) * (wl A i j l * klin A q 0 l + |wl A i j l| * kerr A q l) + t * (wl A i j l * klin A q 1 l + |wl A i j l| * kerr A q l)
      have := mul_le_mul_of_nonneg_left (KL_err A q l (c1.trans c2) t0 (by linarith)) (abs_nonneg (wl A i j l))
      --> this : |wl A i j l| * |KL l (cq A q + (cq A (q + 1) - cq A q) * t) - ((1 - t) * klin A q 0 l + t * klin A q 1 l)| ≤ |wl A i j l| * kerr A q l
      rw [← abs_mul, ← ct] at this; /-> this : |wl A i j l * (KL l c - ((1 - t) * klin A q 0 l + t * klin A q 1 l))| ≤ |wl A i j l| * kerr A q l -/ linear_combination (abs_le.1 this).2
    rw [sum_add_distrib, ← mul_sum, ← mul_sum] at this; rw [ct]; simp only [kup, sqd] at u v ⊢
    --> u : ∑ l ∈ range 7, (wl A i j l * klin A q 0 l + |wl A i j l| * kerr A q l) - ev A i - ev A j + b * ((rm A i - rm A j) * (rm A i - rm A j) + 2 * rm A i * rm A j * (1 - cq A q)) ≤ a
    --> v : ∑ l ∈ range 7, (wl A i j l * klin A q 1 l + |wl A i j l| * kerr A q l) - ev A i - ev A j + b * ((rm A i - rm A j) * (rm A i - rm A j) + 2 * rm A i * rm A j * (1 - cq A (q + 1))) ≤ a
    --> this : Z i j ≤ (1 - t) * ∑ i_1 ∈ range 7, (wl A i j i_1 * klin A q 0 i_1 + |wl A i j i_1| * kerr A q i_1) + t * ∑ i_1 ∈ range 7, (wl A i j i_1 * klin A q 1 i_1 + |wl A i j i_1| * kerr A q i_1)
    --> ⊢ Z i j - ev A i - ev A j + b * ((rm A i - rm A j) * (rm A i - rm A j) + 2 * rm A i * rm A j * (1 - (cq A q + (cq A (q + 1) - cq A q) * t))) ≤ a
    linear_combination this + mul_le_mul_of_nonneg_left u t1 + t*v
  have ek : ∑ l ∈ range 7, (∑ k ∈ range (nK A), pl A (fv A l k) r * pl A (fv A l k) s) * KL l c = (1-x)*(1-y)*Z i j + (1-x)*y*Z i (j+1) + x*(1-y)*Z (i+1) j + x*y*Z (i+1) (j+1) := by
    simp only [Z, wl, pl_in F hA hi a1 a2, pl_in F hA hj b1 b2, ex, ey, sum_mul, mul_sum, ← sum_add_distrib]; sc l hl; sc k hk; /-> l : ℕ;  hl : l ∈ range 7;  k : ℕ;  hk : k ∈ range (nK A)  ⊢ (fv A l k i + (fv A l k (i + 1) - fv A l k i) * x) * (fv A l k j + (fv A l k (j + 1) - fv A l k j) * y) * KL l c = (1 - x) * (1 - y) * (fv A l k i * fv A l k j * KL l c) + (1 - x) * y * (fv A l k i * fv A l k (j + 1) * KL l c) + x * (1 - y) * (fv A l k (i + 1) * fv A l k j * KL l c) + x * y * (fv A l k (i + 1) * fv A l k (j + 1) * KL l c) -/ ring
  rw [kA, ek, pl_in F hA hi a1 a2, pl_in F hA hj b1 b2, ex, ey]; rw [rx, sy] at e
  --> e : d ^ 2 = sqd (rm A i + (rm A (i + 1) - rm A i) * x) (rm A j + (rm A (j + 1) - rm A j) * y) c
  --> ⊢ (1 - x) * (1 - y) * Z i j + (1 - x) * y * Z i (j + 1) + x * (1 - y) * Z (i + 1) j + x * y * Z (i + 1) (j + 1) - (ev A i + (ev A (i + 1) - ev A i) * x) - (ev A j + (ev A (j + 1) - ev A j) * y) + wval (d ^ 2) ≤ 1 / d + epsK
  linear_combination (norm := skip) fin + b*e + mul_le_mul_of_nonneg_left (cor h0 h1) (mul_nonneg x1 y1) + mul_le_mul_of_nonneg_left (cor h2 h3) (mul_nonneg x1 y0) + mul_le_mul_of_nonneg_left (cor h4 h5) (mul_nonneg x0 y1) + mul_le_mul_of_nonneg_left (cor h6 h7) (mul_nonneg x0 y0) + (by positivity : 0 ≤ b*(x*(1-x)*(rm A (i+1)-rm A i)^2 + y*(1-y)*(rm A (j+1)-rm A j)^2))
  apply le_of_eq; unfold sqd; ring
lemma k3_cases {A} (hA : A < 2) {x y : Space} (h : x ≠ y) : k3 A x y ≤ 0 ∨ ‖x-cA A‖ < rm A (nf A) ∧ k3 A x y + wval (‖x-y‖^2) ≤ 1/‖x-y‖ + epsK := by
  have p : ∀ z : Space, 0 ≤ pl A (ev A) ‖z‖ := fun z => sum_nonneg fun j hj => Set.indicator_nonneg (fun r m => by
    --> z : Space;  j : ℕ;  hj : j ∈ range (nf A);  r : ℝ;  m : r ∈ Set.Ico (rm A j) (rm A (j + 1))
    --> ⊢ 0 ≤ ev A j + (ev A (j + 1) - ev A j) * ((r - rm A j) / (rm A (j + 1) - rm A j))
    obtain ⟨t, e, a, b, -⟩ := frac m.1 m.2.le
    --> t : ℝ;  e : (r - rm A j) / (rm A (j + 1) - rm A j) = t;  a : 0 ≤ t;  b : 0 ≤ 1 - t
    have E := ((F_mesh F).2 A hA).2.2.2.2; have := mr hj
    --> E : ∀ j < nf A + 1, 0 ≤ ev A j;  this : j < nf A
    rw [e]; nlinarith [E j (by omega), E (j+1) (by omega)]) _
  rcases le_or_gt (rm A (nf A)) ‖x-cA A‖ with a | a
  --> a : rm A (nf A) ≤ ‖x - cA A‖
  · left; /-> ⊢ k3 A x y ≤ 0 -/ simp [k3, kA, pl_out F hA a, p]
  --> a : ‖x - cA A‖ < rm A (nf A)
  rcases le_or_gt (rm A (nf A)) ‖y-cA A‖ with b | b
  --> b : rm A (nf A) ≤ ‖y - cA A‖
  · left; simp [k3, kA, pl_out F hA b, p]
  --> b : ‖y - cA A‖ < rm A (nf A)
  have u := unit_sq (dir_n (x-cA A)); have v := unit_sq (dir_n (y-cA A))
  --> u : (dir (x - cA A)).ofLp 0 ^ 2 + (dir (x - cA A)).ofLp 1 ^ 2 + (dir (x - cA A)).ofLp 2 ^ 2 = 1
  --> v : (dir (y - cA A)).ofLp 0 ^ 2 + (dir (y - cA A)).ofLp 1 ^ 2 + (dir (y - cA A)).ofLp 2 ^ 2 = 1
  have e : x-y = ‖x-cA A‖ • dir (x-cA A) - ‖y-cA A‖ • dir (y-cA A) := by simp [dir_s]
  refine .inr ⟨a, kA_le F hA (norm_nonneg _) (norm_nonneg _) a b ?_ (norm_pos_iff.2 (sub_ne_zero.2 h)) ?_⟩
  --> ⊢ |dot (dir (x - cA A)) (dir (y - cA A))| ≤ 1
  · generalize dir (x-cA A) = n at *; generalize dir (y-cA A) = m at *
    --> n : Space;  u : n.ofLp 0 ^ 2 + n.ofLp 1 ^ 2 + n.ofLp 2 ^ 2 = 1;  m : Space
    --> v : m.ofLp 0 ^ 2 + m.ofLp 1 ^ 2 + m.ofLp 2 ^ 2 = 1;  e : x - y = ‖x - cA A‖ • n - ‖y - cA A‖ • m
    --> ⊢ |dot n m| ≤ 1
    have s := fun j => sq_nonneg (n j+m j); have t := fun j => sq_nonneg (n j-m j)
    --> s : ∀ (j : Fin 3), 0 ≤ (n.ofLp j + m.ofLp j) ^ 2;  t : ∀ (j : Fin 3), 0 ≤ (n.ofLp j - m.ofLp j) ^ 2
    unfold dot; /-> ⊢ |n.ofLp 0 * m.ofLp 0 + n.ofLp 1 * m.ofLp 1 + n.ofLp 2 * m.ofLp 2| ≤ 1 -/ exact abs_le.2 ⟨by linarith [s 0, s 1, s 2], by linarith [t 0, t 1, t 2]⟩
  --> ⊢ ‖x - y‖ ^ 2 = sqd ‖x - cA A‖ ‖y - cA A‖ (dot (dir (x - cA A)) (dir (y - cA A)))
  · rw [e, nsq]; simp only [PiLp.sub_apply, PiLp.smul_apply, smul_eq_mul, sqd, dot]; linear_combination ‖x-cA A‖^2*u + ‖y-cA A‖^2*v
lemma pair_le {x y : Space} (h : x ≠ y) : wval (‖x-y‖^2) + k3 0 x y + k3 1 x y - epsK ≤ 1/‖x-y‖ := by
  have := wval_le F (norm_pos_iff.2 (sub_ne_zero.2 h))
  --> this : wval (‖x - y‖ ^ 2) ≤ 1 / ‖x - y‖ + epsK
  have t := norm_sub_le_norm_sub_add_norm_sub (cA 0) x (cA 1)
  --> t : ‖cA 0 - cA 1‖ ≤ ‖cA 0 - x‖ + ‖x - cA 1‖
  rw [norm_sub_rev _ x, show ‖cA 0 - cA 1‖ = 3.857 by rw [cA0, cA1, zz_R]] at t
  --> t : 3.857 ≤ ‖x - cA 0‖ + ‖x - cA 1‖
  rcases k3_cases F (A := 0) (by simp) h with a | ⟨a, _⟩ <;> rcases k3_cases F (A := 1) (by simp) h with b | ⟨b, _⟩ <;> linarith [(F_mesh F).1]
lemma val_psd (x : Fin 18 → Space) : 0 ≤ ∑ i, ∑ j, wval (‖x i-x j‖^2) + 2 * ∑ i, ∑ A ∈ range 2, mfV A ‖x i-cA A‖ + cval := by
  simp only [wval, mfV, sum_comm (t := range nT), cval]; rw [mul_sum, ← sum_add_distrib, ← sum_add_distrib]
  --> ⊢ 0 ≤ ∑ x_1 ∈ range nT, (∑ x_2, ∑ x_3, tc x_1 * exp (-te x_1 * ‖x x_2 - x x_3‖ ^ 2) + 2 * ∑ x_2, ∑ x_3 ∈ range 2, ∑ u ∈ range 5, mfc x_3 x_1 u * exp (-mfe x_3 x_1 u * ‖x x_2 - cA x_3‖ ^ 2) + tw x_1 * ∑ A ∈ range 2, ∑ s ∈ range 5, ∑ B ∈ range 2, ∑ u ∈ range 5, md x_1 A s * md x_1 B u * ov (mb x_1 A s) (mb x_1 B u) (dz A B ^ 2))
  refine sum_nonneg fun t ht => ?_
  --> t : ℕ;  ht : t ∈ range nT
  --> ⊢ 0 ≤ ∑ x_1, ∑ x_2, tc t * exp (-te t * ‖x x_1 - x x_2‖ ^ 2) + 2 * ∑ x_1, ∑ x_2 ∈ range 2, ∑ u ∈ range 5, mfc x_2 t u * exp (-mfe x_2 t u * ‖x x_1 - cA x_2‖ ^ 2) + tw t * ∑ A ∈ range 2, ∑ s ∈ range 5, ∑ B ∈ range 2, ∑ u ∈ range 5, md t A s * md t B u * ov (mb t A s) (mb t B u) (dz A B ^ 2)
  obtain ⟨a, b, -, c⟩ := (F_val F).2 t (mr ht)
  --> a : 0 < tu t;  b : 0 ≤ tw t;  c : ∀ A < 2, ∀ s < 5, 0 < mb t A s
  have c' : ∀ p ∈ range 2 ×ˢ range 5, 0 < mb t p.1 p.2 := fun p h => c _ (mr (mem_product.1 h).1) _ (mr (mem_product.1 h).2)
  have d1 := fun i (_ : i ∈ univ) => (gN_sm a (x i)).2; have d2 := fun p h => (gN_sm (c' p h) (cA p.1)).2
  --> d1 : ∀ i ∈ univ, Dec (gN (tu t) (x i))
  --> d2 : ∀ p ∈ range 2 ×ˢ range 5, Dec (gN (mb t p.1 p.2) (cA p.1))
  have q := mul_nonneg b (ipF.quad (decL.comb (fun _ => 1) d1) (decL.comb (fun p => -md t p.1 p.2) d2) 1)
  --> q : 0 ≤ tw t * (((ip (fun x_1 => ∑ i, 1 * gN (tu t) (x i) x_1) fun x_1 => ∑ i, 1 * gN (tu t) (x i) x_1) + 2 * 1 * ip (fun x_1 => ∑ i, 1 * gN (tu t) (x i) x_1) fun x => ∑ i ∈ range 2 ×ˢ range 5, -md t i.1 i.2 * gN (mb t i.1 i.2) (cA i.1) x) + 1 ^ 2 * ip (fun x => ∑ i ∈ range 2 ×ˢ range 5, -md t i.1 i.2 * gN (mb t i.1 i.2) (cA i.1) x) fun x => ∑ i ∈ range 2 ×ˢ range 5, -md t i.1 i.2 * gN (mb t i.1 i.2) (cA i.1) x)
  rw [ipF.comb _ _ d1 d1, ipF.comb _ _ d1 d2, ipF.comb _ _ d2 d2] at q
  --> q : 0 ≤ tw t * (∑ i, ∑ j, 1 * 1 * ip (gN (tu t) (x i)) (gN (tu t) (x j)) + 2 * 1 * ∑ i, ∑ j ∈ range 2 ×ˢ range 5, 1 * -md t j.1 j.2 * ip (gN (tu t) (x i)) (gN (mb t j.1 j.2) (cA j.1)) + 1 ^ 2 * ∑ i ∈ range 2 ×ˢ range 5, ∑ j ∈ range 2 ×ˢ range 5, -md t i.1 i.2 * -md t j.1 j.2 * ip (gN (mb t i.1 i.2) (cA i.1)) (gN (mb t j.1 j.2) (cA j.1)))
  refine q.trans (le_of_eq ?_); simp only [mul_add, mul_sum, sum_product]
  refine congrArg₂ (·+·) (congrArg₂ (·+·) ?_ ?_) ?_
  --> ⊢ ∑ x_1, ∑ i, tw t * (1 * 1 * ip (gN (tu t) (x x_1)) (gN (tu t) (x i))) = …
  · sc i hi; sc j hj; rw [gN_ip (add_pos a a), ov, tc, te]; /-> i : Fin 18;  hi : i ∈ univ;  j : Fin 18;  hj : j ∈ univ  ⊢ tw t * (1 * 1 * (√(Real.pi / (tu t + tu t)) ^ 3 * exp (-(tu t * tu t / (tu t + tu t)) * ‖x i - x j‖ ^ 2))) = tw t * √(Real.pi / (tu t + tu t)) ^ 3 * exp (-(tu t * tu t / (tu t + tu t)) * ‖x i - x j‖ ^ 2) -/ ring
  --> ⊢ ∑ x_1, ∑ x_2 ∈ range 2, ∑ i ∈ range 5, tw t * (2 * 1 * (1 * -md t x_2 i * ip (gN (tu t) (x x_1)) (gN (mb t x_2 i) (cA x_2)))) = ∑ x_1, ∑ x_2 ∈ range 2, ∑ i ∈ range 5, 2 * (mfc x_2 t i * exp (-mfe x_2 t i * ‖x x_1 - cA x_2‖ ^ 2))
  · sc i hi; sc A hA; sc s hs; rw [gN_ip (add_pos a (c A (mr hA) s (mr hs))), ov, mfc, mfe]; /-> i : Fin 18;  hi : i ∈ univ;  A : ℕ;  hA : A ∈ range 2;  s : ℕ;  hs : s ∈ range 5  ⊢ tw t * (2 * 1 * (1 * -md t A s * (√(Real.pi / (tu t + mb t A s)) ^ 3 * exp (-(tu t * mb t A s / (tu t + mb t A s)) * ‖x i - cA A‖ ^ 2)))) = 2 * (-(tw t * md t A s * √(Real.pi / (tu t + mb t A s)) ^ 3) * exp (-(tu t * mb t A s / (tu t + mb t A s)) * ‖x i - cA A‖ ^ 2)) -/ ring
  --> ⊢ ∑ x ∈ range 2, ∑ x_1 ∈ range 5, ∑ x_2 ∈ range 2, ∑ i ∈ range 5, tw t * (1 ^ 2 * (-md t x x_1 * -md t x_2 i * ip (gN (mb t x x_1) (cA x)) (gN (mb t x_2 i) (cA x_2)))) = ∑ x ∈ range 2, ∑ x_1 ∈ range 5, ∑ x_2 ∈ range 2, ∑ i ∈ range 5, tw t * (md t x x_1 * md t x_2 i * ov (mb t x x_1) (mb t x_2 i) (dz x x_2 ^ 2))
  · sc A hA; sc s hs; sc B hB; sc u hu; rw [gN_ip (add_pos (c A (mr hA) s (mr hs)) (c B (mr hB) u (mr hu))), cA, cA, zz_d, dz_eq]; /-> A : ℕ;  hA : A ∈ range 2;  s : ℕ;  hs : s ∈ range 5;  B : ℕ;  hB : B ∈ range 2;  u : ℕ;  hu : u ∈ range 5  ⊢ tw t * (1 ^ 2 * (-md t A s * -md t B u * ov (mb t A s) (mb t B u) ((cz A - cz B) ^ 2))) = tw t * (md t A s * md t B u * ov (mb t A s) (mb t B u) ((cz A - cz B) ^ 2)) -/ ring
lemma pot_le {A} (hA : A < 2) {r : ℝ} (hr : 0 < r) : GS A 1 r + vC A + mfV A r - UA A r + ZZ A * (1/r) ≤ epsH * (1/r^2) := by
  have me : ∀ {t u}, t ∈ range nT → u ∈ range 5 → 0 ≤ mfe A t u := fun {t u} ht hu => by
    --> t u : ℕ;  ht : t ∈ range nT;  hu : u ∈ range 5  ⊢ 0 ≤ mfe A t u
    obtain ⟨a, -, -, c⟩ := (F_val F).2 t (mr ht); have := c A hA u (mr hu); unfold mfe; /-> a : 0 < tu t;  c : ∀ A < 2, ∀ s < 5, 0 < mb t A s;  this : 0 < mb t A u  ⊢ 0 ≤ tu t * mb t A u / (tu t + mb t A u) -/ positivity
  have nl := nf_le F hA; have e0 := (F_vpos F).1
  --> nl : nf A ≤ nm A;  e0 : 0 ≤ epsH
  have U0 : rm A (nf A) ≤ r → UA A r = 0 := fun h => by simp [UA, pl_out F hA h]
  rcases le_or_gt (rm A (nm A)) r with h | h
  --> h : rm A (nm A) ≤ r
  · have z := ((F_mesh F).2 A hA).2.2.1
    --> z : 0 < rm A (nm A)
    have a : mfV A r ≤ _ := sum_le_sum fun t ht => sum_le_sum fun u hu => (abs_le.1 (gfar _ (me ht hu) z.le h)).2
    --> a : mfV A r ≤ ∑ i ∈ range nT, ∑ i_1 ∈ range 5, |mfc A i i_1| * exp (-mfe A i i_1 * rm A (nm A) ^ 2)
    have b := F_potfar F A hA; unfold nV vc ve at b
    --> b : ∑ t ∈ range (ln A 1), |lc A 1 t| * exp (-lx A 1 t * rm A (nm A) ^ 2) + vC A + ∑ t ∈ range nT, ∑ u ∈ range 5, |mfc A t u| * exp (-mfe A t u * rm A (nm A) ^ 2) + ZZ A / rm A (nm A) ≤ 0
    have : ZZ A * (1/r) ≤ ZZ A / rm A (nm A) := by rw [mul_one_div]; gcongr; unfold ZZ; /-> ⊢ 0 ≤ if A = 0 then 15 else 4 -/ split_ifs <;> norm_num
    linarith [U0 ((rm_mono F hA nl le_rfl).trans h), (abs_le.1 (GS_abs F hA 1 (by simp) z.le h)).2, show 0 ≤ epsH * (1/r^2) by positivity]
  --> h : r < rm A (nm A)
  obtain ⟨j, hj, a, b⟩ := cover (rm A) _ ((rm0 F hA).trans_le hr.le) h
  --> j : ℕ;  hj : j < nm A;  a : rm A j ≤ r;  b : r < rm A (j + 1)
  obtain ⟨i, hi, z, u, v⟩ := pt_cover (ns A j) (qs A j) a b
  --> i : ℕ;  hi : i < ns A j + 1;  z : rm A j ≤ pt (rm A j) (rm A (j + 1)) (ns A j) (qs A j) i
  --> u : pt (rm A j) (rm A (j + 1)) (ns A j) (qs A j) i ≤ r
  --> v : r ≤ pt (rm A j) (rm A (j + 1)) (ns A j) (qs A j) (i + 1)
  have H := F_pot F A hA j hj i hi; replace z := (rm_pos F hA hj.le).trans z
  --> H : vcell A j (pt (rm A j) (rm A (j + 1)) (ns A j) (qs A j) i) (pt (rm A j) (rm A (j + 1)) (ns A j) (qs A j) (i + 1)) ≤ epsH
  --> z : 0 ≤ pt (rm A j) (rm A (j + 1)) (ns A j) (qs A j) i
  generalize pt _ _ _ _ i = lo at *; generalize pt _ _ _ _ (i+1) = up at *
  --> lo : ℝ;  u : lo ≤ r;  z : 0 ≤ lo;  up : ℝ;  v : r ≤ up;  H : vcell A j lo up ≤ epsH
  have m : min (Ul A j lo) (Ul A j up) ≤ UA A r := by
    unfold Ul; split_ifs with k
    swap; /-> k : ¬j < nf A  ⊢ min 0 0 ≤ UA A r -/ simp [U0 ((rm_mono F hA (not_lt.1 k) hj.le).trans a)]
    --> k : j < nf A
    --> ⊢ min (Un A j + (Un A (j + 1) - Un A j) * ((lo - rm A j) / (rm A (j + 1) - rm A j))) (Un A j + (Un A (j + 1) - Un A j) * ((up - rm A j) / (rm A (j + 1) - rm A j))) ≤ UA A r
    have : 0 < rm A (j+1)-rm A j := by linarith
    trans Un A j + (Un A (j+1)-Un A j)*((r-rm A j)/(rm A (j+1)-rm A j))
    --> ⊢ … ≤ Un A j + (Un A (j + 1) - Un A j) * ((r - rm A j) / (rm A (j + 1) - rm A j))
    · rcases le_total 0 (Un A (j+1)-Un A j) with s | s
      --> s : 0 ≤ Un A (j + 1) - Un A j
      · exact min_le_of_left_le (by gcongr)
      --> s : Un A (j + 1) - Un A j ≤ 0
      · exact min_le_of_right_le (add_le_add le_rfl (mul_le_mul_of_nonpos_left (by gcongr) s))
    --> ⊢ Un A j + (Un A (j + 1) - Un A j) * ((r - rm A j) / (rm A (j + 1) - rm A j)) ≤ UA A r
    obtain ⟨t, e, t0, t1, -⟩ := frac a b.le
    --> t : ℝ;  e : (r - rm A j) / (rm A (j + 1) - rm A j) = t;  t0 : 0 ≤ t;  t1 : 0 ≤ 1 - t
    have w := sum_le_sum fun (l : ℕ) (_ : l ∈ range 7) => sum_le_sum fun k' (_ : k' ∈ range (nK A)) => show (1-t)*(cc A l k'*hv 0*fv A l k' j - (2*l+1)/(8*Real.pi)*fv A l k' j^2) + t*(cc A l k'*hv 0*fv A l k' (j+1) - (2*l+1)/(8*Real.pi)*fv A l k' (j+1)^2) ≤ cc A l k' * hv 0 * pl A (fv A l k') r - (2*l+1)/(8*Real.pi) * pl A (fv A l k') r^2 by
      rw [pl_in F hA k a b, e]; /-> ⊢ … ≤ cc A l k' * hv 0 * (fv A l k' j + (fv A l k' (j + 1) - fv A l k' j) * t) - (2 * ↑l + 1) / (8 * Real.pi) * (fv A l k' j + (fv A l k' (j + 1) - fv A l k' j) * t) ^ 2 -/ linear_combination (by positivity : 0 ≤ (2*l+1)/(8*Real.pi)*t*(1-t)*(fv A l k' (j+1)-fv A l k' j)^2)
    --> w : ∑ i ∈ range 7, ∑ i_1 ∈ range (nK A), ((1 - t) * (cc A i i_1 * hv 0 * fv A i i_1 j - (2 * ↑i + 1) / (8 * Real.pi) * fv A i i_1 j ^ 2) + t * (cc A i i_1 * hv 0 * fv A i i_1 (j + 1) - (2 * ↑i + 1) / (8 * Real.pi) * fv A i i_1 (j + 1) ^ 2)) ≤ ∑ i ∈ range 7, ∑ i_1 ∈ range (nK A), (cc A i i_1 * hv 0 * pl A (fv A i i_1) r - (2 * ↑i + 1) / (8 * Real.pi) * pl A (fv A i i_1) r ^ 2)
    simp only [sum_add_distrib, ← mul_sum] at w; rw [UA, pl_in F hA k a b (ev A), e]; unfold Un; /-> w : (1 - t) * ∑ i ∈ range 7, ∑ i_1 ∈ range (nK A), … + t * ∑ i ∈ range 7, ∑ i_1 ∈ range (nK A), … ≤ …  ⊢ (long) -/ linear_combination w
  have c : mfV A r ≤ _ := sum_le_sum fun t ht => sum_le_sum fun _ hu => ghi_le _ (me ht hu) z u v
  --> c : mfV A r ≤ ∑ i ∈ range nT, ∑ i_1 ∈ range 5, ghi (mfc A i i_1) (mfe A i i_1) lo up
  unfold vcell at H; extract_lets B at H
  --> B : ℝ;  H : up * max 0 (ZZ A + max (lo * B) (up * B)) ≤ epsH
  have hB : GS A 1 r + vC A + mfV A r - UA A r ≤ B := by simp only [B, nV, vc, ve]; /-> ⊢ GS A 1 r + vC A + mfV A r - UA A r ≤ ∑ t ∈ range (ln A 1), ghi (lc A 1 t) (lx A 1 t) lo up + vC A + ∑ t ∈ range nT, ∑ u ∈ range 5, ghi (mfc A t u) (mfe A t u) lo up - min (Ul A j lo) (Ul A j up) -/ linarith [GS_hi F hA 1 (by simp) z u v]
  have : r*B ≤ max (lo*B) (up*B) := by rcases le_total 0 B with s | s; exact le_max_of_le_right (by gcongr); /-> s : B ≤ 0 -/ exact le_max_of_le_left (mul_le_mul_of_nonpos_right u s)
  have : r*(ZZ A+r*B) ≤ epsH := ((mul_le_mul_of_nonneg_left (le_max_of_le_right (add_le_add le_rfl this)) hr.le).trans (mul_le_mul_of_nonneg_right v (le_max_left _ _))).trans H
  grw [hB, ← this]; apply le_of_eq; field_simp; /-> ⊢ B * r + ZZ A = ZZ A + B * r -/ ring
lemma Vsq_le {A} (hA : A < 2) {r : ℝ} (hr : 0 ≤ r) : GS A 1 r^2 ≤ GS A 2 r := by
  rw [← sq_abs]
  --> ⊢ |GS A 1 r| ^ 2 ≤ GS A 2 r
  rcases le_or_gt (rm A (nm A)) r with h | h
  --> h : rm A (nm A) ≤ r
  · have z := rm_pos F hA le_rfl
    --> z : 0 ≤ rm A (nm A)
    exact (pow_le_pow_left₀ (abs_nonneg _) (GS_abs F hA 1 (by simp) z h) 2).trans ((F_sqfar F A hA).trans (GS_far F hA 2 (by simp) z h))
  --> h : r < rm A (nm A)
  obtain ⟨j, hj, a, b⟩ := cover (rm A) _ ((rm0 F hA).trans_le hr) h
  --> j : ℕ;  hj : j < nm A;  a : rm A j ≤ r;  b : r < rm A (j + 1)
  obtain ⟨i, hi, z, u, v⟩ := pt_cover (ns A j/3) (qs A j) a b
  --> i : ℕ;  hi : i < ns A j / 3 + 1;  z : rm A j ≤ pt (rm A j) (rm A (j + 1)) (ns A j / 3) (qs A j) i
  --> u : pt (rm A j) (rm A (j + 1)) (ns A j / 3) (qs A j) i ≤ r
  --> v : r ≤ pt (rm A j) (rm A (j + 1)) (ns A j / 3) (qs A j) (i + 1)
  have H := F_sq F A hA j hj i hi; replace z := (rm_pos F hA hj.le).trans z
  --> H : scell A (pt (rm A j) (rm A (j + 1)) (ns A j / 3) (qs A j) i) (pt (rm A j) (rm A (j + 1)) (ns A j / 3) (qs A j) (i + 1)) ≤ 0
  --> z : 0 ≤ pt (rm A j) (rm A (j + 1)) (ns A j / 3) (qs A j) i
  have := pow_le_pow_left₀ (abs_nonneg (GS A 1 r)) (max_le_max (GS_hi F hA 1 (by simp) z u v) (GS_lo F hA 1 (by simp) z u v)) 2
  --> this : |GS A 1 r| ^ 2 ≤ max (∑ t ∈ range (ln A 1), ghi (lc A 1 t) (lx A 1 t) (pt (rm A j) (rm A (j + 1)) (ns A j / 3) (qs A j) i) (pt (rm A j) (rm A (j + 1)) (ns A j / 3) (qs A j) (i + 1))) (∑ t ∈ range (ln A 1), ghi (-lc A 1 t) (lx A 1 t) (pt (rm A j) (rm A (j + 1)) (ns A j / 3) (qs A j) i) (pt (rm A j) (rm A (j + 1)) (ns A j / 3) (qs A j) (i + 1))) ^ 2
  unfold scell nV vc ve at H; /-> H : max (∑ t ∈ range (ln A 1), ghi (lc A 1 t) (lx A 1 t) … …) (∑ t ∈ range (ln A 1), ghi (-lc A 1 t) (lx A 1 t) (pt (rm A j) (rm A (j + 1)) (ns A j / 3) (qs A j) i) (pt (rm A j) (rm A (j + 1)) (ns A j / 3) (qs A j) (i + 1))) ^ 2 + ∑ t ∈ range (ln A 2), ghi (-lc A 2 t) (lx A 2 t) (pt (rm A j) (rm A (j + 1)) (ns A j / 3) (qs A j) i) (pt (rm A j) (rm A (j + 1)) (ns A j / 3) (qs A j) (i + 1)) ≤ 0 -/ linarith [GS_lo F hA 2 (by simp) z u v]
omit F in
lemma k3_sum (A) (x : Fin 18 → Space) : ∑ i, ∑ j, k3 A (x i) (x j) - ∑ i, k3 A (x i) (x i) = VarF A x + 2 * ∑ i, UA A ‖x i-cA A‖ - ∑ l ∈ range 7, ∑ k ∈ range (nK A), cc A l k^2 := by
  have e : ∀ x y, k3 A x y = ∑ l ∈ range 7, ∑ k ∈ range (nK A), ∑ m ∈ sh l, ft A l k m x * ft A l k m y - pl A (ev A) ‖x-cA A‖ - pl A (ev A) ‖y-cA A‖ := fun x y => by
    --> x y : Space
    --> ⊢ k3 A x y = ∑ l ∈ range 7, ∑ k ∈ range (nK A), ∑ m ∈ sh l, ft A l k m x * ft A l k m y - pl A (ev A) ‖x - cA A‖ - pl A (ev A) ‖y - cA A‖
    unfold k3 kA; congr 2; sc l hl; rw [sum_mul]; sc k hk; rw [← Ys_add (by have := mr hl; omega) (dir_n _) (dir_n _), mul_sum]; sc m hm; unfold ft lf; /-> l : ℕ;  hl : l ∈ range 7;  k : ℕ;  hk : k ∈ range (nK A);  m : ℕ;  hm : m ∈ sh l  ⊢ pl A (fv A l k) ‖x - cA A‖ * pl A (fv A l k) ‖y - cA A‖ * (Ys m (dir (x - cA A)) * Ys m (dir (y - cA A))) = pl A (fv A l k) ‖x - cA A‖ * Ys m (dir (x - cA A)) * (pl A (fv A l k) ‖y - cA A‖ * Ys m (dir (y - cA A))) -/ ring
  have f : ∀ l ∈ range 7, ∀ k y, cc A l k * hv 0 * pl A (fv A l k) ‖y-cA A‖ - (2*l+1)/(8*Real.pi) * pl A (fv A l k) ‖y-cA A‖^2 = ∑ m ∈ sh l, (cc A l k * ft A l k m y - ft A l k m y * ft A l k m y/2) := fun l hl k y => by
    --> l : ℕ;  hl : l ∈ range 7;  k : ℕ;  y : Space
    --> ⊢ cc A l k * hv 0 * pl A (fv A l k) ‖y - cA A‖ - (2 * ↑l + 1) / (8 * Real.pi) * pl A (fv A l k) ‖y - cA A‖ ^ 2 = ∑ m ∈ sh l, (cc A l k * ft A l k m y - ft A l k m y * ft A l k m y / 2)
    have l8 : l < 8 := by have := mr hl; /-> this : l < 7 -/ omega
    rw [sum_sub_distrib]; congr 1
    --> ⊢ cc A l k * hv 0 * pl A (fv A l k) ‖y - cA A‖ = ∑ x ∈ sh l, cc A l k * ft A l k x y
    · unfold cc; split_ifs with z; swap; /-> z : ¬l = 0  ⊢ 0 * hv 0 * pl A (fv A l k) ‖y - cA A‖ = ∑ x ∈ sh l, 0 * ft A l k x y -/ simp
      --> z : l = 0  ⊢ mc A k * hv 0 * pl A (fv A l k) ‖y - cA A‖ = ∑ x ∈ sh l, mc A k * ft A l k x y
      rw [z, show sh 0 = {0} by decide +kernel]; simp [ft, lf, Ys_P, hP0]; /-> ⊢ mc A k * hv 0 * pl A (fv A 0 k) ‖y - cA A‖ = mc A k * (pl A (fv A 0 k) ‖y - cA A‖ * hv 0) -/ ring
    --> ⊢ (2 * ↑l + 1) / (8 * Real.pi) * pl A (fv A l k) ‖y - cA A‖ ^ 2 = ∑ x ∈ sh l, ft A l k x y * ft A l k x y / 2
    · have u := unit_sq (dir_n (y-cA A)); simp only [sq] at u
      --> u : (dir (y - cA A)).ofLp 0 * (dir (y - cA A)).ofLp 0 + (dir (y - cA A)).ofLp 1 * (dir (y - cA A)).ofLp 1 + (dir (y - cA A)).ofLp 2 * (dir (y - cA A)).ofLp 2 = 1
      simp only [ft, lf, mul_mul_mul_comm _ (Ys _ _), ← sum_div, ← mul_sum]; rw [Ys_add l8 (dir_n _) (dir_n _), dot, u, KL_one l8]; /-> ⊢ … = pl A (fv A l k) ‖y - cA A‖ * pl A (fv A l k) ‖y - cA A‖ * ((2 * ↑l + 1) / (4 * Real.pi)) / 2 -/ ring
  have c : ∀ l k, cc A l k^2 = ∑ m ∈ sh l, cc A l k * cc A l k := fun l k => by
    --> l k : ℕ  ⊢ cc A l k ^ 2 = ∑ m ∈ sh l, cc A l k * cc A l k
    unfold cc; split_ifs with z; swap; /-> z : ¬l = 0  ⊢ 0 ^ 2 = ∑ x ∈ sh l, 0 * 0 -/ simp
    --> z : l = 0  ⊢ mc A k ^ 2 = ∑ x ∈ sh l, mc A k * mc A k
    rw [z, show sh 0 = {0} by decide +kernel]; /-> ⊢ mc A k ^ 2 = ∑ x ∈ {0}, mc A k * mc A k -/ simp [sq]
  have U : ∀ y, UA A ‖y-cA A‖ = _ := fun y => congrArg (· - 17 * pl A (ev A) ‖y-cA A‖) (sum_congr rfl fun l hl => sum_congr (s₁ := range (nK A)) rfl fun k _ => f l hl k y)
  --> U : ∀ (y : Space), UA A ‖y - cA A‖ = ∑ l ∈ range 7, ∑ k ∈ range (nK A), ∑ m ∈ sh l, (cc A l k * ft A l k m y - ft A l k m y * ft A l k m y / 2) - 17 * pl A (ev A) ‖y - cA A‖
  have V : ∀ (g : Fin 18 → ℝ) (c : ℝ), (∑ i, g i - c)^2 = ∑ i, ∑ j, g i * g j - 2 * ∑ i, c * g i + c*c := fun g c => by simp only [← mul_sum, ← sum_mul]; /-> g : Fin 18 → ℝ;  c : ℝ  ⊢ (∑ i, g i - c) ^ 2 = (∑ i, g i) * ∑ i, g i - 2 * (c * ∑ i, g i) + c * c -/ ring
  simp only [e, U, c, VarF, V, sum_sub_distrib, sum_add_distrib, sum_comm (s := univ (α := Fin 18)) (t := range _), sum_comm (s := univ (α := Fin 18)) (t := sh _), ← mul_sum _ _ (2:ℝ), ← mul_sum _ _ (17:ℝ), ← sum_div, sum_const (s := univ), card_univ, Fintype.card_fin, nsmul_eq_mul, Nat.cast_ofNat, ← mul_sum _ _ (18:ℝ)]; ring
def Vo (A : ℕ) (y : Space) : ℝ := GS A 1 ‖y-cA A‖ + kap A - epsH * (1/‖y-cA A‖^2)
lemma pot_low (x : Fin 18 → Space) (h : ∀ i j, j ≠ i → x i ≠ x j) (k : ∀ i A, x i ≠ cA A) : lowE + 2 * occE + ∑ A ∈ range 2, (cres A/2 + VarF A x/2 + ∑ i, Vo A (x i)) ≤ states.potential x := by
  have a := sum_le_sum fun i (_ : i ∈ univ) => sum_le_sum fun j (hj : j ∈ univ.erase i) => pair_le F (h i j (ne_of_mem_erase hj))
  --> a : ∑ i, ∑ i_1 ∈ univ.erase i, (wval (‖x i - x i_1‖ ^ 2) + k3 0 (x i) (x i_1) + k3 1 (x i) (x i_1) - epsK) ≤ ∑ i, ∑ i_1 ∈ univ.erase i, 1 / ‖x i - x i_1‖
  have b := fun A (hA : A < 2) => sum_le_sum fun i (_ : i ∈ univ) => pot_le F hA (norm_pos_iff.2 (sub_ne_zero.2 (k i A)))
  --> b : ∀ A < 2, ∑ i, (GS A 1 ‖x i - cA A‖ + vC A + mfV A ‖x i - cA A‖ - UA A ‖x i - cA A‖ + ZZ A * (1 / ‖x i - cA A‖)) ≤ ∑ i, epsH * (1 / ‖x i - cA A‖ ^ 2)
  have b0 := b 0 (by simp); have b1 := b 1 (by simp); have v := val_psd F x
  --> b0 : ∑ i, (GS 0 1 ‖x i - cA 0‖ + vC 0 + mfV 0 ‖x i - cA 0‖ - UA 0 ‖x i - cA 0‖ + ZZ 0 * (1 / ‖x i - cA 0‖)) ≤ ∑ i, epsH * (1 / ‖x i - cA 0‖ ^ 2)
  --> b1 : ∑ i, (GS 1 1 ‖x i - cA 1‖ + vC 1 + mfV 1 ‖x i - cA 1‖ - UA 1 ‖x i - cA 1‖ + ZZ 1 * (1 / ‖x i - cA 1‖)) ≤ ∑ i, epsH * (1 / ‖x i - cA 1‖ ^ 2)
  --> v : 0 ≤ ∑ i, ∑ j, wval (‖x i - x j‖ ^ 2) + 2 * ∑ i, ∑ A ∈ range 2, mfV A ‖x i - cA A‖ + cval
  have s2 : ∀ f : ℕ → ℝ, ∑ A ∈ range 2, f A = f 0 + f 1 := by simp [sum_range_succ]
  simp only [sum_erase_eq_sub (mem_univ _), sub_self, norm_zero, div_zero, sub_zero, zero_pow two_ne_zero, s2, pot_eq, lowE, Vo, Vn, ← cA0, ← cA1, sum_add_distrib, sum_sub_distrib, ← mul_sum, sum_const (s := univ), card_univ, Fintype.card_fin, nsmul_eq_mul, Nat.cast_ofNat, ZZ, if_true, one_ne_zero, if_false] at a b0 b1 v ⊢
  --> a : ∑ x_1, ∑ x_2, wval (‖x x_1 - x x_2‖ ^ 2) + ∑ x_1, ∑ x_2, k3 0 (x x_1) (x x_2) + ∑ x_1, ∑ x_2, k3 1 (x x_1) (x x_2) - 18 * (18 * epsK) - (18 * wval 0 + ∑ x_1, k3 0 (x x_1) (x x_1) + ∑ x_1, k3 1 (x x_1) (x x_1) - 18 * epsK) ≤ ∑ x_1, ∑ i, 1 / ‖x x_1 - x i‖
  --> b0 : ∑ x_1, GS 0 1 ‖x x_1 - cA 0‖ + 18 * vC 0 + ∑ x_1, mfV 0 ‖x x_1 - cA 0‖ - ∑ x_1, UA 0 ‖x x_1 - cA 0‖ + 15 * ∑ i, 1 / ‖x i - cA 0‖ ≤ epsH * ∑ i, 1 / ‖x i - cA 0‖ ^ 2
  --> b1 : ∑ x_1, GS 1 1 ‖x x_1 - cA 1‖ + 18 * vC 1 + ∑ x_1, mfV 1 ‖x x_1 - cA 1‖ - ∑ x_1, UA 1 ‖x x_1 - cA 1‖ + 4 * ∑ i, 1 / ‖x i - cA 1‖ ≤ epsH * ∑ i, 1 / ‖x i - cA 1‖ ^ 2
  --> v : 0 ≤ ∑ i, ∑ j, wval (‖x i - x j‖ ^ 2) + 2 * (∑ x_1, mfV 0 ‖x x_1 - cA 0‖ + ∑ x_1, mfV 1 ‖x x_1 - cA 1‖) + cval
  --> ⊢ (long)
  linarith [k3_sum 0 x, k3_sum 1 x]
end
lemma fib64 (h : ℕ → ℕ → ℝ) : ∑ a ∈ range 64, h (dg a) a = ∑ l ∈ range 8, ∑ a ∈ sh l, h l a := by
  rw [← sum_fiberwise_of_maps_to (g := dg) fun a ha => mem_range.2 (dg8 a (mr ha))]; sc l hl; sc a ha; /-> l : ℕ;  hl : l ∈ range 8;  a : ℕ;  ha : a ∈ sh l  ⊢ h (dg a) a = h l a -/ rw [(msh ha).2]
lemma fib4 (h : ℕ → ℕ → ℝ) : ∑ a ∈ range 4, h (dg a) a = ∑ l ∈ range 2, ∑ a ∈ sh l, h l a := by
  simp [sum_range_succ, show sh 0 = {0} by decide +kernel, show sh 1 = {1,2,3} by decide +kernel, show dg 0 = 0 from rfl, show dg 1 = 1 from rfl, show dg 2 = 1 from rfl, show dg 3 = 1 from rfl, add_assoc]
lemma r4 {a} (h : a ∈ range 4) : a < 64 := by have := mr h; /-> this : a < 4 -/ omega
lemma r28 {a} (h : a ∈ range 2) : a < 8 := by have := mr h; omega
lemma d4 {a} (h : a ∈ range 4) : dg a < 8 := dg8 a (r4 h)
lemma d64 {a} (h : a ∈ range 64) : dg a < 8 := dg8 a (mr h)
def Gm (Ψ : Cf → ℝ) (c : Space) (a : ℕ) (R S : ℝ → ℝ) : ℝ := gam Ψ (lf c R a) (lf c S a)
lemma GmF {Ψ : Cf → ℝ} (h : Dec Ψ) (c a) : Form Dec (Gm Ψ c a) := by
  refine ⟨decL, fun _ _ => (gamF h).symm _ _, fun x y z => ?_, fun k _ _ x y => ?_, fun _ => (gamF h).pos _⟩ <;> unfold Gm
  --> f✝ g✝ h✝ : ℝ → ℝ;  x : Dec f✝;  y : Dec g✝;  z : Dec h✝
  --> ⊢ gam Ψ (lf c (fun x => f✝ x + g✝ x) a) (lf c h✝ a) = gam Ψ (lf c f✝ a) (lf c h✝ a) + gam Ψ (lf c g✝ a) (lf c h✝ a)
  · rw [← (gamF h).addl (x.lf c a) (y.lf c a) (z.lf c a)]; congr 1; ext w; /-> w : Space  ⊢ lf c (fun x => f✝ x + g✝ x) a w = lf c f✝ a w + lf c g✝ a w -/ exact add_mul _ _ _
  --> k : ℝ;  x✝¹ x✝ : ℝ → ℝ;  x : Dec x✝¹;  y : Dec x✝
  --> ⊢ gam Ψ (lf c (fun x => k * x✝¹ x) a) (lf c x✝ a) = k * gam Ψ (lf c x✝¹ a) (lf c x✝ a)
  · rw [← (gamF h).smull k (x.lf c a) (y.lf c a)]; congr 1; ext w; /-> w : Space  ⊢ lf c (fun x => k * x✝¹ x) a w = k * lf c x✝¹ a w -/ exact mul_assoc _ _ _
def GV (c : Space) (u m : ℕ) (R : ℕ → ℝ → ℝ) : Space → ℝ := fun x => ∑ a ∈ range 64, G3 u m a * lf c (R (dg a)) a x
section
variable (F : Facts) {Ψ : Cf → ℝ} (h : Dec Ψ) (c : Space) {l : ℕ} (hl : l < 7)
include F hl
lemma K2 {u} (hu : u < 64) (f : ℝ → ℝ) (R x) : ∑ m ∈ sh l, lf c f m x * GV c u m R x = lf c (fun r => f r * ∑ k ∈ range 8, W3 l k u * R k r) u x := by
  simp only [GV, lf, mul_sum, sum_mul]
  --> ⊢ ∑ m ∈ sh l, ∑ i ∈ range 64, f ‖x - c‖ * Ys m (dir (x - c)) * (G3 u m i * (R (dg i) ‖x - c‖ * Ys i (dir (x - c)))) = ∑ i ∈ range 8, f ‖x - c‖ * (W3 l i u * R i ‖x - c‖) * Ys u (dir (x - c))
  rw [sum_comm, fib64 fun k a => ∑ m ∈ sh l, f ‖x-c‖ * Ys m (dir (x-c)) * (G3 u m a * (R k ‖x-c‖ * Ys a (dir (x-c))))]; sc k hk
  --> k : ℕ;  hk : k ∈ range 8
  --> ⊢ ∑ a ∈ sh k, ∑ m ∈ sh l, f ‖x - c‖ * Ys m (dir (x - c)) * (G3 u m a * (R k ‖x - c‖ * Ys a (dir (x - c)))) = f ‖x - c‖ * (W3 l k u * R k ‖x - c‖) * Ys u (dir (x - c))
  trans f ‖x-c‖ * R k ‖x-c‖ * (W3 l k u * Ys u (dir (x-c))); swap; /-> ⊢ f ‖x - c‖ * R k ‖x - c‖ * (W3 l k u * Ys u (dir (x - c))) = … -/ ring
  --> ⊢ … = f ‖x - c‖ * R k ‖x - c‖ * (W3 l k u * Ys u (dir (x - c)))
  rw [← (couple F (by omega) (mr hk) hu).1 _ (dir_n _), sum_comm]; simp only [mul_sum]; sc m hm; sc a ha; rw [G3_cyc u]; /-> m : ℕ;  hm : m ∈ sh l;  a : ℕ;  ha : a ∈ sh k  ⊢ f ‖x - c‖ * Ys m (dir (x - c)) * (G3 m a u * (R k ‖x - c‖ * Ys a (dir (x - c)))) = f ‖x - c‖ * R k ‖x - c‖ * (G3 m a u * (Ys m (dir (x - c)) * Ys a (dir (x - c)))) -/ ring
lemma K3 {u v} (hu : u < 64) (hv : v < 64) {R S : ℕ → ℝ → ℝ} (a : ∀ k < 8, Dec (R k)) (b : ∀ k < 8, Dec (S k)) : ∑ m ∈ sh l, ip (GV c u m R) (GV c v m S) = if u = v then ∑ k ∈ range 8, W3 l k u * ri (R k) (S k) else 0 := by
  trans ∑ m ∈ sh l, ∑ a ∈ range 64, G3 m a u * G3 m a v * ri (R (dg a)) (S (dg a))
  --> ⊢ … = ∑ m ∈ sh l, ∑ a ∈ range 64, G3 m a u * G3 m a v * ri (R (dg a)) (S (dg a))
  · sc m hm; unfold GV; rw [ipF.comb _ _ (fun i h => (a _ (d64 h)).lf c i) (fun i h => (b _ (d64 h)).lf c i)]; sc i hi
    --> m : ℕ;  hm : m ∈ sh l;  i : ℕ;  hi : i ∈ range 64
    --> ⊢ ∑ j ∈ range 64, G3 u m i * G3 v m j * ip (lf c (R (dg i)) i) (lf c (S (dg j)) j) = G3 m i u * G3 m i v * ri (R (dg i)) (S (dg i))
    rw [sum_congr rfl fun j hj => by rw [lf_ip F (a _ (d64 hi)) (b _ (d64 hj)) c (mr hi) (mr hj)]]; simp only [mul_ite, mul_zero, sum_ite_eq, if_pos hi]; /-> ⊢ G3 u m i * G3 v m i * ri (R (dg i)) (S (dg i)) = G3 m i u * G3 m i v * ri (R (dg i)) (S (dg i)) -/ rw [G3_cyc u, G3_cyc v]
  --> ⊢ ∑ m ∈ sh l, ∑ a ∈ range 64, G3 m a u * G3 m a v * ri (R (dg a)) (S (dg a)) = …
  rw [sum_comm, fib64 fun k a => ∑ m ∈ sh l, G3 m a u * G3 m a v * ri (R k) (S k)]; simp only [← sum_mul]
  --> ⊢ ∑ x ∈ range 8, (∑ i ∈ sh x, ∑ i_1 ∈ sh l, G3 i_1 i u * G3 i_1 i v) * ri (R x) (S x) = …
  rw [sum_congr rfl fun k hk => by rw [sum_comm, (couple F (by omega) (mr hk) hu).2 v hv]]; /-> ⊢ ∑ k ∈ range 8, (if u = v then W3 l k u else 0) * ri (R k) (S k) = … -/ split_ifs <;> simp
include h
lemma K1 (w : ℕ → ℝ) (R S : ℕ → ℕ → ℝ → ℝ) (a : ∀ j < 8, ∀ k < 8, Dec (R j k)) (b : ∀ j, ∀ k < 8, Dec (S j k)) : ∑ u ∈ range 4, ∑ m ∈ sh l, w (dg u) * gam Ψ (GV c u m (R (dg u))) (GV c u m (S (dg u))) = ∑ a ∈ range 64, ∑ j ∈ range 2, W3 j l a * (w j * Gm Ψ c a (R j (dg a)) (S j (dg a))) := by
  rw [fib4 fun j u => ∑ m ∈ sh l, w j * gam Ψ (GV c u m (R j)) (GV c u m (S j)), sum_comm (s := range 64)]; sc j hj
  --> j : ℕ;  hj : j ∈ range 2
  --> ⊢ ∑ a ∈ sh j, ∑ m ∈ sh l, w j * gam Ψ (GV c a m (R j)) (GV c a m (S j)) = ∑ x ∈ range 64, W3 j l x * (w j * Gm Ψ c x (R j (dg x)) (S j (dg x)))
  unfold GV; simp only [(gamF h).comb _ _ (fun i h => (a j (r28 hj) _ (d64 h)).lf c i) (fun i h => (b j _ (d64 h)).lf c i), mul_left_comm _ (w j), ← mul_sum]; congr 1
  --> ⊢ ∑ i ∈ sh j, ∑ i_1 ∈ sh l, ∑ i_2 ∈ range 64, ∑ j_1 ∈ range 64, G3 i i_1 i_2 * G3 i i_1 j_1 * gam Ψ (lf c (R j (dg i_2)) i_2) (lf c (S j (dg j_1)) j_1) = ∑ i ∈ range 64, W3 j l i * Gm Ψ c i (R j (dg i)) (S j (dg i))
  simp only [sum_comm (s := sh _) (t := range 64), ← sum_mul]; sc i hi
  --> i : ℕ;  hi : i ∈ range 64
  --> ⊢ ∑ x ∈ range 64, (∑ i_1 ∈ sh j, ∑ i_2 ∈ sh l, G3 i_1 i_2 i * G3 i_1 i_2 x) * gam Ψ (lf c (R j (dg i)) i) (lf c (S j (dg x)) x) = …
  rw [sum_congr rfl fun k hk => by rw [(couple F (r28 hj) (by omega) (mr hi)).2 k (mr hk)]]; /-> ⊢ ∑ k ∈ range 64, (if i = k then W3 j l i else 0) * gam Ψ (lf c (R j (dg i)) i) (lf c (S j (dg k)) k) = … -/ simp [mr hi, Gm]
lemma sosL (P : Pauli 9 Ψ) {f : ℝ → ℝ} (hf : Dec f) (z : ℝ) (o : ℕ → ℕ → ℝ → ℝ) (g : ℕ → ℕ → ℕ → ℝ → ℝ) (ho : ∀ s, ∀ j < 8, Dec (o s j)) (hg : ∀ s j, ∀ k < 8, Dec (g s j k)) {t : ℝ} (ht : 0 < t) (p : ℕ → ℕ → ℝ) (hp : ∀ s < 3, ∀ j < 2, 0 < p s j) (p1 : ∑ s ∈ range 3, ∑ a ∈ range 4, p s (dg a) ≤ 1) :
    Integrable (fun x => (∑ m ∈ sh l, (∑ i, lf c f m (x i) - z)^2) * Ψ x^2) ∧ 0 ≤ (∫ x, (∑ m ∈ sh l, (∑ i, lf c f m (x i) - z)^2) * Ψ x^2)
    + ∑ a ∈ range 64, ∑ s ∈ range 3, ∑ j ∈ range 2, W3 j l a * (2 * Gm Ψ c a (fun r => f r * o s j r) (g s j (dg a)) + (2+t+1/t)*(2*ri (o s j) (o s j)/p s j) * Gm Ψ c a (g s j (dg a)) (g s j (dg a)) - ∑ u ∈ range 3, (1+t) * ri (o s j) (o u j) * Gm Ψ c a (g s j (dg a)) (g u j (dg a)))
    + ∑ a ∈ range 4, ∑ s ∈ range 3, (∑ u ∈ range 3, (1+t) * (∑ k ∈ range 8, W3 l k a * ri (g s (dg a) k) (g u (dg a) k)) * Gm Ψ c a (o s (dg a)) (o u (dg a)) - 2 * Gm Ψ c a (fun r => f r * ∑ k ∈ range 8, W3 l k a * g s (dg a) k r) (o s (dg a))) := by
  choose r I H using fun m => sos h P (hf.lf c m).mod z (range 3 ×ˢ range 4) (fun i => lf c (o i.1 (dg i.2)) i.2) (fun i => GV c i.2 m (g i.1 (dg i.2))) (fun i hi => (ho _ _ (d4 (mem_product.1 hi).2)).lf _ _) (fun i hi => decL.comb _ fun a ha => (hg _ _ _ (d64 ha)).lf _ _) ht (fun i => p i.1 (dg i.2)) (fun i hi => hp _ (mr (mem_product.1 hi).1) _ (dg2 _ (mr (mem_product.1 hi).2))) (by rwa [sum_product])
  --> r : ℕ → ℝ;  I : ∀ (m : ℕ), HI (fun x => (∑ m_1, lf c f m (x m_1) - z) ^ 2 * Ψ x ^ 2) (r m)
  have J := HI.sum (sh l) fun m _ => I m; simp only [← sum_mul] at J
  --> J : HI (fun x => (∑ i ∈ sh l, (∑ m, lf c f i (x m) - z) ^ 2) * Ψ x ^ 2) (∑ i ∈ sh l, r i)
  refine ⟨J.1, (sum_nonneg (s := sh l) fun m _ => H m).trans (le_of_eq ?_)⟩
  rw [J.2, sum_add_distrib, add_assoc (∑ m ∈ sh l, r m)]; congr 1
  rw [sum_comm, sum_product, sum_comm (s := range 64), sum_comm (s := range 4) (t := range 3), ← sum_add_distrib]; sc s hs
  --> s : ℕ;  hs : s ∈ range 3  ⊢ (long)
  have e0 : ∀ u ∈ range 4, ∀ m ∈ sh l, (fun x => lf c f m x * lf c (o s (dg u)) u x) = GV c u m fun _ r => f r * o s (dg u) r := fun u hu m hm => by
    --> u : ℕ;  hu : u ∈ range 4;  m : ℕ;  hm : m ∈ sh l
    --> ⊢ (fun x => lf c f m x * lf c (o s (dg u)) u x) = GV c u m fun x r => f r * o s (dg u) r
    ext x; simp only [GV, lf, mul_left_comm (G3 _ _ _), ← mul_sum]
    --> x : Space
    --> ⊢ f ‖x - c‖ * Ys m (dir (x - c)) * (o s (dg u) ‖x - c‖ * Ys u (dir (x - c))) = f ‖x - c‖ * o s (dg u) ‖x - c‖ * ∑ i ∈ range 64, G3 u m i * Ys i (dir (x - c))
    rw [← Ys_prod F (r4 hu) (msh hm).1 (by have := dg2 u (mr hu); have := (msh hm).2; omega) (dir_n _)]; /-> ⊢ … = f ‖x - c‖ * o s (dg u) ‖x - c‖ * (Ys u (dir (x - c)) * Ys m (dir (x - c))) -/ ring
  --> e0 : ∀ u ∈ range 4, ∀ m ∈ sh l, (fun x => lf c f m x * lf c (o s (dg u)) u x) = GV c u m fun x r => f r * o s (dg u) r
  --> ⊢ (long)
  have e1 := K1 F h c hl (fun _ => 2) (fun j _ r => f r * o s j r) (g s) (fun j hj _ _ => hf.mul (ho s j hj)) (hg s)
  --> e1 : ∑ u ∈ range 4, ∑ m ∈ sh l, 2 * gam Ψ (GV c u m fun x r => f r * o s (dg u) r) (GV c u m (g s (dg u))) = ∑ a ∈ range 64, ∑ j ∈ range 2, W3 j l a * (2 * Gm Ψ c a (fun r => f r * o s j r) (g s j (dg a)))
  --> ⊢ (long)
  rw [sum_congr rfl fun u hu => sum_congr rfl fun m hm => by rw [← e0 u hu m hm]] at e1
  --> e1 : ∑ u ∈ range 4, ∑ m ∈ sh l, 2 * gam Ψ (fun x => lf c f m x * lf c (o s (dg u)) u x) (GV c u m (g s (dg u))) = …
  --> ⊢ (long)
  have e2 := K1 F h c hl (fun j => (2+t+1/t)*(2*ri (o s j) (o s j)/p s j)) (g s) (g s) (fun j _ => hg s j) (hg s)
  --> e2 : ∑ u ∈ range 4, ∑ m ∈ sh l, (2 + t + 1 / t) * (2 * ri (o s (dg u)) (o s (dg u)) / p s (dg u)) * gam Ψ (GV c u m (g s (dg u))) (GV c u m (g s (dg u))) = ∑ a ∈ range 64, ∑ j ∈ range 2, W3 j l a * ((2 + t + 1 / t) * (2 * ri (o s j) (o s j) / p s j) * Gm Ψ c a (g s j (dg a)) (g s j (dg a)))
  --> ⊢ (long)
  have e3 := sum_congr (s₁ := range 3) rfl fun u _ => K1 F h c hl (fun j => (1+t)*ri (o s j) (o u j)) (g s) (g u) (fun j _ => hg s j) (hg u)
  --> e3 : ∑ u ∈ range 3, ∑ u_1 ∈ range 4, ∑ m ∈ sh l, (1 + t) * ri (o s (dg u_1)) (o u (dg u_1)) * gam Ψ (GV c u_1 m (g s (dg u_1))) (GV c u_1 m (g u (dg u_1))) = ∑ u ∈ range 3, ∑ a ∈ range 64, ∑ j ∈ range 2, W3 j l a * ((1 + t) * ri (o s j) (o u j) * Gm Ψ c a (g s j (dg a)) (g u j (dg a)))
  --> ⊢ (long)
  simp only [sum_comm (s := range 3)] at e3
  --> e3 : ∑ x ∈ range 4, ∑ y ∈ sh l, ∑ x_1 ∈ range 3, (1 + t) * ri (o s (dg x)) (o x_1 (dg x)) * gam Ψ (GV c x y (g s (dg x))) (GV c x y (g x_1 (dg x))) = ∑ x ∈ range 64, ∑ y ∈ range 2, ∑ x_1 ∈ range 3, W3 y l x * ((1 + t) * ri (o s y) (o x_1 y) * Gm Ψ c x (g s y (dg x)) (g x_1 y (dg x)))
  --> ⊢ (long)
  conv_rhs => arg 1; simp only [mul_sub (W3 _ _ _), mul_add (W3 _ _ _), mul_sum, sum_sub_distrib, sum_add_distrib]
  rw [← e1, ← e2, ← e3, ← sum_add_distrib, ← sum_sub_distrib, ← sum_add_distrib]; sc u hu
  --> u : ℕ;  hu : u ∈ range 4  ⊢ (long)
  have a : ∑ m ∈ sh l, 2 * gam Ψ (fun x => lf c f m x * GV c u m (g s (dg u)) x) (lf c (o s (dg u)) u) = 2 * Gm Ψ c u (fun r => f r * ∑ k ∈ range 8, W3 l k u * g s (dg u) k r) (o s (dg u)) := by
    rw [← mul_sum, ← (gamF h).suml (u := fun m x => lf c f m x * GV c u m (g s (dg u)) x) (fun m _ => (hf.lf c m).mul (decL.comb _ fun a ha => (hg _ _ _ (d64 ha)).lf _ _)) ((ho _ _ (d4 hu)).lf _ _)]; simp only [K2 F c hl (r4 hu)]; /-> ⊢ 2 * gam Ψ (fun x => lf c … u x) (lf c (o s (dg u)) u) = 2 * Gm Ψ c u (fun r => f r * ∑ k ∈ range 8, W3 l k u * g s (dg u) k r) (o s (dg u)) -/ rfl
  have b : ∑ m ∈ sh l, (1+t) * ∑ j ∈ range 3 ×ˢ range 4, ip (GV c u m (g s (dg u))) (GV c j.2 m (g j.1 (dg j.2))) * gam Ψ (lf c (o s (dg u)) u) (lf c (o j.1 (dg j.2)) j.2) = ∑ v ∈ range 3, (1+t) * (∑ k ∈ range 8, W3 l k u * ri (g s (dg u) k) (g v (dg u) k)) * Gm Ψ c u (o s (dg u)) (o v (dg u)) := by
    rw [← mul_sum, sum_comm, sum_product, mul_sum]; sc v hv; dsimp only
    --> v : ℕ;  hv : v ∈ range 3
    --> ⊢ (1 + t) * ∑ y ∈ range 4, ∑ x ∈ sh l, ip (GV c u x (g s (dg u))) (GV c y x (g v (dg y))) * gam Ψ (lf c (o s (dg u)) u) (lf c (o v (dg y)) y) = …
    rw [sum_congr rfl fun w hw => by rw [← sum_mul, K3 F c hl (r4 hu) (r4 hw) (hg _ _) (hg _ _)]]; /-> ⊢ (1 + t) * ∑ w ∈ range 4, (if u = w then ∑ k ∈ range 8, W3 l k u * ri (g s (dg u) k) (g v (dg w) k) else 0) * gam Ψ (lf c (o s (dg u)) u) (lf c (o v (dg w)) w) = … -/ simp only [ite_mul, zero_mul, sum_ite_eq, if_pos hu, Gm, mul_assoc]
  have d : ∑ m ∈ sh l, (1+t) * ∑ j ∈ range 3 ×ˢ range 4, ip (lf c (o s (dg u)) u) (lf c (o j.1 (dg j.2)) j.2) * gam Ψ (GV c u m (g s (dg u))) (GV c j.2 m (g j.1 (dg j.2))) = ∑ m ∈ sh l, ∑ v ∈ range 3, (1+t) * ri (o s (dg u)) (o v (dg u)) * gam Ψ (GV c u m (g s (dg u))) (GV c u m (g v (dg u))) := by
    sc m hm; rw [sum_product, mul_sum]; sc v hv; dsimp only
    --> m : ℕ;  hm : m ∈ sh l;  v : ℕ;  hv : v ∈ range 3
    --> ⊢ (1 + t) * ∑ y ∈ range 4, ip (lf c (o s (dg u)) u) (lf c (o v (dg y)) y) * gam Ψ (GV c u m (g s (dg u))) (GV c y m (g v (dg y))) = …
    rw [sum_congr rfl fun w hw => by rw [lf_ip F (ho _ _ (d4 hu)) (ho _ _ (d4 hw)) c (r4 hu) (r4 hw)]]; /-> ⊢ (1 + t) * ∑ w ∈ range 4, (if u = w then ri (o s (dg u)) (o v (dg w)) else 0) * gam Ψ (GV c u m (g s (dg u))) (GV c w m (g v (dg w))) = … -/ simp only [ite_mul, zero_mul, sum_ite_eq, if_pos hu, mul_assoc]
  simp only [sum_add_distrib, sum_sub_distrib, a, b, d, lf_ip F (ho s _ (d4 hu)) (ho s _ (d4 hu)) c (r4 hu) (r4 hu), if_true, mul_assoc (2+t+1/t)]; ring
end
def RY (A l : ℕ) (c : ℕ → ℝ) : ℝ → ℝ := fun r => ∑ e ∈ range (nw A l), c e * Yr A l e r
lemma RY_c (A l c) : Continuous (RY A l c) := contL.comb _ fun _ _ => Yr_c _ _ _
def cI (A i n : ℕ) (R S : ℝ → ℝ) : ℝ := ∫ r in rm A i..rm A (i+1), r^n * (R r * S r)
def Ph (Ψ : Cf → ℝ) (A a : ℕ) (M : ℕ → ℕ → ℝ) : ℝ := ∑ e ∈ range (nw A (dg a)), ∑ f ∈ range (nw A (dg a)), M e f * gam Ψ (Y3 A a e) (Y3 A a f)
section
variable (Ψ : Cf → ℝ) (A a : ℕ) (M N : ℕ → ℕ → ℝ)
lemma Ph_add : Ph Ψ A a (fun i j => M i j + N i j) = Ph Ψ A a M + Ph Ψ A a N := by simp only [Ph, add_mul, sum_add_distrib]
lemma Ph_sub : Ph Ψ A a (fun i j => M i j - N i j) = Ph Ψ A a M - Ph Ψ A a N := by simp only [Ph, sub_mul, sum_sub_distrib]
lemma Ph_smul (c : ℝ) : Ph Ψ A a (fun i j => c * M i j) = c * Ph Ψ A a M := by simp only [Ph, mul_sum, mul_assoc]
lemma Ph_sum (s : Finset ℕ) (M : ℕ → ℕ → ℕ → ℝ) : Ph Ψ A a (fun i j => ∑ k ∈ s, M i j k) = ∑ k ∈ s, Ph Ψ A a fun i j => M i j k := by
  simp only [Ph, sum_mul]; rw [sum_comm (s := s)]; sc i hi; /-> i : ℕ;  hi : i ∈ range (nw A (dg a))  ⊢ ∑ x ∈ range (nw A (dg a)), ∑ i_1 ∈ s, M i x i_1 * gam Ψ (Y3 A a i) (Y3 A a x) = ∑ x ∈ s, ∑ x_1 ∈ range (nw A (dg a)), M i x_1 x * gam Ψ (Y3 A a i) (Y3 A a x_1) -/ exact sum_comm
end
section
variable (F : Facts) {A : ℕ} (hA : A < 2)
include F hA
lemma Yw_dec {l} (hl : l < 8) : ∀ e ∈ range (nw A l), Dec (Yr A l e) := fun _ he => Yr_dec (al_pos F hA hl (nw_nb F hA hl he))
lemma RY_dec {l} (hl : l < 8) (c) : Dec (RY A l c) := decL.comb _ (Yw_dec F hA hl)
lemma RY_ri {l} (hl : l < 8) (c d) : ri (RY A l c) (RY A l d) = ∑ e ∈ range (nw A l), ∑ f ∈ range (nw A l), c e * d f * YY A l e f := by
  unfold RY; rw [riF.comb _ _ (Yw_dec F hA hl) (Yw_dec F hA hl)]; sc e he; sc f hf; /-> e : ℕ;  he : e ∈ range (nw A l);  f : ℕ;  hf : f ∈ range (nw A l)  ⊢ c e * d f * ri (Yr A l e) (Yr A l f) = c e * d f * YY A l e f -/ rw [YY_eq (al_pos F hA hl (nw_nb F hA hl he)) (al_pos F hA hl (nw_nb F hA hl hf))]
lemma rm_cell {i} (hi : i ∈ range (nf A)) : 0 ≤ rm A i ∧ rm A i ≤ rm A (i+1) := by
  have := mr hi; have := nf_le F hA; /-> this✝ : i < nf A;  this : nf A ≤ nm A -/ exact ⟨rm_pos F hA (by omega), rm_mono F hA (by omega) (by omega)⟩
lemma cIF {i} (hi : i ∈ range (nf A)) (n) : Form Continuous (cI A i n) := by
  refine ⟨contL, fun f g => by simp only [cI, mul_comm], fun a b c => ?_, fun c _ _ _ _ => by simp only [cI, ← intervalIntegral.integral_const_mul]; congr 1; ext r; ring, fun f => intervalIntegral.integral_nonneg (rm_cell F hA hi).2 fun r m => mul_nonneg (pow_nonneg ((rm_cell F hA hi).1.trans m.1) _) (mul_self_nonneg _)⟩
  --> f✝ g✝ h✝ : ℝ → ℝ;  a : Continuous f✝;  b : Continuous g✝;  c : Continuous h✝
  --> ⊢ cI A i n (fun x => f✝ x + g✝ x) h✝ = cI A i n f✝ h✝ + cI A i n g✝ h✝
  simp only [cI, add_mul, mul_add]; /-> ⊢ ∫ (r : ℝ) in rm A i..rm A (i + 1), r ^ n * (f✝ r * h✝ r) + r ^ n * (g✝ r * h✝ r) = (∫ (r : ℝ) in rm A i..rm A (i + 1), r ^ n * (f✝ r * h✝ r)) + ∫ (r : ℝ) in rm A i..rm A (i + 1), r ^ n * (g✝ r * h✝ r) -/ exact intervalIntegral.integral_add (Continuous.intervalIntegrable (by fun_prop) _ _) (Continuous.intervalIntegrable (by fun_prop) _ _)
lemma CG_eq (i n) {l m e f} (hl : l < 8) (hm : m < 8) (he : e ∈ range (nw A l)) (hf : f ∈ range (nw A m)) : cI A i n (Yr A l e) (Yr A m f) = CG A i n l e m f := by
  have p := add_pos (al_pos F hA hl (nw_nb F hA hl he)) (al_pos F hA hm (nw_nb F hA hm hf))
  --> p : 0 < al A l e + al A m f
  simp only [cI, Yr, sum_mul_sum]; simp only [mul_sum]
  --> ⊢ ∫ (r : ℝ) in rm A i..rm A (i + 1), ∑ x ∈ range 2, ∑ i ∈ range 2, r ^ n * (yc A l e x * rg (l + 2 * x) (al A l e) r * (yc A m f i * rg (m + 2 * i) (al A m f) r)) = CG A i n l e m f
  rw [intervalIntegral.integral_finset_sum fun _ _ => Continuous.intervalIntegrable (by fun_prop) _ _]; sc u hu
  --> u : ℕ;  hu : u ∈ range 2
  --> ⊢ ∫ (x : ℝ) in rm A i..rm A (i + 1), ∑ i ∈ range 2, x ^ n * (yc A l e u * rg (l + 2 * u) (al A l e) x * (yc A m f i * rg (m + 2 * i) (al A m f) x)) = ∑ v ∈ range 2, yc A l e u * yc A m f v * (amt A (i + 1) (n + (l + 2 * u) + (m + 2 * v)) (xi A l e) (xi A m f) - amt A i (n + (l + 2 * u) + (m + 2 * v)) (xi A l e) (xi A m f))
  rw [intervalIntegral.integral_finset_sum fun _ _ => Continuous.intervalIntegrable (by fun_prop) _ _]; sc v hv
  --> v : ℕ;  hv : v ∈ range 2
  --> ⊢ ∫ (x : ℝ) in rm A i..rm A (i + 1), x ^ n * (… * (yc A m f v * rg (m + 2 * v) (al A m f) x)) = …
  refine Eq.trans ?_ (congrArg (yc A l e u * yc A m f v * ·) (intervalIntegral.integral_eq_sub_of_hasDerivAt (fun r _ => am_d p (n+(l+2*u)+(m+2*v)) r) ((rg_c _ _).intervalIntegrable (rm A i) (rm A (i+1)))))
  --> ⊢ … = yc A l e u * yc A m f v * ∫ (y : ℝ) in rm A i..rm A (i + 1), rg (n + (l + 2 * u) + (m + 2 * v)) (al A l e + al A m f) y
  simp only [← intervalIntegral.integral_const_mul]; congr 1; ext r; rw [← rg_mul]; /-> r : ℝ  ⊢ r ^ n * (yc A l e u * rg (l + 2 * u) (al A l e) r * (yc A m f v * rg (m + 2 * v) (al A m f) r)) = yc A l e u * yc A m f v * (r ^ n * (rg (l + 2 * u) (al A l e) r * rg (m + 2 * v) (al A m f) r)) -/ ring
lemma RES {U z : ℝ → ℝ} (dU : Dec U) (dz : Dec z) (cz : Continuous z) (P Q : ℕ → ℝ → ℝ) (cP : ∀ i, Continuous (P i)) (cQ : ∀ i, Continuous (Q i)) (a : ∀ i < nf A, ∀ r, rm A i ≤ r → r < rm A (i+1) → U r = P i r + r * Q i r) (b : ∀ r, rm A (nf A) ≤ r → U r = 0) :
    ri (fun r => U r - z r) (fun r => U r - z r) = ∑ i ∈ range (nf A), (cI A i 2 (P i) (P i) + 2 * cI A i 3 (P i) (Q i) + cI A i 4 (Q i) (Q i) - 2 * cI A i 2 (P i) z - 2 * cI A i 3 (Q i) z) + ri z z := by
  rw [riF.sub2 dU dz]; congr 1
  --> ⊢ ri U U - 2 * ri U z = …
  let g := fun i r => r^2*(P i r*P i r) + 2*(r^3*(P i r*Q i r)) + r^4*(Q i r*Q i r) - 2*(r^2*(P i r*z r)) - 2*(r^3*(Q i r*z r))
  have c := fun i hi => cell_int (f := g i) (rm_cell F hA (i := i) hi).1 (rm_cell F hA hi).2 (by simp only [g]; /-> i : ℕ;  hi : i ∈ range (nf A)  ⊢ Continuous fun r => r ^ 2 * (P i r * P i r) + 2 * (r ^ 3 * (P i r * Q i r)) + r ^ 4 * (Q i r * Q i r) - 2 * (r ^ 2 * (P i r * z r)) - 2 * (r ^ 3 * (Q i r * z r)) -/ fun_prop)
  --> c : ∀ i ∈ range (nf A), IntegrableOn ((Set.Ico (rm A i) (rm A (i + 1))).indicator (g i)) (Set.Ioi 0) volume ∧ ∫ (r : ℝ) in Set.Ioi 0, (Set.Ico (rm A i) (rm A (i + 1))).indicator (g i) r = ∫ (r : ℝ) in rm A i..rm A (i + 1), g i r
  trans ∫ r in Set.Ioi (0:ℝ), ∑ i ∈ range (nf A), (Set.Ico (rm A i) (rm A (i+1))).indicator (g i) r
  --> ⊢ ri U U - 2 * ri U z = ∫ (r : ℝ) in Set.Ioi 0, ∑ i ∈ range (nf A), (Set.Ico (rm A i) (rm A (i + 1))).indicator (g i) r
  · rw [ri, ri, ← integral_const_mul, ← integral_sub (mod_id.pow 2 (dU.mul dU)).int.integrableOn ((mod_id.pow 2 (dU.mul dz)).smul 2).int.integrableOn]
    --> ⊢ ∫ (a : ℝ) in Set.Ioi 0, a ^ 2 * (U a * U a) - 2 * (a ^ 2 * (U a * z a)) = …
    refine setIntegral_congr_fun measurableSet_Ioi fun r (hr : 0 < r) => ?_
    --> r : ℝ;  hr : 0 < r  ⊢ r ^ 2 * (U r * U r) - 2 * (r ^ 2 * (U r * z r)) = …
    trans pl A (fun _ => 1) r * (r^2*(U r*U r) - 2*(r^2*(U r*z r)))
    --> ⊢ … = pl A (fun x => 1) r * (r ^ 2 * (U r * U r) - 2 * (r ^ 2 * (U r * z r)))
    · rcases le_or_gt (rm A (nf A)) r with h | h
      --> h : rm A (nf A) ≤ r
      · simp [b r h]
      --> h : r < rm A (nf A)
      · obtain ⟨j, hj, u, v⟩ := cover (rm A) _ ((rm0 F hA).trans_le hr.le) h; /-> j : ℕ;  hj : j < nf A;  u : rm A j ≤ r;  v : r < rm A (j + 1) -/ simp [pl_in F hA hj u v]
    --> ⊢ pl A (fun x => 1) r * (r ^ 2 * (U r * U r) - 2 * (r ^ 2 * (U r * z r))) = …
    rw [pl, sum_mul]; sc i hi; unfold Set.indicator; split_ifs with m
    --> i : ℕ;  hi : i ∈ range (nf A);  m : r ∈ Set.Ico (rm A i) (rm A (i + 1))
    --> ⊢ (fun r => 1 + (1 - 1) * ((r - rm A i) / (rm A (i + 1) - rm A i))) r * … = g i r
    · simp only [a i (mr hi) r m.1 m.2, g]; /-> ⊢ (1 + …) * (r ^ 2 * ((P i r + r * Q i r) * (P i r + r * Q i r)) - 2 * (r ^ 2 * ((P i r + r * Q i r) * z r))) = r ^ 2 * (P i r * P i r) + 2 * (r ^ 3 * (P i r * Q i r)) + r ^ 4 * (Q i r * Q i r) - 2 * (r ^ 2 * (P i r * z r)) - 2 * (r ^ 3 * (Q i r * z r)) -/ ring
    --> i : ℕ;  hi : i ∈ range (nf A);  m : r ∉ Set.Ico (rm A i) (rm A (i + 1))
    --> ⊢ 0 * (r ^ 2 * (U r * U r) - 2 * (r ^ 2 * (U r * z r))) = 0
    · simp
  --> ⊢ ∫ (r : ℝ) in Set.Ioi 0, ∑ i ∈ range (nf A), (Set.Ico (rm A i) (rm A (i + 1))).indicator (g i) r = …
  rw [integral_finset_sum _ fun i hi => (c i hi).1]; sc i hi; rw [(c i hi).2]; simp only [g, cI, ← intervalIntegral.integral_const_mul]
  --> i : ℕ;  hi : i ∈ range (nf A)  ⊢ (long)
  rw [intervalIntegral.integral_sub, intervalIntegral.integral_sub, intervalIntegral.integral_add, intervalIntegral.integral_add] <;> exact Continuous.intervalIntegrable (by fun_prop) _ _
lemma pl_f {i r} (h : i < nf A) (a : rm A i ≤ r) (b : r < rm A (i+1)) (l k) : pl A (fv A l k) r = fp A l k i + r * fq A l k i := by rw [pl_in F hA h a b, fp, fq]; /-> ⊢ fv A l k i + (fv A l k (i + 1) - fv A l k i) * ((r - rm A i) / (rm A (i + 1) - rm A i)) = fv A l k i - (fv A l k (i + 1) - fv A l k i) / (rm A (i + 1) - rm A i) * rm A i + r * ((fv A l k (i + 1) - fv A l k i) / (rm A (i + 1) - rm A i)) -/ ring
lemma res1_eq (l k s) {j m} (hj : j < 8) (hm : m < 8) : (fun R => ri R R) (fun r => pl A (fv A l k) r * RY A j (oc A s j) r - RY A m (fc A l k s j m) r) = res1 A l k s j m := by
  have c := RY_c A
  --> c : ∀ (l : ℕ) (c : ℕ → ℝ), Continuous (RY A l c)
  dsimp only; rw [RES F hA ((pl_dec _ _).mul (RY_dec F hA hj _)) (RY_dec F hA hm _) (c _ _) (fun i r => fp A l k i * RY A j (oc A s j) r) (fun i r => fq A l k i * RY A j (oc A s j) r) (fun _ => (c _ _).const_mul _) (fun _ => (c _ _).const_mul _) (fun i h r a b => by rw [pl_f F hA h a b]; ring) (fun r h => by simp [pl_out F hA h]), RY_ri F hA hm, res1]
  congr 1; sc i hi
  --> i : ℕ;  hi : i ∈ range (nf A)  ⊢ (long)
  have o : ∀ {m}, m < 8 → ∀ w n, ∑ f ∈ range (nw A m), w f * OY A s j m f i n = cI A i (n+2) (RY A j (oc A s j)) (RY A m w) := fun {m} hm w n => by
    --> hm✝ : m✝ < 8;  w : ℕ → ℝ;  n : ℕ
    --> ⊢ ∑ f ∈ range (nw A m), w f * OY A s j m f i n = cI A i (n + 2) (RY A j (oc A s j)) (RY A m w)
    refine Eq.trans ?_ ((cIF F hA hi _).combr _ (fun _ _ => Yr_c _ _ _) (c _ _)).symm; sc f hf
    --> f : ℕ;  hf : f ∈ range (nw A m)
    --> ⊢ w f * OY A s j m f i n = w f * cI A i (n + 2) (RY A j (oc A s j)) (Yr A m f)
    unfold RY; rw [OY, if_pos (mr hf), (cIF F hA hi _).combl _ (fun _ _ => Yr_c _ _ _) (Yr_c _ _ _)]; congr 1; sc e he; /-> e : ℕ;  he : e ∈ range (nw A j)  ⊢ oc A s j e * CG A i (n + 2) j e m f = oc A s j e * cI A i (n + 2) (Yr A j e) (Yr A m f) -/ rw [CG_eq F hA _ _ hj hm he hf]
  have s1 : ∀ n (w : ℝ) (R S : ℝ → ℝ), cI A i n (fun r => w * R r) S = w * cI A i n R S := fun n w R S => by simp only [cI, ← intervalIntegral.integral_const_mul]; congr 1; ext r; /-> n : ℕ;  w : ℝ;  R S : ℝ → ℝ;  r : ℝ  ⊢ r ^ n * (w * R r * S r) = w * (r ^ n * (R r * S r)) -/ ring
  have s2 : ∀ n (w : ℝ) (R S : ℝ → ℝ), cI A i n S (fun r => w * R r) = w * cI A i n S R := fun n w R S => by simp only [cI, ← intervalIntegral.integral_const_mul]; congr 1; ext r; /-> n : ℕ;  w : ℝ;  R S : ℝ → ℝ;  r : ℝ  ⊢ r ^ n * (S r * (w * R r)) = w * (r ^ n * (S r * R r)) -/ ring
  simp only [s1, s2, OO, o hj, o hm]; ring
omit F hA in
def uu (A s a l k : ℕ) : ℝ → ℝ := fun r => pl A (fv A l k) r * ∑ m ∈ range 8, W3 l m a * RY A m (gc A l k s (dg a) m) r
lemma uu_dec (s a l k) : Dec (uu A s a l k) := (pl_dec _ _).mul (decL.comb _ fun m hm => RY_dec F hA (mr hm) _)
lemma res2_eq (s) {a} (ha : dg a < 8) : (fun R => ri R R) (fun r => ∑ l ∈ range 7, ∑ k ∈ range (nK A), uu A s a l k r - RY A (dg a) (zc A s (dg a)) r) = res2 A s a := by
  have c := RY_c A
  --> c : ∀ (l : ℕ) (c : ℕ → ℝ), Continuous (RY A l c)
  dsimp only; rw [RES F hA (decL.sum fun l _ => decL.sum fun k _ => uu_dec F hA s a l k) (RY_dec F hA ha _) (c _ _) (fun i r => ∑ m ∈ range 8, RY A m (uP A s a i m) r) (fun i r => ∑ m ∈ range 8, RY A m (uQ A s a i m) r) (fun _ => contL.sum fun _ _ => c _ _) (fun _ => contL.sum fun _ _ => c _ _) (fun i h r u v => by
    --> i : ℕ;  h : i < nf A;  r : ℝ;  u : rm A i ≤ r;  v : r < rm A (i + 1)
    --> ⊢ ∑ i ∈ range 7, ∑ i_1 ∈ range (nK A), uu A s a i i_1 r = ∑ m ∈ range 8, RY A m (uP A s a i m) r + r * ∑ m ∈ range 8, RY A m (uQ A s a i m) r
    simp only [uu, pl_f F hA h u v, RY, uP, uQ, mul_sum, sum_mul, ← sum_add_distrib]; simp only [sum_comm (t := range 8)]; sc m hm; simp only [sum_comm (t := range (nw A m))]; sc e he; sc l hl; sc k hk; ring) (fun r h => by simp [uu, pl_out F hA h]), RY_ri F hA ha, res2]
  congr 1; sc i hi
  --> i : ℕ;  hi : i ∈ range (nf A)  ⊢ (long)
  have o : ∀ n (v : ℕ → ℕ → ℝ) w {m}, m < 8 → cI A i n (fun r => ∑ l ∈ range 8, RY A l (v l) r) (RY A m w) = ∑ l ∈ range 8, ∑ e ∈ range (nw A l), ∑ f ∈ range (nw A m), v l e * w f * CG A i n l e m f := fun n v w m hm => by
    --> n : ℕ;  v : ℕ → ℕ → ℝ;  w : ℕ → ℝ;  m : ℕ;  hm : m < 8
    --> ⊢ cI A i n (fun r => ∑ l ∈ range 8, RY A l (v l) r) (RY A m w) = ∑ l ∈ range 8, ∑ e ∈ range (nw A l), ∑ f ∈ range (nw A m), v l e * w f * CG A i n l e m f
    rw [(cIF F hA hi _).suml (fun _ _ => c _ _) (c _ _)]; sc l hl; unfold RY; rw [(cIF F hA hi _).comb _ _ (fun _ _ => Yr_c _ _ _) (fun _ _ => Yr_c _ _ _)]; sc e he; sc f hf; /-> l : ℕ;  hl : l ∈ range 8;  e : ℕ;  he : e ∈ range (nw A l);  f : ℕ;  hf : f ∈ range (nw A m)  ⊢ v l e * w f * cI A i n (Yr A l e) (Yr A m f) = v l e * w f * CG A i n l e m f -/ rw [CG_eq F hA _ _ (mr hl) hm he hf]
  have o2 : ∀ n (v w : ℕ → ℕ → ℝ), cI A i n (fun r => ∑ l ∈ range 8, RY A l (v l) r) (fun r => ∑ l ∈ range 8, RY A l (w l) r) = ∑ l ∈ range 8, ∑ e ∈ range (nw A l), ∑ m ∈ range 8, ∑ f ∈ range (nw A m), v l e * w m f * CG A i n l e m f := fun n v w => by
    --> n : ℕ;  v w : ℕ → ℕ → ℝ
    --> ⊢ (cI A i n (fun r => ∑ l ∈ range 8, RY A l (v l) r) fun r => ∑ l ∈ range 8, RY A l (w l) r) = ∑ l ∈ range 8, ∑ e ∈ range (nw A l), ∑ m ∈ range 8, ∑ f ∈ range (nw A m), v l e * w m f * CG A i n l e m f
    rw [(cIF F hA hi _).symm, (cIF F hA hi _).suml (fun _ _ => c _ _) (contL.sum fun _ _ => c _ _), sum_congr rfl fun m hm => by rw [(cIF F hA hi _).symm, o _ _ _ (mr hm)], sum_comm]; sc l hl; /-> l : ℕ;  hl : l ∈ range 8  ⊢ ∑ x ∈ range 8, ∑ e ∈ range (nw A l), ∑ f ∈ range (nw A x), v l e * w x f * CG A i n l e x f = … -/ exact sum_comm
  have t : ∀ n l e m f, e ∈ range (nw A l) → f ∈ range (nw A m) → CGt A i n l e m f = CG A i (n+2) l e m f := fun n l e m f a b => if_pos ⟨mr hi, mr a, mr b⟩
  simp +contextual only [o2, o _ _ _ ha, t]
lemma nonloc {Ψ : Cf → ℝ} (h : Dec Ψ) (P : Pauli 9 Ψ) (n1 : ip Ψ Ψ = 1) : ∃ r, HI (fun x => VarF A x * Ψ x^2) r ∧ 0 ≤ r + ∑ a ∈ range 64, Ph Ψ A a (NL A a) + cres A := by
  have d := @RY_dec F A hA
  --> d : ∀ {l : ℕ}, l < 8 → ∀ (c : ℕ → ℝ), Dec (RY A l c)
  have G := GmF h (cA A)
  --> G : ∀ (a : ℕ), Form Dec (Gm Ψ (cA A) a)
  have FS := fun l (hl : l ∈ range 7) k (hk : k ∈ range (nK A)) => F_sos F A hA l (mr hl) k (mr hk)
  --> FS : ∀ l ∈ range 7, ∀ k ∈ range (nK A), 0 < tt A l k ∧ ∑ s ∈ range 3, ∑ a ∈ range 4, pp A l k s (dg a) ≤ 1 ∧ ∀ s < 3, ∀ j < 2, 0 < pp A l k s j ∧ 0 < eta A l k s j
  have S := fun l hl k hk => sosL F h (cA A) (mr hl) P (pl_dec A (fv A l k)) (cc A l k) (fun s j => RY A j (oc A s j)) (fun s j m => RY A m (gc A l k s j m)) (fun _ _ h => d h _) (fun _ _ _ h => d h _) (FS l hl k hk).1 (pp A l k) (fun s hs j hj => ((FS l hl k hk).2.2 s hs j hj).1) (FS l hl k hk).2.1
  refine ⟨_, (HI.sum _ fun l hl => HI.sum _ fun k hk => .of (S l hl k hk).1).congr (fun x => by simp only [VarF, ft, sum_mul]) rfl, (sum_nonneg fun l hl => sum_nonneg fun k hk => (S l hl k hk).2).trans ?_⟩
  clear S
  have ph : ∀ {a}, dg a < 8 → ∀ u v : ℕ → ℝ, Ph Ψ A a (fun e f => u e * v f) = Gm Ψ (cA A) a (RY A (dg a) u) (RY A (dg a) v) := fun {a} ha u v => ((G a).comb u v (Yw_dec F hA ha) (Yw_dec F hA ha)).symm
  have yo : ∀ {a} {U z g : ℝ → ℝ} {e w : ℝ}, a < 64 → Dec U → Dec z → Dec g → 0 < e → (fun R => ri R R) (fun r => U r - z r) = w → |2 * (Gm Ψ (cA A) a U g - Gm Ψ (cA A) a z g)| ≤ 2*w/e + e * Gm Ψ (cA A) a g g := fun {a U z g e w} ha u v g he E => by
    --> a : ℕ;  U z g✝ : ℝ → ℝ;  e w : ℝ;  ha : a < 64;  u : Dec U;  v : Dec z;  g : Dec g✝;  he : 0 < e
    --> E : ((fun R => ri R R) fun r => U r - z r) = w
    --> ⊢ |2 * (Gm Ψ (cA A) a U g✝ - Gm Ψ (cA A) a z g✝)| ≤ 2 * w / e + e * Gm Ψ (cA A) a g✝ g✝
    have y := (G a).young (u.sub v) g he
    --> y : |2 * Gm Ψ (cA A) a (fun x => U x - z x) g✝| ≤ (Gm Ψ (cA A) a (fun x => U x - z x) fun x => U x - z x) / e + e * Gm Ψ (cA A) a g✝ g✝
    have b := gam_le h P n1 ((u.sub v).lf (cA A) a)
    --> b : gam Ψ (lf (cA A) (fun x => U x - z x) a) (lf (cA A) (fun x => U x - z x) a) ≤ 2 * ip (lf (cA A) (fun x => U x - z x) a) (lf (cA A) (fun x => U x - z x) a)
    rw [lf_ip F (u.sub v) (u.sub v) _ ha ha, if_pos rfl] at b
    --> b : … ≤ 2 * ri (fun x => U x - z x) fun x => U x - z x
    rw [← (G a).subl u v g, ← E]; /-> ⊢ |2 * Gm Ψ (cA A) a (fun x => U x - z x) g✝| ≤ (2 * (fun R => ri R R) fun r => U r - z r) / e + e * Gm Ψ (cA A) a g✝ g✝ -/ exact y.trans (add_le_add (div_le_div_of_nonneg_right b he.le) le_rfl)
  have sp : ∑ a ∈ range 64, Ph Ψ A a (NL A a) = ∑ a ∈ range 64, Ph Ψ A a (Np A a) + ∑ a ∈ range 4, Ph Ψ A a (Nh A a) := by
    rw [show range 4 = (range 64).filter (· < 4) by decide +kernel, sum_filter, ← sum_add_distrib]; sc a ha
    --> a : ℕ;  ha : a ∈ range 64
    --> ⊢ Ph Ψ A a (NL A a) = Ph Ψ A a (Np A a) + if a < 4 then Ph Ψ A a (Nh A a) else 0
    unfold NL; /-> ⊢ (Ph Ψ A a fun e f => Np A a e f + if a < 4 then Nh A a e f else 0) = … -/ split_ifs <;> simp only [add_zero, Ph_add]
  simp only [sum_add_distrib]; rw [sp, cres, add_assoc, add_assoc _ (_+_) (_+_)]; refine add_le_add le_rfl ?_
  rw [add_add_add_comm]; refine add_le_add ?_ ?_
  · simp only [sum_comm (t := range 64)]; rw [← sum_add_distrib]; refine sum_le_sum fun a ha => ?_
    --> a : ℕ;  ha : a ∈ range 64  ⊢ (long)
    unfold Np; simp only [Ph_sum, ← sum_add_distrib]
    refine sum_le_sum fun l hl => sum_le_sum fun k hk => sum_le_sum fun s hs => sum_le_sum fun j hj => ?_
    --> l : ℕ;  hl : l ∈ range 7;  k : ℕ;  hk : k ∈ range (nK A);  s : ℕ;  hs : s ∈ range 3;  j : ℕ
    --> hj : j ∈ range 2  ⊢ (long)
    have y := (abs_le.1 (yo (mr ha) ((pl_dec _ _).mul (d (r28 hj) _)) (d (d64 ha) _) (d (d64 ha) (gc A l k s j (dg a))) ((FS l hl k hk).2.2 s (mr hs) j (mr hj)).2 (res1_eq F hA l k s (r28 hj) (d64 ha)))).2
    --> y : 2 * (Gm Ψ (cA A) a (fun x => pl A (fv A l k) x * RY A j (oc A s j) x) (RY A (dg a) (gc A l k s j (dg a))) - Gm Ψ (cA A) a (RY A (dg a) (fc A l k s j (dg a))) (RY A (dg a) (gc A l k s j (dg a)))) ≤ 2 * res1 A l k s j (dg a) / eta A l k s j + eta A l k s j * Gm Ψ (cA A) a (RY A (dg a) (gc A l k s j (dg a))) (RY A (dg a) (gc A l k s j (dg a)))
    --> ⊢ (long)
    have w : 0 ≤ W3 j l a := sum_nonneg fun _ _ => ite_nonneg (sum_nonneg fun _ _ => ite_nonneg (mul_self_nonneg _) le_rfl) le_rfl
    simp only [Ph_sum, Ph_smul, Ph_add, Ph_sub, ph (d64 ha), RY_ri F hA (r28 hj), ← oo.eq_1, lam, mul_assoc (1+tt A l k), ← mul_sum]
    linear_combination W3 j l a * y
  · simp only [sum_comm (t := range 4)]; rw [← sum_add_distrib]; refine sum_le_sum fun a ha => ?_
    --> a : ℕ;  ha : a ∈ range 4  ⊢ (long)
    unfold Nh; rw [Ph_sum, ← sum_add_distrib, sum_congr rfl fun l _ => sum_comm, sum_comm]; refine sum_le_sum fun s hs => ?_
    --> s : ℕ;  hs : s ∈ range 3  ⊢ (long)
    have u := uu_dec F hA s a
    --> u : ∀ (l k : ℕ), Dec (uu A s a l k)  ⊢ (long)
    have y := (abs_le.1 (yo (r4 ha) (decL.sum fun l _ => decL.sum fun k _ => u l k) (d (d4 ha) _) (d (d4 ha) (oc A s (dg a))) (F_zeta F A hA s (mr hs) _ (dg2 a (mr ha))) (res2_eq F hA s (d4 ha)))).1
    --> y : -(2 * res2 A s a / zeta A s (dg a) + zeta A s (dg a) * Gm Ψ (cA A) a (RY A (dg a) (oc A s (dg a))) (RY A (dg a) (oc A s (dg a)))) ≤ 2 * (Gm Ψ (cA A) a (fun x => ∑ i ∈ range 7, ∑ i_1 ∈ range (nK A), uu A s a i i_1 x) (RY A (dg a) (oc A s (dg a))) - Gm Ψ (cA A) a (RY A (dg a) (zc A s (dg a))) (RY A (dg a) (oc A s (dg a))))
    --> ⊢ (long)
    rw [(G a).suml (fun l _ => decL.sum fun k _ => u l k) (d (d4 ha) _)] at y; simp only [(G a).suml (fun k _ => u _ k) (d (d4 ha) _)] at y
    --> y : … ≤ 2 * (∑ x ∈ range 7, ∑ i ∈ range (nK A), Gm Ψ (cA A) a (uu A s a x i) (RY A (dg a) (oc A s (dg a))) - …)
    --> ⊢ (long)
    have e : ∑ l ∈ range 7, ∑ k ∈ range (nK A), ∑ u ∈ range 3, (1+tt A l k) * (∑ m ∈ range 8, W3 l m a * ri (RY A m (gc A l k s (dg a) m)) (RY A m (gc A l k u (dg a) m))) * Gm Ψ (cA A) a (RY A (dg a) (oc A s (dg a))) (RY A (dg a) (oc A u (dg a))) = ∑ u ∈ range 3, hh A a s u * Gm Ψ (cA A) a (RY A (dg a) (oc A s (dg a))) (RY A (dg a) (oc A u (dg a))) := by
      simp only [sum_comm (t := range 3)]; sc u hu; simp only [hh, sum_mul]; sc l hl; sc k hk; congr 2; sc m hm; /-> u : ℕ;  hu : u ∈ range 3;  l : ℕ;  hl : l ∈ range 7;  k : ℕ;  hk : k ∈ range (nK A);  m : ℕ;  hm : m ∈ range 8  ⊢ W3 l m a * ri (RY A m (gc A l k s (dg a) m)) (RY A m (gc A l k u (dg a) m)) = W3 l m a * gg A l k (dg a) m s u -/ rw [RY_ri F hA (mr hm), gg]
    simp only [Ph_sum, Ph_smul, Ph_add, Ph_sub, ph (d4 ha), sum_sub_distrib, e, ← mul_sum]; unfold uu at y; /-> y : … ≤ 2 * (∑ x ∈ range 7, ∑ i ∈ range (nK A), Gm Ψ (cA A) a (fun r => pl A (fv A x i) r * ∑ m ∈ range 8, W3 x m a * RY A m (gc A x i s (dg a) m) r) (RY A (dg a) (oc A s (dg a))) - …)  ⊢ (long) -/ linarith
end
def Reps (G : Space → ℝ) (o : ℝ) (d : ℕ) (M : ℕ → ℕ → ℝ) : Prop := ∀ p q k, p+q+k ≤ d → HI (fun x : Space => x 0^p * x 1^q * (x 2-o)^k * G x) (df p * df q * M (p/2+q/2) k)
def WW' (A : ℕ) (r : ℝ) : ℝ := -GS A 1 r + dl A/(r^2+ep A) - GS A 3 r
def gI (i : ℕ) := gN (ex i) (cA (cen i))
def Wt (A b : ℕ) (x : Space) : ℝ := if 3 ≤ b then GS A (if b = 5 then 3 else b-3) ‖x-cA A‖ else (‖x-cA A‖^2+ep A) * GS A b ‖x-cA A‖
def BF (y p : ℕ) : Space → ℝ := if y = 0 then X3 (pA p) (pa p) (pe p) else Y3 (pA p) (pa p) (pe p)
def BC (c : ℕ → ℝ) (u : ℕ → Space → ℝ) : Space → ℝ := fun x => ∑ p ∈ range nP, c p * u p x
def FY (A y p : ℕ) : Space → ℝ := fun x => ∑ r ∈ range (sn p), FF A y p r * BF 1 (sp p r) x
lemma HI.bil {w : Space → ℝ} {s t : Finset ℕ} {u v : ℕ → Space → ℝ} {M : ℕ → ℕ → ℝ} (h : ∀ i ∈ s, ∀ j ∈ t, HI (fun x => w x * (u i x * v j x)) (M i j)) (c d : ℕ → ℝ) : HI (fun x => w x * ((∑ i ∈ s, c i * u i x) * ∑ j ∈ t, d j * v j x)) (∑ i ∈ s, ∑ j ∈ t, c i * M i j * d j) :=
  (HI.sum s fun i hi => HI.sum t fun j hj => (h i hi j hj).smul (c i * d j)).congr (fun x => by rw [sum_mul_sum]; simp only [mul_sum]; sc i hi; sc j hj; ring) (by sc i hi; sc j hj; /-> i : ℕ;  hi : i ∈ s;  j : ℕ;  hj : j ∈ t  ⊢ c i * M i j * d j = c i * d j * M i j -/ ring)
section
variable (F : Facts)
include F
lemma rep1 {A b i j} (hA : A < 2) (hb : b < 4) (hi : 0 < ex i) (hj : 0 < ex j) : Reps (fun x => gI i x * gI j x * GS A b ‖x-cA A‖) (cz (cen i)) 20 (M1 A b i j) := by
  intro p q k h
  --> p q k : ℕ;  h : p + q + k ≤ 20
  --> ⊢ HI (fun x => x.ofLp 0 ^ p * x.ofLp 1 ^ q * (x.ofLp 2 - cz (cen i)) ^ k * … x) (df p * df q * M1 A b i j (p / 2 + q / 2) k)
  have s := add_pos hi hj
  --> s : 0 < ex i + ex j
  have s2 := fun t ht => add_pos_of_pos_of_nonneg s (lx_pos F hA b hb (t := t) ht)
  --> s2 : ∀ t ∈ range (ln A b), 0 < ex i + ex j + lx A b t
  let m := gmid (ex i) (ex j) (cA (cen i)) (cA (cen j))
  let E := fun t => exp (-(ex i*ex j/(ex i+ex j))*‖cA (cen i)-cA (cen j)‖^2) * exp (-((ex i+ex j)*lx A b t/(ex i+ex j+lx A b t))*‖m-cA A‖^2)
  refine (HI.sum _ fun t ht => (g3 (s2 t ht) p q k (cA (cen i)) (gmid (ex i+ex j) (lx A b t) m (cA A))).smul (lc A b t * E t)).congr (fun x => ?_) ?_
  --> x : Space
  --> ⊢ … = ∑ i_1 ∈ range (ln A b), lc A b i_1 * E i_1 * ((x.ofLp 0 - (cA (cen i)).ofLp 0) ^ p * (x.ofLp 1 - (cA (cen i)).ofLp 1) ^ q * (x.ofLp 2 - (cA (cen i)).ofLp 2) ^ k * gN (ex i + ex j + lx A b i_1) (gmid (ex i + ex j) (lx A b i_1) m (cA A)) x)
  · simp only [GS, mul_sum]; sc t ht
    --> t : ℕ;  ht : t ∈ range (ln A b)
    --> ⊢ … * (gI i x * gI j x * (lc A b t * exp (-lx A b t * ‖x - cA A‖ ^ 2))) = lc A b t * E t * (… * gN (ex i + ex j + lx A b t) (gmid (ex i + ex j) (lx A b t) m (cA A)) x)
    rw [gI, gI, gN_mul s, mul_assoc (exp _), show exp (-lx A b t*‖x-cA A‖^2) = gN (lx A b t) (cA A) x from rfl, mul_left_comm _ (lc A b t), gN_mul (s2 t ht)]
    --> ⊢ … * (exp (-(ex i * ex j / (ex i + ex j)) * ‖cA (cen i) - cA (cen j)‖ ^ 2) * (lc A b t * (exp (-((ex i + ex j) * lx A b t / (ex i + ex j + lx A b t)) * ‖gmid (ex i) (ex j) (cA (cen i)) (cA (cen j)) - cA A‖ ^ 2) * gN (ex i + ex j + lx A b t) (gmid (ex i + ex j) (lx A b t) (gmid (ex i) (ex j) (cA (cen i)) (cA (cen j))) (cA A)) x))) = …
    simp only [E, m, cA, zz0, zz1, zz2, sub_zero]; ac_rfl
  rw [M1, if_pos (by omega)]; rw [sum_congr (s₁ := range (k+1)) rfl fun n hn => by rw [raw, if_pos (by have := mr hn; omega)]]; simp only [mul_sum]; rw [sum_comm]; sc t ht
  --> t : ℕ;  ht : t ∈ range (ln A b)  ⊢ (long)
  have := s2 t ht
  --> this : 0 < ex i + ex j + lx A b t  ⊢ (long)
  have a : rP A b i j t = lc A b t * (√(Real.pi/(ex i+ex j+lx A b t))^3 * E t) := by
    simp only [rP, gpre, E, ← Real.exp_add]; congr 3; simp [m, nsq, gmid_ap, cA, dz_eq]; field_simp; /-> ⊢ (-(ex j * lx A b t * (cz (cen j) - cz A) ^ 2) + ex i * (-(lx A b t * (cz A - cz (cen i)) ^ 2) + -(ex j * (cz (cen j) - cz (cen i)) ^ 2))) * (ex i + ex j) = -(ex j * ex i * (ex i + ex j + lx A b t) * (cz (cen i) - cz (cen j)) ^ 2) + -(lx A b t * (ex i * cz (cen i) + ex j * cz (cen j) - cz A * (ex i + ex j)) ^ 2) -/ ring
  have d : gmid (ex i+ex j) (lx A b t) m (cA A) 2 - cA (cen i) 2 = rD A b i j t := by simp [rD, m, gmid_ap, cA, dz_eq]; field_simp; /-> ⊢ ex i * cz (cen i) + ex j * cz (cen j) + lx A b t * cz A - cz (cen i) * (ex i + ex j + lx A b t) = ex j * (cz (cen j) - cz (cen i)) + lx A b t * (cz A - cz (cen i)) -/ ring
  rw [d, show gmid (ex i+ex j) (lx A b t) m (cA A) 0 - cA (cen i) 0 = 0 by simp [m, gmid_ap, cA], show gmid (ex i+ex j) (lx A b t) m (cA A) 1 - cA (cen i) 1 = 0 by simp [m, gmid_ap, cA], gz0, gz0, ← rW, a]
  --> ⊢ ∑ x ∈ range (k + 1), df p * df q * (↑(k.choose x) * df x * (lc A b t * (√(Real.pi / (ex i + ex j + lx A b t)) ^ 3 * E t) * rW A b i j t ^ (p / 2 + q / 2 + x / 2) * rD A b i j t ^ (k - x))) = lc A b t * E t * (√(Real.pi / (ex i + ex j + lx A b t)) ^ 3 * (df p * rW A b i j t ^ (p / 2) * (df q * rW A b i j t ^ (q / 2)) * gz k (rW A b i j t) (rD A b i j t)))
  simp only [gz, mul_sum]; sc n hn; /-> n : ℕ;  hn : n ∈ range (k + 1)  ⊢ df p * df q * (↑(k.choose n) * df n * (… * rW A b i j t ^ (p / 2 + q / 2 + n / 2) * rD A b i j t ^ (k - n))) = lc A b t * E t * (… * (… * (↑(k.choose n) * df n * (rW A b i j t ^ (n / 2) * rD A b i j t ^ (k - n))))) -/ ring
lemma rep2 {A b i j} (hA : A < 2) (hb : b < 6) (hi : 0 < ex i) (hj : 0 < ex j) : Reps (fun x => gI i x * gI j x * Wt A b x) (cz (cen i)) 18 (M1t A b i j) := by
  intro p q k h; unfold Wt M1t M1w
  --> p q k : ℕ;  h : p + q + k ≤ 18  ⊢ (long)
  by_cases e : 3 ≤ b
  --> e : 3 ≤ b  ⊢ (long)
  · simp only [if_pos e]; /-> ⊢ HI (fun x => x.ofLp 0 ^ p * x.ofLp 1 ^ q * (x.ofLp 2 - cz (cen i)) ^ k * (gI i x * gI j x * GS A (if b = 5 then 3 else b - 3) ‖x - cA A‖)) (df p * df q * M1 A (if b = 5 then 3 else b - 3) i j (p / 2 + q / 2) k) -/ exact rep1 F hA (by split_ifs <;> omega) hi hj p q k (by omega)
  --> e : ¬3 ≤ b  ⊢ (long)
  have R := rep1 F (b := b) hA (by omega) hi hj
  --> R : Reps (fun x => gI i x * gI j x * GS A b ‖x - cA A‖) (cz (cen i)) 20 (M1 A b i j)  ⊢ (long)
  simp only [if_neg e]
  --> ⊢ HI (fun x => x.ofLp 0 ^ p * x.ofLp 1 ^ q * (x.ofLp 2 - cz (cen i)) ^ k * (gI i x * gI j x * ((‖x - cA A‖ ^ 2 + ep A) * GS A b ‖x - cA A‖))) (df p * df q * ((2 * ↑(p / 2 + q / 2) + 2) * M1 A b i j (p / 2 + q / 2 + 1) k + M1 A b i j (p / 2 + q / 2) (k + 2) - 2 * dz A (cen i) * M1 A b i j (p / 2 + q / 2) (k + 1) + (dz A (cen i) ^ 2 + ep A) * M1 A b i j (p / 2 + q / 2) k))
  refine (((((R (p+2) q k (by omega)).add (R p (q+2) k (by omega))).add (R p q (k+2) (by omega))).sub ((R p q (k+1) (by omega)).smul (2*dz A (cen i)))).add ((R p q k (by omega)).smul (dz A (cen i)^2+ep A))).congr (fun x => by simp only [nsq, PiLp.sub_apply, cA, zz0, zz1, zz2, dz_eq]; ring) ?_
  --> ⊢ df p * df q * … = df (p + 2) * df q * M1 A b i j ((p + 2) / 2 + q / 2) k + df p * df (q + 2) * M1 A b i j (p / 2 + (q + 2) / 2) k + df p * df q * M1 A b i j (p / 2 + q / 2) (k + 2) - 2 * dz A (cen i) * (df p * df q * M1 A b i j (p / 2 + q / 2) (k + 1)) + (dz A (cen i) ^ 2 + ep A) * (df p * df q * M1 A b i j (p / 2 + q / 2) k)
  rw [df_two, df_two, show (p+2)/2+q/2 = p/2+q/2+1 by omega, show p/2+(q+2)/2 = p/2+q/2+1 by omega]
  --> ⊢ … = (↑p + 1) * df p * df q * M1 A b i j (p / 2 + q / 2 + 1) k + df p * ((↑q + 1) * df q) * M1 A b i j (p / 2 + q / 2 + 1) k + … - … + …
  by_cases a : p%2 = 0; swap; /-> a : ¬p % 2 = 0 -/ simp [df_odd p a]
  --> a : p % 2 = 0
  by_cases b : q%2 = 0; swap; /-> hb : b✝ < 6;  e : ¬3 ≤ b✝;  R : Reps (fun x => gI i x * gI j x * GS A b✝ ‖x - cA A‖) (cz (cen i)) 20 (M1 A b✝ i j);  b : ¬q % 2 = 0  ⊢ (long) -/ simp [df_odd q b]
  --> hb : b✝ < 6;  e : ¬3 ≤ b✝
  --> R : Reps (fun x => gI i x * gI j x * GS A b✝ ‖x - cA A‖) (cz (cen i)) 20 (M1 A b✝ i j);  b : q % 2 = 0
  --> ⊢ (long)
  rw [show (2:ℝ)*(p/2+q/2:ℕ) = p+q by norm_cast; omega]; ring
lemma p_pos {p} (h : p < nP) : 0 < ex (pid p) ∧ cen (pid p) = pA p := let ⟨a, b, c⟩ := F_flat F p h; (F_basis F _ a _ (dg8 _ b)).2 _ c
lemma BF_eq {y p} (hy : y < 2) (h : p < nP) (x) : BF y p x = ∑ t ∈ range (hn (pa p)), ∑ u ∈ range (1+3*y), bco p y t u * (x 0^bX (pa p) t u * x 1^bY (pa p) t u * (x 2-cz (cen (pid p)))^bZ (pa p) t u * gI (pid p) x) := by
  have a := (F_flat F p h).2.1
  --> a : pa p < 64
  unfold gI gN; rw [(p_pos F h).2, show ex (pid p) = al (pA p) (dg (pa p)) (pe p) from rfl]
  --> ⊢ BF y p x = ∑ t ∈ range (hn (pa p)), ∑ u ∈ range (1 + 3 * y), bco p y t u * (… * (x.ofLp 2 - cz (pA p)) ^ bZ (pa p) t u * ga (al (pA p) (dg (pa p)) (pe p)) (x - cA (pA p)))
  interval_cases y
  --> hy : 0 < 2  ⊢ BF 0 p x = ∑ t ∈ range (hn (pa p)), ∑ u ∈ range (1 + 3 * 0), bco p 0 t u * …
  · rw [BF, if_pos rfl, X3_eq _ _ _ a, Ys, sum_mul, mul_sum]; sc t ht; simp [bco, bX, bY, bZ, mo, cA]; /-> t : ℕ;  ht : t ∈ range (hn (pa p))  ⊢ (long) -/ ring
  --> hy : 1 < 2  ⊢ BF 1 p x = ∑ t ∈ range (hn (pa p)), ∑ u ∈ range (1 + 3 * 1), bco p 1 t u * …
  · rw [BF, if_neg one_ne_zero, Y3_eq _ _ _ a, Ys, sum_mul, mul_sum]; sc t ht; simp [bco, bX, bY, bZ, mo, cA, nsq, sum_range_succ]; generalize x 2 - cz _ = z; /-> t : ℕ;  ht : t ∈ range (hn (pa p));  z : ℝ  ⊢ (long) -/ ring
omit F in
lemma hpar : ∀ a < 64, ∀ t < hn a, pty a = hx a t % 2 + 2*(hy a t % 2) := by decide +kernel
lemma ME_0 (A b y z) {p q} (hp : p < nP) (hq : q < nP) : ME A b y z p q = ME0 A b y z p q := by
  rw [ME]; split_ifs with h; /-> h : pty (pa p) = pty (pa q)  ⊢ ME0 A b y z p q = ME0 A b y z p q -/ rfl
  --> h : ¬pty (pa p) = pty (pa q)  ⊢ 0 = ME0 A b y z p q
  refine (sum_eq_zero fun t ht => sum_eq_zero fun u _ => sum_eq_zero fun v hv => sum_eq_zero fun w _ => if_neg ?_).symm
  --> t : ℕ;  ht : t ∈ range (hn (pa p));  u : ℕ;  x✝¹ : u ∈ range (1 + 3 * y);  v : ℕ
  --> hv : v ∈ range (hn (pa q));  w : ℕ;  x✝ : w ∈ range (1 + 3 * z)
  --> ⊢ ¬((bX (pa p) t u + bX (pa q) v w) % 2 = 0 ∧ (bY (pa p) t u + bY (pa q) v w) % 2 = 0)
  have := hpar _ (F_flat F p hp).2.1 t (mr ht); have := hpar _ (F_flat F q hq).2.1 v (mr hv)
  --> this✝ : pty (pa p) = hx (pa p) t % 2 + 2 * (hy (pa p) t % 2)
  --> this : pty (pa q) = hx (pa q) v % 2 + 2 * (hy (pa q) v % 2)
  unfold bX bY; /-> ⊢ ¬(((hx (pa p) t + if u = 1 then 2 else 0) + (hx (pa q) v + if w = 1 then 2 else 0)) % 2 = 0 ∧ ((hy (pa p) t + if u = 2 then 2 else 0) + (hy (pa q) v + if w = 2 then 2 else 0)) % 2 = 0) -/ split_ifs <;> omega
lemma ME_eq {A} (hA : A < 2) (b y z) {p q} (hp : p < nP) (hq : q < nP) (H : b < 6 ∧ y < 2 ∧ z < 2 := by omega) : HI (fun x => Wt A b x * (BF y p x * BF z q x)) (ME A b y z p q) := by
  rw [ME_0 F A b y z hp hq]
  --> ⊢ HI (fun x => Wt A b x * (BF y p x * BF z q x)) (ME0 A b y z p q)
  simp only [BF_eq F H.2.1 hp, sum_mul]; simp only [BF_eq F H.2.2 hq, mul_sum]
  refine HI.sum _ fun t ht => HI.sum _ fun u hu => HI.sum _ fun v hv => HI.sum _ fun w hw => ?_
  --> t : ℕ;  ht : t ∈ range (hn (pa p));  u : ℕ;  hu : u ∈ range (1 + 3 * y);  v : ℕ
  --> hv : v ∈ range (hn (pa q));  w : ℕ;  hw : w ∈ range (1 + 3 * z)  ⊢ (long)
  have dd : ∀ {p t}, p < nP → t ∈ range (hn (pa p)) → ∀ u, bX (pa p) t u + bY (pa p) t u + bZ (pa p) t u ≤ 9 := fun {p t} hp ht u => by
    --> hp✝ : p✝ < nP;  ht✝ : t✝ ∈ range (hn (pa p✝));  hu : u✝ ∈ range (1 + 3 * y)
    --> ⊢ bX (pa p) t u + bY (pa p) t u + bZ (pa p) t u ≤ 9
    have a := (F_flat F p hp).2.1; have := hdeg _ a t (mr ht); have := dg8 _ a; unfold bX bY bZ; /-> a : pa p < 64;  this✝ : hx (pa p) t + hy (pa p) t + hz (pa p) t = dg (pa p);  this : dg (pa p) < 8  ⊢ (hx (pa p) t + if u = 1 then 2 else 0) + (hy (pa p) t + if u = 2 then 2 else 0) + (hz (pa p) t + if u = 3 then 2 else 0) ≤ 9 -/ split_ifs <;> omega
  have d1 := dd hp ht u; have d2 := dd hq hv w
  --> d1 : bX (pa p) t u + bY (pa p) t u + bZ (pa p) t u ≤ 9
  --> d2 : bX (pa q) v w + bY (pa q) v w + bZ (pa q) v w ≤ 9  ⊢ (long)
  refine ((HI.sum (range (bZ (pa q) v w+1)) fun m hm => (rep2 F hA H.1 (p_pos F hp).1 (p_pos F hq).1 (bX (pa p) t u+bX (pa q) v w) (bY (pa p) t u+bY (pa q) v w) (bZ (pa p) t u+m) (by have := mr hm; omega)).smul (bino (cen (pid p)) (cen (pid q)) (bZ (pa q) v w) m)).smul (bco p y t u * bco q z v w)).congr (fun x => ?_) ?_
  --> x : Space  ⊢ (long)
  · rw [show x 2-cz (cen (pid q)) = (x 2-cz (cen (pid p))) + dz (cen (pid p)) (cen (pid q)) by rw [dz_eq]; ring, add_pow]
    simp only [mul_sum, sum_mul, bino]; sc m hm; generalize x 2 - cz _ = z; /-> H : b < 6 ∧ y < 2 ∧ z✝ < 2;  hw : w ∈ range (1 + 3 * z✝);  m : ℕ;  hm : m ∈ range (bZ (pa q) v w + 1);  z : ℝ  ⊢ (long) -/ ring
  split_ifs with e
  --> e : (bX (pa p) t u + bX (pa q) v w) % 2 = 0 ∧ (bY (pa p) t u + bY (pa q) v w) % 2 = 0  ⊢ (long)
  · simp only [M2, mul_sum]; sc m hm; /-> m : ℕ;  hm : m ∈ range (bZ (pa q) v w + 1)  ⊢ (long) -/ ring
  --> e : ¬((bX (pa p) t u + bX (pa q) v w) % 2 = 0 ∧ (bY (pa p) t u + bY (pa q) v w) % 2 = 0)
  --> ⊢ 0 = bco p y t u * bco q z v w * ∑ i ∈ range (bZ (pa q) v w + 1), bino (cen (pid p)) (cen (pid q)) (bZ (pa q) v w) i * (df (bX (pa p) t u + bX (pa q) v w) * df (bY (pa p) t u + bY (pa q) v w) * M1t A b (pid p) (pid q) ((bX (pa p) t u + bX (pa q) v w) / 2 + (bY (pa p) t u + bY (pa q) v w) / 2) (bZ (pa p) t u + i))
  · rcases not_and_or.1 e with e | e <;> simp [df_odd _ e]
lemma GS0 {A} (hA : A < 2) (r) : GS A 0 r = 1 := by obtain ⟨a, b, c, -⟩ := F_lists F A hA; /-> a : ln A 0 = 1;  b : lc A 0 0 = 1;  c : lx A 0 0 = 0 -/ simp [GS, a, b, c]
lemma MS_eq {A} (hA : A < 2) (y z) {p q} (hp : p < nP) (hq : q < nP) : MS A y z p q = kap A * ME A 3 y z p q + 3 * ME A 5 y z p q := by
  have k : ∀ z < 2, ME 0 3 1 z p q = ME A 3 1 z p q := fun z hz => by
    --> hz : z < 2  ⊢ ME 0 3 1 z p q = ME A 3 1 z p q
    rw [← (ME_eq F two_pos 3 1 z hp hq).2, ← (ME_eq F hA 3 1 z hp hq).2]; /-> ⊢ ∫ (x : Space), (fun x => Wt 0 3 x * (BF 1 p x * BF z q x)) x = ∫ (x : Space), (fun x => Wt A 3 x * (BF 1 p x * BF z q x)) x -/ simp [Wt, GS0 F two_pos, GS0 F hA]
  rw [MS]; split_ifs with a b
  --> a : y = 1 ∧ z = 1
  --> ⊢ kap A * mS p q + 3 * ME A 5 y z p q = kap A * ME A 3 y z p q + 3 * ME A 5 y z p q
  · rw [a.1, a.2, mS, k 1 (by omega)]
  --> a : ¬(y = 1 ∧ z = 1);  b : y = 1 ∧ z = 0
  --> ⊢ kap A * mT p q + 3 * ME A 5 y z p q = kap A * ME A 3 y z p q + 3 * ME A 5 y z p q
  · rw [b.1, b.2, mT, k 0 (by omega)]
  --> a : ¬(y = 1 ∧ z = 1);  b : ¬(y = 1 ∧ z = 0)
  --> ⊢ kap A * ME A 3 y z p q + 3 * ME A 5 y z p q = kap A * ME A 3 y z p q + 3 * ME A 5 y z p q
  · rfl
lemma GS_tem {A} (hA : A < 2) (b) (hb : b < 4 := by omega) : Tem fun x => GS A b ‖x-cA A‖ := .of_bd (by unfold GS; fun_prop) ⟨_, fun x => GS_abs F hA b hb le_rfl (norm_nonneg _)⟩
lemma BF_sm : ∀ p ∈ range nP, Sm (BF 0 p) := fun p h => X3_sm (F_flat F p (mr h)).2.1 (p_pos F (mr h)).1
lemma BF_dec {p} (h : p < nP) : Dec (BF 1 p) := (Yr_dec (p_pos F h).1).lf _ _
lemma fit_I {A y} {w v : Space → ℝ} (a : ∀ p < nP, ∀ q < nP, HI (fun x => w x * (BF 1 p x * BF 1 q x)) (mYY A y p q)) (b : ∀ p < nP, ∀ q < nP, HI (fun x => v x * (BF 1 p x * BF 0 q x)) (mYV A y p q)) (c) : HI (fun x => BC c (FY A y) x * (w x * BC c (FY A y) x - 2 * v x * BC c (BF 0) x)) (QF nP c (mF A y)) := by
  have S := fun p (hp : p ∈ range nP) r (hr : r ∈ range (sn p)) => F_sp F p (mr hp) r (mr hr)
  --> S : ∀ p ∈ range nP, ∀ r ∈ range (sn p), sp p r < nP
  refine (HI.bil (w := fun _ => 1) (u := FY A y) (v := fun q x => w x * FY A y q x - 2 * v x * BF 0 q x) (fun p hp q hq => ?_) c c).congr (fun x => ?_) rfl
  --> p : ℕ;  hp : p ∈ range nP;  q : ℕ;  hq : q ∈ range nP
  --> ⊢ HI (fun x => 1 * (FY A y p x * (w x * FY A y q x - 2 * v x * BF 0 q x))) (mF A y p q)
  · refine (HI.sum _ fun r hr => ((HI.sum _ fun s hs => (a _ (S p hp r hr) _ (S q hq s hs)).smul (FF A y q s)).sub ((b _ (S p hp r hr) q (mr hq)).smul 2)).smul (FF A y p r)).congr (fun x => ?_) (by simp only [mF, mG, mul_comm (FF _ _ _ _)])
    --> x : Space
    --> ⊢ … = ∑ i ∈ range (sn p), FF A y p i * (∑ i_1 ∈ range (sn q), FF A y q i_1 * (w x * (BF 1 (sp p i) x * BF 1 (sp q i_1) x)) - 2 * (v x * (BF 1 (sp p i) x * BF 0 q x)))
    simp only [one_mul, FY, sum_mul]; sc r hr; simp only [mul_sub, mul_sum]; congr 1; (sc s hs; ring); /-> r : ℕ;  hr : r ∈ range (sn p)  ⊢ FF A y p r * BF 1 (sp p r) x * (2 * v x * BF 0 q x) = FF A y p r * (2 * (v x * (BF 1 (sp p r) x * BF 0 q x))) -/ ring
  --> x : Space
  --> ⊢ … = 1 * ((∑ i ∈ range nP, c i * FY A y i x) * ∑ j ∈ range nP, c j * (w x * FY A y j x - 2 * v x * BF 0 j x))
  · rw [one_mul]; congr 1; simp only [BC, mul_sum, ← sum_sub_distrib]; sc p hp; /-> p : ℕ;  hp : p ∈ range nP  ⊢ w x * (c p * FY A y p x) - 2 * v x * (c p * BF 0 p x) = c p * (w x * FY A y p x - 2 * v x * BF 0 p x) -/ ring
lemma atom_le {A} (hA : A < 2) (sq : ∀ r, 0 ≤ r → GS A 1 r^2 ≤ GS A 2 r) {ψ φ : Space → ℝ} (dψ : Dec ψ) (dφ : Dec φ) (c) (e : ∀ x, ψ x = φ x + BC c (BF 0) x) (o : ∀ p < nP, ip (BF 1 p) φ = 0) : Integrable (fun x => WW' A ‖x-cA A‖ * φ x^2) ∧
    QF nP c (ME A 4 0 0) + kap A * QF nP c (ME A 3 0 0) - (QF nP c (ME A 2 0 0) + QF nP c (mF A 0))/dl A - (QF nP c (MS A 0 0) + QF nP c (mF A 1)) - (∫ x, WW' A ‖x-cA A‖ * φ x^2) ≤ ∫ x, (GS A 1 ‖x-cA A‖ + kap A) * ψ x^2 := by
  obtain ⟨-, -, -, -, d0, e0⟩ := F_rpos F A hA
  --> d0 : 0 < dl A;  e0 : 0 < ep A
  have t : Tem fun x : Space => dl A/(‖x-cA A‖^2+ep A) := .of_bd (by fun_prop) ⟨dl A/ep A, fun x => by rw [abs_of_pos (by positivity)]; gcongr; /-> x : Space  ⊢ ep A ≤ ‖x - cA A‖ ^ 2 + ep A -/ simp⟩
  have I : Integrable (fun x => WW' A ‖x-cA A‖ * φ x^2) := ((((t.mul dφ.sq).sub ((GS_tem F hA 1).mul dφ.sq)).sub ((GS_tem F hA 3).mul dφ.sq)).congr fun x => by unfold WW'; ring).int
  refine ⟨I, ?_⟩
  --> ⊢ QF nP c (ME A 4 0 0) + kap A * QF nP c (ME A 3 0 0) - (QF nP c (ME A 2 0 0) + QF nP c (mF A 0)) / dl A - (QF nP c (MS A 0 0) + QF nP c (mF A 1)) - ∫ (x : Space), WW' A ‖x - cA A‖ * φ x ^ 2 ≤ ∫ (x : Space), (GS A 1 ‖x - cA A‖ + kap A) * ψ x ^ 2
  have ms : ∀ y < 2, ∀ z < 2, ∀ p < nP, ∀ q < nP, HI (fun x => (kap A * Wt A 3 x + 3 * Wt A 5 x) * (BF y p x * BF z q x)) (MS A y z p q) := fun y hy z hz p hp q hq => (((ME_eq F hA 3 y z hp hq).smul (kap A)).add ((ME_eq F hA 5 y z hp hq).smul 3)).congr (fun x => by ring) (MS_eq F hA y z hp hq)
  have X : ∀ b < 6, HI (fun x => Wt A b x * (BC c (BF 0) x * BC c (BF 0) x)) (QF nP c (ME A b 0 0)) := fun b hb => HI.bil (fun p hp q hq => ME_eq F hA b 0 0 (mr hp) (mr hq)) c c
  have X2 : HI (fun x => (kap A * Wt A 3 x + 3 * Wt A 5 x) * (BC c (BF 0) x * BC c (BF 0) x)) (QF nP c (MS A 0 0)) := HI.bil (fun p hp q hq => ms 0 two_pos 0 two_pos p (mr hp) q (mr hq)) c c
  have f0 := fit_I F (A := A) (y := 0) (fun p hp q hq => ME_eq F hA 0 1 1 hp hq) (fun p hp q hq => ME_eq F hA 1 1 0 hp hq) c
  --> f0 : HI (fun x => BC c (FY A 0) x * (Wt A 0 x * BC c (FY A 0) x - 2 * Wt A 1 x * BC c (BF 0) x)) (QF nP c (mF A 0))
  have f1 := fit_I F (A := A) (y := 1) (ms 1 one_lt_two 1 one_lt_two) (ms 1 one_lt_two 0 two_pos) c
  --> f1 : HI (fun x => BC c (FY A 1) x * ((kap A * Wt A 3 x + 3 * Wt A 5 x) * BC c (FY A 1) x - 2 * (kap A * Wt A 3 x + 3 * Wt A 5 x) * BC c (BF 0) x)) (QF nP c (mF A 1))
  have Z : ∀ y, HI (fun x => BC c (FY A y) x * φ x) 0 := fun y => by
    --> y : ℕ  ⊢ HI (fun x => BC c (FY A y) x * φ x) 0
    refine (HI.sum (range nP) fun p hp => (HI.sum (range (sn p)) fun r hr => HI.smul (have h := F_sp F p (mr hp) r (mr hr); show HI (fun x => BF 1 (sp p r) x * φ x) 0 from ⟨((BF_dec F h).mul dφ).int, o _ h⟩) (FF A y p r)).smul (c p)).congr (fun x => by simp only [BC, FY, sum_mul, mul_assoc]) (by simp)
  refine le_trans (le_of_eq (by ring)) ((((((((X 4 (by simp)).add ((X 3 (by simp)).smul (kap A))).sub (((X 2 (by simp)).add f0).smul (dl A)⁻¹)).sub (X2.add f1)).sub (.of I)).add ((Z 0).smul 2)).add ((Z 1).smul (2*kap A))).le (.of ((((GS_tem F hA 1).mul dψ.sq).add (dψ.sq.smul (kap A))).congr fun x => add_mul _ _ _).int) fun x => ?_)
  --> x : Space  ⊢ (long)
  obtain ⟨s0, s1⟩ := F_slack F A hA
  --> s0 : ∀ t < ln A 3, 0 ≤ lc A 3 t;  s1 : 1.5 * ∑ t ∈ range (ln A 3), lc A 3 t ≤ kap A  ⊢ (long)
  have a : 0 ≤ GS A 3 ‖x-cA A‖ := sum_nonneg fun t h => mul_nonneg (s0 t (mr h)) (Real.exp_pos _).le
  have b : GS A 3 ‖x-cA A‖ ≤ ∑ t ∈ range (ln A 3), lc A 3 t := sum_le_sum fun t h => mul_le_of_le_one_right (s0 t (mr h)) (by have := lx_pos F hA 3 (by simp) h; simp; /-> t : ℕ;  h : t ∈ range (ln A 3);  this : 0 ≤ lx A 3 t  ⊢ 0 ≤ lx A 3 t * ‖x - cA A‖ ^ 2 -/ positivity)
  have v := sq _ (norm_nonneg (x-cA A))
  --> v : GS A 1 ‖x - cA A‖ ^ 2 ≤ GS A 2 ‖x - cA A‖  ⊢ (long)
  simp only [e, Wt, WW', Nat.reduceLeDiff, Nat.reduceEqDiff, Nat.reduceSub, if_true, if_false, le_refl, GS0 F hA]
  have w0 : 0 < ‖x-cA A‖^2+ep A := by positivity
  generalize ‖x-cA A‖^2+ep A = w at w0 ⊢; generalize GS A 1 _ = V at v ⊢; generalize GS A 3 _ = S at a b ⊢; generalize BC c (BF 0) x = ξ; generalize BC c (FY A 0) x = y; generalize BC c (FY A 1) x = z
  --> w : ℝ;  w0 : 0 < w;  V : ℝ;  v : V ^ 2 ≤ GS A 2 ‖x - cA A‖;  S : ℝ;  a : 0 ≤ S
  --> b : S ≤ ∑ t ∈ range (ln A 3), lc A 3 t;  ξ y z : ℝ
  --> ⊢ V * (ξ * ξ) + kap A * (1 * (ξ * ξ)) - (dl A)⁻¹ * (w * GS A 2 ‖x - cA A‖ * (ξ * ξ) + y * (w * 1 * y - 2 * (w * V) * ξ)) - ((kap A * 1 + 3 * S) * (ξ * ξ) + z * ((kap A * 1 + 3 * S) * z - 2 * (kap A * 1 + 3 * S) * ξ)) - (-V + dl A / w - S) * φ x ^ 2 + 2 * (y * φ x) + 2 * kap A * (z * φ x) ≤ (V + kap A) * (φ x + ξ) ^ 2
  have k : 0 ≤ kap A - 1.5*S := by linarith
  have q : 0 ≤ w/dl A*(V*ξ-y)^2 + 2*(V*ξ-y)*φ x + dl A/w*φ x^2 := (by positivity : 0 ≤ (w*(V*ξ-y)+dl A*φ x)^2/(w*dl A)).trans (le_of_eq (by field_simp; /-> ⊢ (w * (V * ξ - y) + dl A * φ x) ^ 2 = w * (V * ξ - y) * (w * (V * ξ - y) + dl A * φ x * 2) + dl A ^ 2 * φ x ^ 2 -/ ring))
  linear_combination q + w/dl A * ξ^2 * v + mul_nonneg k (sq_nonneg (φ x+ξ-z)) + mul_nonneg a (sq_nonneg (φ x+3*(ξ-z)))/2
end
lemma one_body (F : Facts) {ψ} (h : Sm ψ) : 0 ≤ 1/2 * kin ψ ψ + ∑ i ∈ range nO, ip (BC (uz i) (BF 1)) ψ * ip (BC (uz i) (BF 1)) ψ + ∑ A ∈ range 2, ((∫ x, Vo A x * ψ x^2) + (-1/2) * ∑ a ∈ range 64, ∑ e ∈ range (nw A (dg a)), ∑ f ∈ range (nw A (dg a)), NL A a e f * (ip (Y3 A a e) ψ * ip (Y3 A a f) ψ)) := by
  obtain ⟨c, hc⟩ := kinF.proj (BF_sm F) h
  --> c : ℕ → ℝ;  hc : ∀ j ∈ range nP, kin (fun x => ψ x - ∑ i ∈ range nP, c i * BF 0 i x) (BF 0 j) = 0
  have sξ : Sm (BC c (BF 0)) := smL.comb c (BF_sm F)
  have sφ := smL.sub h sξ
  --> sφ : Sm fun x => ψ x - BC c (BF 0) x
  obtain ⟨φ, hφ⟩ : ∃ φ, φ = fun x => ψ x - BC c (BF 0) x := ⟨_, rfl⟩
  replace hc : ∀ p ∈ range nP, kin φ (BF 0 p) = 0 := hφ ▸ hc
  rw [← hφ] at sφ
  --> sφ : Sm φ
  have e : ψ = fun x => φ x + BC c (BF 0) x := by simp [hφ]
  have ky : ∀ {p f}, p < nP → Sm f → kin (BF 0 p) f = 2 * ip (BF 1 p) f := fun hp s => X3_kin (F_flat F _ hp).2.1 (p_pos F hp).1 s
  have o : ∀ p < nP, ip (BF 1 p) φ = 0 := fun p hp => by have := hc p (mem_range.2 hp); rw [kinF.symm, ky hp sφ] at this; /-> p : ℕ;  hp : p < nP;  this : 2 * ip (BF 1 p) φ = 0  ⊢ ip (BF 1 p) φ = 0 -/ linarith
  have t : ∀ p < nP, ip (BF 1 p) (BC c (BF 0)) = ∑ q ∈ range nP, c q * mT p q := fun p hp => by
    --> p : ℕ;  hp : p < nP  ⊢ ip (BF 1 p) (BC c (BF 0)) = ∑ q ∈ range nP, c q * mT p q
    unfold BC; rw [ipF.combr _ (fun q hq => (BF_sm F q hq).2) (BF_dec F hp)]; sc q hq
    --> q : ℕ;  hq : q ∈ range nP  ⊢ c q * ip (BF 1 p) (BF 0 q) = c q * mT p q
    rw [mT, ← (ME_eq F two_pos 3 1 0 hp (mr hq)).2]; /-> ⊢ c q * ip (BF 1 p) (BF 0 q) = c q * ∫ (x : Space), (fun x => Wt 0 3 x * (BF 1 p x * BF 0 q x)) x -/ simp [Wt, GS0 F two_pos, ip]
  have k : kin ψ ψ = kin φ φ + 2 * QF nP c mT := by
    rw [e, kinF.add2 sφ sξ, show kin φ (BC c (BF 0)) = 0 from (kinF.combr c (BF_sm F) sφ).trans (sum_eq_zero fun p hp => by rw [hc p hp, mul_zero]), mul_zero, add_zero]; congr 1
    --> ⊢ kin (BC c (BF 0)) (BC c (BF 0)) = 2 * QF nP c mT
    refine (kinF.combl c (BF_sm F) sξ).trans ?_; rw [QF, mul_sum]; sc p hp; rw [ky (mr hp) sξ, t p (mr hp)]; simp only [mul_sum]; sc q hq; /-> p : ℕ;  hp : p ∈ range nP;  q : ℕ;  hq : q ∈ range nP  ⊢ c p * (2 * (c q * mT p q)) = 2 * (c p * mT p q * c q) -/ ring
  have M : 0 ≤ QF nP c _ := F_main F c
  --> M : 0 ≤ QF nP c fun p q => mH p q
  have mn : ∀ A ∈ range 2, ∀ p q, mN A p q = ∑ a ∈ range 64, ∑ e ∈ range (nw A (dg a)), mT (idx A a e) p * NT q A a e := fun A hA p q => by
    --> A : ℕ;  hA : A ∈ range 2;  p q : ℕ
    --> ⊢ mN A p q = ∑ a ∈ range 64, ∑ e ∈ range (nw A (dg a)), mT (idx A a e) p * NT q A a e
    rw [mN]; sc a ha; split_ifs with h; /-> a : ℕ;  ha : a ∈ range 64;  h : pty a = pty (pa p)  ⊢ … = ∑ e ∈ range (nw A (dg a)), mT (idx A a e) p * NT q A a e -/ rfl
    --> a : ℕ;  ha : a ∈ range 64;  h : ¬pty a = pty (pa p)
    --> ⊢ 0 = ∑ e ∈ range (nw A (dg a)), mT (idx A a e) p * NT q A a e
    refine (sum_eq_zero fun i hi => ?_).symm
    --> i : ℕ;  hi : i ∈ range (nw A (dg a))  ⊢ mT (idx A a i) p * NT q A a i = 0
    obtain ⟨u, v, w, x⟩ := F_idx F A (mr hA) a (mr ha) i (mr (nw_nb F (mr hA) (d64 ha) hi))
    --> u : idx A a i < nP;  v : pA (idx A a i) = A;  w : pa (idx A a i) = a;  x : pe (idx A a i) = i
    rw [mT, ME, w, if_neg h, zero_mul]
  simp only [mH] at M; rw [QF_add, QF_add, QF_smul, QF_sum, QF_sum] at M
  --> M : 0 ≤ (tau * QF nP c mT + ∑ k ∈ range nO, QF nP c fun i j => zT k i * zT k j) + ∑ k ∈ range 2, QF nP c fun i j => ME k 4 0 0 i j + kap k * ME k 3 0 0 i j - (ME k 2 0 0 i j + mF k 0 i j) / dl k - (MS k 0 0 i j + mF k 1 i j) + mN k i j * -0.5
  have oz : ∀ i, QF nP c (fun p q => zT i p * zT i q) = ip (BC (uz i) (BF 1)) ψ * ip (BC (uz i) (BF 1)) ψ := fun i => by
    --> i : ℕ  ⊢ (QF nP c fun p q => zT i p * zT i q) = ip (BC (uz i) (BF 1)) ψ * ip (BC (uz i) (BF 1)) ψ
    suffices ip (BC (uz i) (BF 1)) ψ = ∑ q ∈ range nP, c q * zT i q by rw [this, QF_mul]
    refine (ipF.combl _ (fun p hp => BF_dec F (mr hp)) h.2).trans ?_
    --> ⊢ ∑ i_1 ∈ range nP, uz i i_1 * ip (BF 1 i_1) ψ = ∑ q ∈ range nP, c q * zT i q
    simp only [zT, mul_sum]; rw [sum_comm]; sc p hp; have u := mr hp
    --> p : ℕ;  hp : p ∈ range nP;  u : p < nP
    --> ⊢ uz i p * ip (BF 1 p) ψ = ∑ x ∈ range nP, c x * (uz i p * mT p x)
    rw [e, ipF.symm, ipF.addl sφ.2 sξ.2 (BF_dec F u), ipF.symm, o _ u, ipF.symm, t _ u, zero_add, mul_sum]; sc q hq; /-> q : ℕ;  hq : q ∈ range nP  ⊢ uz i p * (c q * mT p q) = c q * (uz i p * mT p q) -/ ring
  simp only [oz] at M
  --> M : 0 ≤ tau * QF nP c mT + ∑ x ∈ range nO, ip (BC (uz x) (BF 1)) ψ * ip (BC (uz x) (BF 1)) ψ + …
  have key := sum_le_sum fun A (hA : A ∈ range 2) => show QF nP c (fun p q => ME A 4 0 0 p q + kap A * ME A 3 0 0 p q - (ME A 2 0 0 p q + mF A 0 p q)/dl A - (MS A 0 0 p q + mF A 1 p q) + mN A p q * (-0.5)) - (th1 A+th2 A+4*th3 A) * kin φ φ - epsH * (4 * kin ψ ψ) ≤ (∫ x, Vo A x * ψ x^2) + (-1/2) * ∑ a ∈ range 64, ∑ e ∈ range (nw A (dg a)), ∑ f ∈ range (nw A (dg a)), NL A a e f * (ip (Y3 A a e) ψ * ip (Y3 A a f) ψ) by
    simp only [mn A hA]
    --> ⊢ (QF nP c fun p q => … + (∑ a ∈ range 64, ∑ e ∈ range (nw A (dg a)), mT (idx A a e) p * NT q A a e) * -0.5) - … - epsH * (4 * kin ψ ψ) ≤ …
    replace hA := mr hA
    --> hA : A < 2
    obtain ⟨I, a⟩ := atom_le F hA (fun r => Vsq_le F hA) h.2 sφ.2 c (congrFun e) o
    --> I : Integrable (fun x => WW' A ‖x - cA A‖ * φ x ^ 2) volume
    --> a : QF nP c (ME A 4 0 0) + kap A * QF nP c (ME A 3 0 0) - (QF nP c (ME A 2 0 0) + QF nP c (mF A 0)) / dl A - (QF nP c (MS A 0 0) + QF nP c (mF A 1)) - ∫ (x : Space), WW' A ‖x - cA A‖ * φ x ^ 2 ≤ ∫ (x : Space), (GS A 1 ‖x - cA A‖ + kap A) * ψ x ^ 2
    have r := remainder F hA sφ (fun a ha e he => by obtain ⟨u, v, w, x⟩ := F_idx F A hA a ha e (mr he); simpa only [BF, v, w, x, if_true] using hc _ (mem_range.2 u)) I
    --> r : ∫ (x : Space), WW A ‖x - cA A‖ * φ x ^ 2 ≤ (th1 A + th2 A + 4 * th3 A) * kin φ φ
    have y : ∀ a ∈ range 64, ∀ i ∈ range (nw A (dg a)), ip (Y3 A a i) ψ = ∑ q ∈ range nP, c q * mT (idx A a i) q := fun a ha i hi => by
      --> a : ℕ;  ha : a ∈ range 64;  i : ℕ;  hi : i ∈ range (nw A (dg a))
      --> ⊢ ip (Y3 A a i) ψ = ∑ q ∈ range nP, c q * mT (idx A a i) q
      obtain ⟨u, v, w, x⟩ := F_idx F A hA a (mr ha) i (mr (nw_nb F hA (d64 ha) hi))
      --> u : idx A a i < nP;  v : pA (idx A a i) = A;  w : pa (idx A a i) = a;  x : pe (idx A a i) = i
      rw [show Y3 A a i = BF 1 (idx A a i) by simp [BF, v, w, x], e, ipF.symm, ipF.addl sφ.2 sξ.2 (BF_dec F u), ipF.symm, o _ u, ipF.symm, t _ u, zero_add]
    have n : QF nP c (fun p q => ∑ a ∈ range 64, ∑ e ∈ range (nw A (dg a)), mT (idx A a e) p * NT q A a e) = ∑ a ∈ range 64, ∑ e ∈ range (nw A (dg a)), ∑ f ∈ range (nw A (dg a)), NL A a e f * (ip (Y3 A a e) ψ * ip (Y3 A a f) ψ) := by
      simp only [NT, mul_sum, QF_sum]; sc a ha; sc i hi; sc j hj; simp only [mul_left_comm _ (NL _ _ _ _)]; /-> a : ℕ;  ha : a ∈ range 64;  i : ℕ;  hi : i ∈ range (nw A (dg a));  j : ℕ;  hj : j ∈ range (nw A (dg a))  ⊢ (QF nP c fun i_1 j_1 => NL A a i j * (mT (idx A a i) i_1 * mT (idx A a j) j_1)) = NL A a i j * (ip (Y3 A a i) ψ * ip (Y3 A a j) ψ) -/ rw [QF_smul, QF_mul, y a ha i hi, y a ha j hj]
    have v := (((HI.of ((((GS_tem F hA 1).mul h.2.sq).add (h.2.sq.smul (kap A))).congr fun x => add_mul _ _ _).int).sub ((HI.of ((sing_pow 2 le_rfl).int h.2.sq (cA A))).smul epsH)).congr (g := fun x => Vo A x * ψ x^2) (fun x => by unfold Vo; ring) rfl).2
    --> v : ∫ (x : Space), (fun x => Vo A x * ψ x ^ 2) x = (∫ (x : Space), (GS A 1 ‖x - cA A‖ + kap A) * ψ x ^ 2) - epsH * ∫ (x : Space), 1 / ‖x - cA A‖ ^ 2 * ψ x ^ 2
    simp only [QF_add, QF_sub, QF_smul, QF_smulr, QF_div, n, v]
    rw [show WW' = WW from rfl] at a
    --> a : … - ∫ (x : Space), WW A ‖x - cA A‖ * φ x ^ 2 ≤ …  ⊢ (long)
    linarith [mul_le_mul_of_nonneg_left (hardy h (cA A)) (F_vpos F).1]
  --> key : ∑ i ∈ range 2, ((QF nP c fun p q => ME i 4 0 0 p q + kap i * ME i 3 0 0 p q - (ME i 2 0 0 p q + mF i 0 p q) / dl i - (MS i 0 0 p q + mF i 1 p q) + mN i p q * -0.5) - (th1 i + th2 i + 4 * th3 i) * kin φ φ - epsH * (4 * kin ψ ψ)) ≤ ∑ i ∈ range 2, ((∫ (x : Space), Vo i x * ψ x ^ 2) + -1 / 2 * ∑ a ∈ range 64, ∑ e ∈ range (nw i (dg a)), ∑ f ∈ range (nw i (dg a)), NL i a e f * (ip (Y3 i a e) ψ * ip (Y3 i a f) ψ))
  rw [sum_sub_distrib, sum_sub_distrib, ← sum_mul, sum_const, card_range, nsmul_eq_mul] at key
  --> key : (∑ x ∈ range 2, QF nP c fun p q => ME x 4 0 0 p q + kap x * ME x 3 0 0 p q - (ME x 2 0 0 p q + mF x 0 p q) / dl x - (MS x 0 0 p q + mF x 1 p q) + mN x p q * -0.5) - (∑ i ∈ range 2, (th1 i + th2 i + 4 * th3 i)) * kin φ φ - ↑2 * (epsH * (4 * kin ψ ψ)) ≤ …
  have th := mul_le_mul_of_nonneg_right (F_theta F) (kinF.pos φ)
  --> th : (∑ A ∈ range 2, (th1 A + th2 A + 4 * th3 A)) * kin φ φ ≤ tau / 2 * kin φ φ
  unfold tau at th M; push_cast at key
  --> M : 0 ≤ (1 - 16 * epsH) * QF nP c mT + … + …;  key : … - 2 * (epsH * (4 * kin ψ ψ)) ≤ …
  --> th : (∑ A ∈ range 2, (th1 A + th2 A + 4 * th3 A)) * kin φ φ ≤ (1 - 16 * epsH) / 2 * kin φ φ
  linear_combination key + M + th - (1/2-8*epsH) * k
lemma lower (F : Facts) (Ψ) (s : states.IsState Ψ) : lowE ≤ states.energy Ψ := by
  obtain ⟨c, k, ⟨P, -⟩, n⟩ := s
  --> c : ContDiff ℝ (↑⊤) Ψ;  k : HasCompactSupport Ψ;  n : ∫ (x : Fin 18 → Space), Ψ x ^ 2 = 1
  --> P : (molecule 18 9 nuclei).Allowed Ψ
  have d : Dec Ψ := .cs c.continuous k
  have N : HI (fun x => Ψ x^2) 1 := ⟨d.sq.int, n⟩
  obtain ⟨T, T1, T2⟩ := ex_kin c k
  --> T : ℝ;  T1 : HI (fun x => 2 * kinetic (fun x => 1) Ψ x) T;  T2 : Ex Ψ (fun f => kin f f) T
  choose! r r1 r2 using fun A (hA : A ∈ range 2) => nonloc F (mr hA) d P (by simpa only [ip, sq] using n)
  --> r : ℕ → ℝ;  r1 : ∀ A ∈ range 2, HI (fun x => VarF A x * Ψ x ^ 2) (r A)
  --> r2 : ∀ A ∈ range 2, 0 ≤ r A + ∑ a ∈ range 64, Ph Ψ A a (NL A a) + cres A
  choose! v v1 v2 using fun A (hA : A ∈ range 2) => ex_pot (Ψ := Ψ) (v := Vo A) fun m => (((HI.of ((((GS_tem F (mr hA) 1).co m).mul d.sq).add (d.sq.smul (kap A))).int).sub ((HI.of ((sing_pow 2 le_rfl).intN d.sq m (cA A))).smul epsH)).congr (fun x => by unfold Vo; ring) rfl).1
  --> v : ℕ → ℝ;  v1 : ∀ A ∈ range 2, HI (fun x => (∑ m, Vo A (x m)) * Ψ x ^ 2) (v A)
  --> v2 : ∀ A ∈ range 2, Ex Ψ (fun f => ∫ (y : Space), Vo A y * f y ^ 2) (v A)
  have y := fun A (hA : A ∈ range 2) a (ha : a ∈ range 64) e he => show Dec (Y3 A a e) from (Yw_dec F (mr hA) (d64 ha) e he).lf _ _
  --> y : ∀ A ∈ range 2, ∀ a ∈ range 64, ∀ e ∈ range (nw A (dg a)), Dec (Y3 A a e)
  have dz : ∀ i, Dec (BC (uz i) (BF 1)) := fun i => decL.comb _ fun p hp => BF_dec F (mr hp)
  have oc : ∑ i ∈ range nO, gam Ψ (BC (uz i) (BF 1)) (BC (uz i) (BF 1)) ≤ 2 * occE := by
    rw [occE, mul_sum]; refine sum_le_sum fun i _ => (gam_le d P (by simpa only [ip, sq] using n) (dz i)).trans (le_of_eq ?_)
    --> i : ℕ;  x✝ : i ∈ range nO
    --> ⊢ 2 * ip (BC (uz i) (BF 1)) (BC (uz i) (BF 1)) = 2 * ∑ p ∈ range nP, ∑ q ∈ range nP, uz i p * mS p q * uz i q
    congr 1; refine Eq.trans ?_ (HI.bil (fun p hp q hq => ME_eq F two_pos 3 1 1 (mr hp) (mr hq)) (uz i) (uz i)).2
    --> ⊢ … = ∫ (x : Space), (fun x => Wt 0 3 x * ((∑ i_1 ∈ range nP, uz i i_1 * BF 1 i_1 x) * ∑ j ∈ range nP, uz i j * BF 1 j x)) x
    simp [Wt, GS0 F two_pos, ip, BC]
  have E := ((T2.smul (1/2)).add (Ex.sum (range nO) fun i _ => ex_gam d (dz i) (dz i))).add (Ex.sum _ fun A hA => (v2 A hA).add ((Ex.sum _ fun a ha => Ex.sum _ fun e he => Ex.sum _ fun f hf => (ex_gam d (y A hA a ha e he) (y A hA a ha f hf)).smul (NL A a e f)).smul (-1/2)))
  have a : 0 ≤ 1/2*T + ∑ i ∈ range nO, gam Ψ (BC (uz i) (BF 1)) (BC (uz i) (BF 1)) + ∑ A ∈ range 2, (v A + (-1/2) * ∑ a ∈ range 64, Ph Ψ A a (NL A a)) := (integral_nonneg fun z => sum_nonneg fun m _ => one_body F (sm_slice c k m z)).trans (And.right E).le
  have H : HI (fun x => 1/2 * (2 * kinetic (fun _ => 1) Ψ x) + states.potential x * Ψ x^2) (states.energy Ψ) := ⟨(T1.smul _).1.add (pot_int d.sq), by unfold Particles.energy; congr 1; ext x; rw [show states.mass = fun _ => 1 from rfl]; /-> x : Fin 18 → Space  ⊢ (fun x => 1 / 2 * (2 * kinetic (fun x => 1) Ψ x) + states.potential x * Ψ x ^ 2) x = kinetic (fun x => 1) Ψ x + states.potential x * Ψ x ^ 2 -/ ring⟩
  --> H : HI (fun x => 1 / 2 * (2 * kinetic (fun x => 1) Ψ x) + states.potential x * Ψ x ^ 2) (states.energy Ψ)
  have b := (((T1.smul (1/2)).add (N.smul (lowE+2*occE))).add (HI.sum _ fun A hA => ((N.smul (cres A/2)).add ((r1 A hA).smul (1/2))).add (v1 A hA))).le_ae H (by
    --> ⊢ ∀ᵐ (x : Fin 18 → Space), 1 / 2 * (2 * kinetic (fun x => 1) Ψ x) + (lowE + 2 * occE) * Ψ x ^ 2 + ∑ i ∈ range 2, (cres i / 2 * Ψ x ^ 2 + 1 / 2 * (VarF i x * Ψ x ^ 2) + (∑ m, Vo i (x m)) * Ψ x ^ 2) ≤ 1 / 2 * (2 * kinetic (fun x => 1) Ψ x) + states.potential x * Ψ x ^ 2
    have u : ∀ᵐ x : Cf, ∀ i j, j ≠ i → x i ≠ x j := ae_all_iff.2 fun i => ae_all_iff.2 fun j => Filter.eventually_imp_distrib_left.2 ae_el
    have w : ∀ᵐ x : Cf, ∀ i A, x i ≠ cA A := ae_all_iff.2 fun i => ae_all_iff.2 fun A => ae_nuc _ _
    filter_upwards [u, w] with x u w
    --> x : Fin 18 → Space;  u : ∀ (i j : Fin 18), j ≠ i → x i ≠ x j;  w : ∀ (i : Fin 18) (A : ℕ), x i ≠ cA A
    have := mul_le_mul_of_nonneg_right (pot_low F x u w) (sq_nonneg (Ψ x))
    --> this : (lowE + 2 * occE + ∑ A ∈ range 2, (cres A / 2 + VarF A x / 2 + ∑ i, Vo A (x i))) * Ψ x ^ 2 ≤ states.potential x * Ψ x ^ 2
    simp only [sum_range_succ, sum_range_zero] at this ⊢; /-> this : (lowE + 2 * occE + (0 + (cres 0 / 2 + VarF 0 x / 2 + ∑ i, Vo 0 (x i)) + (cres 1 / 2 + VarF 1 x / 2 + ∑ i, Vo 1 (x i)))) * Ψ x ^ 2 ≤ states.potential x * Ψ x ^ 2  ⊢ … + (0 + (cres 0 / 2 * Ψ x ^ 2 + 1 / 2 * (VarF 0 x * Ψ x ^ 2) + (∑ m, Vo 0 (x m)) * Ψ x ^ 2) + (cres 1 / 2 * Ψ x ^ 2 + 1 / 2 * (VarF 1 x * Ψ x ^ 2) + (∑ m, Vo 1 (x m)) * Ψ x ^ 2)) ≤ … -/ linarith)
  --> b : 1 / 2 * T + (lowE + 2 * occE) * 1 + ∑ i ∈ range 2, (cres i / 2 * 1 + 1 / 2 * r i + v i) ≤ states.energy Ψ
  have s2 : ∀ f : ℕ → ℝ, ∑ A ∈ range 2, f A = f 0 + f 1 := by simp [sum_range_succ]
  rw [s2] at a b; /-> a : 0 ≤ … + (v 0 + -1 / 2 * ∑ a ∈ range 64, Ph Ψ 0 a (NL 0 a) + (v 1 + -1 / 2 * ∑ a ∈ range 64, Ph Ψ 1 a (NL 1 a)));  b : 1 / 2 * T + (lowE + 2 * occE) * 1 + (cres 0 / 2 * 1 + 1 / 2 * r 0 + v 0 + (cres 1 / 2 * 1 + 1 / 2 * r 1 + v 1)) ≤ states.energy Ψ -/ linarith [r2 0 (by simp), r2 1 (by simp)]
lemma both (F : Facts) : lowE ≤ quantity ∧ quantity ≤ upE := by
  have l : ∀ e ∈ states.energy '' {ψ | states.IsState ψ}, lowE ≤ e := by rintro _ ⟨Ψ, s, rfl⟩; /-> Ψ : (Fin 18 → Space) → ℝ;  s : Ψ ∈ {ψ | states.IsState ψ}  ⊢ lowE ≤ states.energy Ψ -/ exact lower F Ψ s
  refine ⟨le_csInf ?_ l, upper F fun Ψ s => csInf_le ⟨_, l⟩ ⟨Ψ, s, rfl⟩⟩
  --> ⊢ (states.energy '' {ψ | states.IsState ψ}).Nonempty
  by_contra n; /-> n : ¬(states.energy '' {ψ | states.IsState ψ}).Nonempty  ⊢ False -/ linarith [upper F (E := upE+1) fun Ψ s => (n ⟨_, Ψ, s, rfl⟩).elim]
theorem main : Facts → Claim (-362.461) ∧ ¬Claim (-354.958) := by
  intro F
  --> F : Facts
  obtain ⟨a, b⟩ := both F
  --> a : lowE ≤ quantity;  b : quantity ≤ upE
  obtain ⟨c, d⟩ := F_res F
  --> c : -362.461 ≤ lowE;  d : upE < -354.958
  exact ⟨le_trans c a, not_le.2 (lt_of_le_of_lt b d)⟩
```
